# B₂H₂²⁺: spin 1: bounds proved in Lean

## Problem

I want rigorous lower and upper bounds on the lowest energy, in hartree, of the cluster B₂H₂²⁺, among states with a total spin of at least 1. The Hamiltonian is the nonrelativistic Coulomb one, with fixed point nuclei, and the energy includes their repulsion. The Lean file below gives their positions in bohr.

## Result

The exact value is between -49.76827800 and -49.62092802. The bounds differ by 0.3% of the size of the lower one.

## The claim in Lean 4

```lean
import Mathlib

open MeasureTheory

abbrev Space := EuclideanSpace ℝ (Fin 3)

/-- `N` quantum particles: their masses, their potential energy, and a condition on their wave function. -/
structure Particles (N : ℕ) where
  mass : Fin N → ℝ
  potential : (Fin N → Space) → ℝ
  Allowed : ((Fin N → Space) → ℝ) → Prop

def Particles.IsState {N : ℕ} (S : Particles N) (ψ : (Fin N → Space) → ℝ) : Prop :=
  ContDiff ℝ (⊤ : ℕ∞) ψ ∧ HasCompactSupport ψ ∧ S.Allowed ψ ∧ ∫ x, ψ x ^ 2 = 1

noncomputable def kinetic {N : ℕ} (mass : Fin N → ℝ) (ψ : (Fin N → Space) → ℝ)
    (x : Fin N → Space) : ℝ :=
  ∑ i, ∑ k, fderiv ℝ ψ x (Pi.single i (EuclideanSpace.single k 1)) ^ 2 / (2 * mass i)

noncomputable def Particles.energy {N : ℕ} (S : Particles N) (ψ : (Fin N → Space) → ℝ) : ℝ :=
  ∫ x, (kinetic S.mass ψ x + S.potential x * ψ x ^ 2)

noncomputable def Particles.groundEnergy {N : ℕ} (S : Particles N) : ℝ :=
  sInf (S.energy '' {ψ | S.IsState ψ})

/-- The Pauli principle for electrons, of which the first `up` have spin up and the rest spin down. -/
def Pauli {N : ℕ} (up : ℕ) (ψ : (Fin N → Space) → ℝ) : Prop :=
  ∀ i j : Fin N, i ≠ j → (i.val < up ↔ j.val < up) → ∀ x, ψ (x ∘ Equiv.swap i j) = -ψ x

/-- The Coulomb energy of electrons at `x`, among nuclei given as (charge, position). -/
noncomputable def coulomb {N : ℕ} (nuclei : List (ℝ × Space)) (x : Fin N → Space) : ℝ :=
  ∑ i, ((∑ j ∈ Finset.Iio i, 1 / ‖x i - x j‖) - (nuclei.map fun n => n.1 / ‖x i - n.2‖).sum)

/-- The Coulomb repulsion of the nuclei, with each pair counted once. -/
noncomputable def nuclearRepulsion : List (ℝ × Space) → ℝ
  | [] => 0
  | n :: rest => (rest.map fun m => n.1 * m.1 / ‖n.2 - m.2‖).sum + nuclearRepulsion rest

/-- `N` electrons, `up` of them with spin up, among fixed nuclei. -/
noncomputable def molecule (N up : ℕ) (nuclei : List (ℝ × Space)) : Particles N where
  mass _ := 1
  potential x := coulomb nuclei x + nuclearRepulsion nuclei
  Allowed := Pauli up

/-- The same particles, with a further condition on their wave function. -/
def Particles.restrict {N : ℕ} (S : Particles N) (P : ((Fin N → Space) → ℝ) → Prop) : Particles N :=
  { S with Allowed := fun ψ => S.Allowed ψ ∧ P ψ }

/-- The same particles, with `V` added to their potential energy. -/
def Particles.perturb {N : ℕ} (S : Particles N) (V : (Fin N → Space) → ℝ) : Particles N :=
  { S with potential := fun x => S.potential x + V x }

/-- The energy levels, by the min-max principle. They are counted from 0, with multiplicity. -/
noncomputable def Particles.level {N : ℕ} (S : Particles N) (k : ℕ) : ℝ :=
  sInf {E | ∃ ψ : Fin (k + 1) → (Fin N → Space) → ℝ, ∀ c : Fin (k + 1) → ℝ, ∑ a, c a ^ 2 = 1 →
    S.IsState (∑ a, c a • ψ a) ∧ S.energy (∑ a, c a • ψ a) ≤ E}

noncomputable def mean {N : ℕ} (f ψ : (Fin N → Space) → ℝ) : ℝ :=
  ∫ x, f x * ψ x ^ 2

/-- The value of `A` in the ground state, or its least value if there are several: the lower limit of
`A ψ` as the energy of `ψ` tends to the lowest. -/
noncomputable def Particles.groundValue {N : ℕ} (S : Particles N) (A : ((Fin N → Space) → ℝ) → ℝ) : ℝ :=
  sSup {a | ∃ ε > 0, ∀ ψ, S.IsState ψ → S.energy ψ ≤ S.groundEnergy + ε → a ≤ A ψ}

noncomputable def nuclei : List (ℝ × Space) :=
  [(5, !₂[0, 0, -1.717]), (5, !₂[0, 0, 1.717]), (1, !₂[0, 0, 3.988]),
   (1, !₂[0, 0, -3.988])]

noncomputable def quantity : ℝ :=
  (molecule 10 6 nuclei).groundEnergy

def Claim (bound : ℝ) : Prop :=
  bound ≤ quantity
```

## Numerical facts

These assertions were checked in ball arithmetic. The proof assumes them, as the proposition `Facts` about exact real numbers, with their definitions in the namespace `Numerics`. A body of `...` stands for an array in the certificate.

```python
# Left out here: 54 repetitive lines, which define qm_gauss_derivative, qm_gauss_coefficient, qm_boys_down, qm_hermite_coulomb, qm_cell, qm_below_gaussian, qm_below_shell, qm_below_soft, qm_below_power, qm_below_poles.

def ov(m: Nat, p: Real) -> Real:
    return sqrt(pi / p) ** 3 * real(factorial(m)) / p ** m

def gk(a: Real, z: Real, b: Real, y: Real) -> Real:
    return exp(-(a * b / (a + b)) * (z - y) ** 2)

def gc(a: Real, z: Real, b: Real, y: Real) -> Real:
    return (a * z + b * y) / (a + b)

def chm(c: Nat) -> Nat:
    return (c + 1) // 2

def chs(c: Nat) -> Nat:
    return 0 if c == 0 else (c + 1) % 2

def sg(e: Nat) -> Real:
    return real(1) if e % 2 == 0 else -real(1)

def chre(c: Nat) -> Real:
    return real(1) if c == 0 else (sqrt(2) if c % 2 == 1 else real(0))

def chim(c: Nat) -> Real:
    return real(0) if c == 0 else (real(0) if c % 2 == 1 else -sqrt(2))

def epre(j: Nat, k: Nat, M: Nat, p: Real, q: Real, g: Real) -> Real:
    return sum(real(choose(k + M, i)) * real(choose(k, i)) * ov(i, q + g) * (g / (q + g)) ** (2 * (k - i) + M) * ov(j + (k - i) + M, p + q * (g / (q + g))) for i in range(k + 1))

def ebeta(p: Real, q: Real, g: Real) -> Real:
    return -(p * q * g / (p * q + g * (p + q)))

def ow(m: Nat, p: Real) -> Real:
    return 2 * pi / p * (real(factorial(m)) / p ** m)

def byu(i: Nat, F: Real, E: Real, w: Real) -> Real:
    return F if i == 0 else (real(2 * (i - 1) + 1) * byu(i - 1, F, E, w) - E) * w

def bkf(k: Nat, F: Real, E: Real, w: Real) -> Real:
    return sum(sg(i) * real(choose(k, i)) * byu(i, F, E, w) for i in range(k + 1))

def by0(s: Real) -> Real:
    return sqrt(pi) / 2 * (erf(s) / s)

def bk(k: Nat, x: Real) -> Real:
    return bkf(k, by0(sqrt(x)), exp(-x), 1 / (2 * x)) if real(k * k * k + 1) * 0.00100123457 < x else sum(sg(i) * real(choose(k, i)) * boys(i, x) for i in range(k + 1))

def kS(m: Nat, a: Real, z: Real, b: Real, y: Real) -> Real:
    return gk(a, z, b, y) * ov(m, a + b)

def kG(g: Real, X: Real, m: Nat, a: Real, z: Real, b: Real, y: Real) -> Real:
    return gk(a, z, b, y) * (gk(a + b, gc(a, z, b, y), g, X) * ov(m, a + b + g))

def kT(m: Nat, a: Real, z: Real, b: Real, y: Real) -> Real:
    return kS(m, a, z, b, y) * (a * b / (a + b)) * (2 * real(m) + 3 - 2 * (a * b / (a + b)) * (z - y) ** 2)

def kV(X: Real, m: Nat, a: Real, z: Real, b: Real, y: Real) -> Real:
    return gk(a, z, b, y) * (ow(m, a + b) * bk(m, (a + b) * (gc(a, z, b, y) - X) ** 2))

def rmom(m: Nat, p: Real, d: Real) -> Real:
    return ow(m, p) * ((real(m) + 3 / 2) / p * bk(m + 1, p * d) + d * bk(m + 2, p * d))

def kR(X: Real, m: Nat, a: Real, z: Real, b: Real, y: Real) -> Real:
    return gk(a, z, b, y) * rmom(m, a + b, (gc(a, z, b, y) - X) ** 2)

def kC(m: Nat, a: Real, z: Real, b: Real, y: Real) -> Real:
    return 2 * pi / (a * b / (a + b)) * (ov(m, a + b) * boys(m, a * b / (a + b) * (z - y) ** 2))

def Zn(A: Nat) -> Real:
    return real(5 if A < 2 else 1)

def Xn(A: Nat) -> Real:
    return -1.717 if A == 0 else 1.717 if A == 1 else 3.988 if A == 2 else -3.988

def lwd(l: Nat) -> Real: ...
def lgd(l: Nat) -> Real: ...
def lqd(A: Nat, l: Nat) -> Real: ...

def lw(l: Nat) -> Real:
    return abs(lwd(l))

def lg(l: Nat) -> Real:
    return max(lgd(l), 1 / 1024)

def lq(A: Nat, l: Nat) -> Real:
    return abs(lqd(A, l))

def ua(A: Nat, l: Nat) -> Real:
    return lw(l) * lq(A, l)

def mu1() -> Real: ...
def h1(m: Nat) -> Nat: ...
def a1d(m: Nat, i: Nat) -> Real: ...
def z1d(m: Nat, i: Nat) -> Real: ...

def n1(m: Nat) -> Nat:
    return 2 * h1(m)

def a1(m: Nat, i: Nat) -> Real:
    return max(a1d(m, i // 2), 17 / 1024)

def z1(m: Nat, i: Nat) -> Real:
    return sg(i) * z1d(m, i // 2)

def hPp(m: Nat) -> Nat: ...
def nP(m: Nat) -> Nat: ...
def CPd(m: Nat, k: Nat, i: Nat) -> Real: ...
def nX(m: Nat) -> Nat: ...
def nL(m: Nat) -> Nat: ...
def tyS(m: Nat, j: Nat) -> Nat: ...
def nSp(t: Nat, m: Nat) -> Nat: ...
def oS(t: Nat, m: Nat) -> Nat: ...
def CS(m: Nat, j: Nat, i: Nat) -> Real: ...
def pSd(m: Nat, j: Nat, a: Nat) -> Real: ...
def wS(m: Nat, j: Nat) -> Real: ...
def hP(m: Nat, k: Nat, l: Nat) -> Real: ...
def of1(m: Nat) -> Nat: ...
def cd(i: Nat) -> Real: ...
def mr(m: Nat, k: Nat) -> Nat: ...
def sn(m: Nat, k: Nat) -> Real: ...

def nF(m: Nat) -> Nat:
    return nP(m) + 2 * nX(m) + nL(m)

def c1(s: Nat, m: Nat, k: Nat, i: Nat) -> Real:
    t = s if s < 3 else s + 1 if s % 2 == 1 else s - 1
    return cd(of1(m) + (s * nF(m) + k) * h1(m) + i // 2) if i % 2 == 0 else sn(m, k) * cd(of1(m) + (t * nF(m) + mr(m, k)) * h1(m) + i // 2)

def CP(m: Nat, k: Nat, i: Nat) -> Real:
    return sg(k * i) * CPd(m, k, i // 2)

def cPe(m: Nat, k: Nat, i: Nat) -> Real:
    return CP(m, k, i) if i < 2 * hPp(m) else 0

def pS(e: Nat, m: Nat, j: Nat, a: Nat) -> Real:
    return sg(e * a) * pSd(m, j, a)

def cXi(e: Nat, m: Nat, j: Nat, i: Nat) -> Real:
    return sum((CS(m, j, r) if 2 * (oS(tyS(m, j), m) + r) + e == i else 0) for r in range(nSp(tyS(m, j), m))) - sum(pS(e, m, j, a) * cPe(m, a, i) for a in range(nP(m)))

def cF(m: Nat, k: Nat, i: Nat) -> Real:
    return cPe(m, k, i) if k < nP(m) else cXi((k - nP(m)) % 2, m, (k - nP(m)) // 2, i) if k < nP(m) + 2 * nX(m) else c1(0, m, k, i)

def hM(m: Nat, k: Nat, l: Nat) -> Real:
    return (hP(m, k, l) if k < nP(m) and l < nP(m) else 0) + (sum(sum((wS(m, j) if nP(m) + 2 * j + e == k else 0) for j in range(nX(m))) for e in range(2)) if k == l else 0)

def eta1() -> Real: ...
def tau1() -> Real: ...
def dd1() -> Real: ...
def kap(A: Nat) -> Real: ...
def trb(A: Nat, m: Nat) -> Real: ...
def cR(A: Nat, m: Nat, i: Nat, k: Nat) -> Real: ...
def nR(m: Nat) -> Nat: ...

def kU(m: Nat, a: Real, z: Real, b: Real, y: Real) -> Real:
    return sum(sum(ua(A, l) * kG(lg(l), Xn(A), m, a, z, b, y) for l in range(2)) for A in range(4))

@table(4, 2, 4, 2)
def uuc(A: Nat, l: Nat, B: Nat, j: Nat) -> Real:
    return ua(A, l) * ua(B, j) * gk(lg(l), Xn(A), lg(j), Xn(B))

@table(4, 2, 4, 2)
def uuz(A: Nat, l: Nat, B: Nat, j: Nat) -> Real:
    return gc(lg(l), Xn(A), lg(j), Xn(B))

def kUU(m: Nat, a: Real, z: Real, b: Real, y: Real) -> Real:
    P = gc(a, z, b, y)
    return gk(a, z, b, y) * sum(sum(sum(sum(uuc(A, l, B, j) * (gk(a + b, P, lg(l) + lg(j), uuz(A, l, B, j)) * ov(m, a + b + (lg(l) + lg(j)))) for j in range(2)) for B in range(4)) for l in range(2)) for A in range(4))

def kUu(m: Nat, a: Real, z: Real, b: Real, y: Real) -> Real:
    return (1 - 1 / tau1()) * kT(m, a, z, b, y) + (-1 - 1 / eta1()) * sum(Zn(A) * kV(Xn(A), m, a, z, b, y) for A in range(4)) + kU(m, a, z, b, y) + (-mu1()) * kS(m, a, z, b, y) + (-1 / dd1()) * kUU(m, a, z, b, y)

def cZ(m: Nat, k: Nat, i: Nat) -> Real:
    return sum(Zn(A) * c1(3 + A, m, k, i) for A in range(4))

def cg0(m: Nat, k: Nat, i: Nat) -> Real:
    return cF(m, k, i) + cZ(m, k, i) + mu1() * c1(1, m, k, i) + (-1) * c1(2, m, k, i)

def cg1(m: Nat, k: Nat, i: Nat) -> Real:
    return 2 / tau1() * cg0(m, k, i) + 2 / eta1() * cZ(m, k, i)

def ker1(t: Nat, m: Nat, a: Real, z: Real, b: Real, y: Real) -> Real:
    return kR(Xn(t), m, a, z, b, y) if t < 4 else kUu(m, a, z, b, y) if t == 4 else kC(m, a, z, b, y) if t == 5 else kU(m, a, z, b, y) if t == 6 else kS(m, a, z, b, y)

def cl1(t: Nat, m: Nat, k: Nat, i: Nat) -> Real:
    return c1(3 + t, m, k, i) if t < 4 else cg0(m, k, i) if t == 5 else c1(2, m, k, i) if t == 8 else cF(m, k, i) if t == 9 else c1(1, m, k, i)

def cr1(t: Nat, m: Nat, k: Nat, i: Nat) -> Real:
    return c1(3 + t, m, k, i) if t < 4 else cg0(m, k, i) if t == 5 else c1(2, m, k, i) if t == 6 or t == 8 else cg1(m, k, i) if t == 7 else c1(1, m, k, i)

def wt1(t: Nat) -> Real:
    return -Zn(t) / eta1() if t < 4 else -1 / (2 * pi) / tau1() if t == 5 else 2 / dd1() if t == 6 else -1 / dd1() if t == 8 else 1

def kH(X: Real, m: Nat, a: Real, z: Real, b: Real, y: Real) -> Real:
    return kT(m, a, z, b, y) + (-14) * kV(X, m, a, z, b, y) + 98 / 81 * kS(m, a, z, b, y)

def aR(m: Nat, i: Nat) -> Real:
    return a1(m, i) + (-1 / 64)

def zR(A: Nat, m: Nat, i: Nat) -> Real:
    return gc(a1(m, i), z1(m, i), -1 / 64, Xn(A))

def oK_g(m: Nat, i: Nat, t: Nat, j: Nat) -> Real:
    return ker1(t, m, a1(m, i), z1(m, i), a1(m, j), z1(m, j)) if j <= i else 0
def oK2_g(m: Nat, t: Nat, i: Nat, j: Nat) -> Real:
    return oK_g(m, i, t, j) if j <= i else oK_g(m, j, t, i)
def oL_g(m: Nat, t: Nat, k: Nat, i: Nat) -> Real:
    return cl1(t, m, k, i)
def oR_g(m: Nat, t: Nat, k: Nat, i: Nat) -> Real:
    return cr1(t, m, k, i)
def oKC_g(m: Nat, t: Nat, l: Nat, i: Nat) -> Real:
    return sum(oK2_g(m, t, i, j) * oR_g(m, t, l, j) for j in range(n1(m)))
def oB_g(m: Nat, t: Nat, k: Nat, l: Nat) -> Real:
    return sum(oL_g(m, t, k, i) * oKC_g(m, t, l, i) for i in range(n1(m)))
def ohO_g(m: Nat, k: Nat, b: Nat) -> Real:
    return sum(hM(m, k, l) * oB_g(m, 9, l, b) for l in range(nF(m)))
def oM1_g(m: Nat, a: Nat, b: Nat) -> Real:
    return sum(wt1(t) * oB_g(m, t, a, b) for t in range(9)) - sum(oB_g(m, 9, k, a) * ohO_g(m, k, b) for k in range(nF(m)))
def oM2_g(m: Nat, a: Nat, b: Nat) -> Real:
    return sum(oB_g(m, 9, k, a) * oB_g(m, 9, k, b) for k in range(nF(m))) - (1 / real(10) ** 24 if a == b else 0)
def oC_g(m: Nat, i: Nat, A: Nat, r: Nat) -> Real:
    return gk(a1(m, i), z1(m, i), -1 / 64, Xn(A)) * sum(cR(A, m, r, k) * oL_g(m, 9, k, i) for k in range(nF(m)))
def oSS_g(m: Nat, i: Nat, A: Nat, j: Nat) -> Real:
    return kS(m, aR(m, i), zR(A, m, i), aR(m, j), zR(A, m, j))
def oH_g(m: Nat, i: Nat, A: Nat, j: Nat) -> Real:
    return kH(Xn(A), m, aR(m, i), zR(A, m, i), aR(m, j), zR(A, m, j))
def oSC_g(m: Nat, i: Nat, A: Nat, r: Nat) -> Real:
    return sum(oSS_g(m, i, A, j) * oC_g(m, j, A, r) for j in range(n1(m)))
def oM3_g(m: Nat, A: Nat, r: Nat, s: Nat) -> Real:
    return (real(1) if r == s else 0) - sum(oC_g(m, i, A, r) * oSC_g(m, i, A, s) for i in range(n1(m)))
def oM4_g(m: Nat, A: Nat) -> Real:
    return sum(sum(oC_g(m, i, A, r) * sum(oH_g(m, i, A, j) * oC_g(m, j, A, r) for j in range(n1(m))) for i in range(n1(m))) for r in range(nR(m)))

@table(n1(0), 10, n1(0))
def oK_0(i: Nat, t: Nat, j: Nat) -> Real:
    return ker1(t, 0, a1(0, i), z1(0, i), a1(0, j), z1(0, j)) if j <= i else 0
@table(10, n1(0), n1(0))
def oK2_0(t: Nat, i: Nat, j: Nat) -> Real:
    return oK_0(i, t, j) if j <= i else oK_0(j, t, i)
@table(10, nF(0), n1(0))
def oL_0(t: Nat, k: Nat, i: Nat) -> Real:
    return cl1(t, 0, k, i)
@table(10, nF(0), n1(0))
def oR_0(t: Nat, k: Nat, i: Nat) -> Real:
    return cr1(t, 0, k, i)
@table(10, nF(0), n1(0))
def oKC_0(t: Nat, l: Nat, i: Nat) -> Real:
    return sum(oK2_0(t, i, j) * oR_0(t, l, j) for j in range(n1(0)))
@table(10, nF(0), nF(0))
def oB_0(t: Nat, k: Nat, l: Nat) -> Real:
    return sum(oL_0(t, k, i) * oKC_0(t, l, i) for i in range(n1(0)))
@table(nF(0), nF(0))
def ohO_0(k: Nat, b: Nat) -> Real:
    return sum(hM(0, k, l) * oB_0(9, l, b) for l in range(nF(0)))
@table(nF(0), nF(0))
def oM1_0(a: Nat, b: Nat) -> Real:
    return sum(wt1(t) * oB_0(t, a, b) for t in range(9)) - sum(oB_0(9, k, a) * ohO_0(k, b) for k in range(nF(0)))
@table(nF(0), nF(0))
def oM2_0(a: Nat, b: Nat) -> Real:
    return sum(oB_0(9, k, a) * oB_0(9, k, b) for k in range(nF(0))) - (1 / real(10) ** 24 if a == b else 0)
@table(n1(0), 4, nR(0))
def oC_0(i: Nat, A: Nat, r: Nat) -> Real:
    return gk(a1(0, i), z1(0, i), -1 / 64, Xn(A)) * sum(cR(A, 0, r, k) * oL_0(9, k, i) for k in range(nF(0)))
@table(n1(0), 4, n1(0))
def oSS_0(i: Nat, A: Nat, j: Nat) -> Real:
    return kS(0, aR(0, i), zR(A, 0, i), aR(0, j), zR(A, 0, j))
@table(n1(0), 4, n1(0))
def oH_0(i: Nat, A: Nat, j: Nat) -> Real:
    return kH(Xn(A), 0, aR(0, i), zR(A, 0, i), aR(0, j), zR(A, 0, j))
@table(n1(0), 4, nR(0))
def oSC_0(i: Nat, A: Nat, r: Nat) -> Real:
    return sum(oSS_0(i, A, j) * oC_0(j, A, r) for j in range(n1(0)))
def oM3_0(A: Nat, r: Nat, s: Nat) -> Real:
    return (real(1) if r == s else 0) - sum(oC_0(i, A, r) * oSC_0(i, A, s) for i in range(n1(0)))
def oM4_0(A: Nat) -> Real:
    return sum(sum(oC_0(i, A, r) * sum(oH_0(i, A, j) * oC_0(j, A, r) for j in range(n1(0))) for i in range(n1(0))) for r in range(nR(0)))

# Left out here: 308 repetitive lines, which define oK_1, oK2_1, oL_1, oR_1, oKC_1, oB_1, ohO_1, oM1_1, oM2_1, oC_1, oSS_1, oH_1 and more.

def oM1_d(m: Nat, a: Nat, b: Nat) -> Real:
    return oM1_0(a, b) if m == 0 else oM1_1(a, b) if m == 1 else oM1_2(a, b) if m == 2 else oM1_3(a, b) if m == 3 else oM1_4(a, b) if m == 4 else oM1_5(a, b) if m == 5 else oM1_6(a, b) if m == 6 else oM1_7(a, b) if m == 7 else oM1_g(m, a, b)

def oM2_d(m: Nat, a: Nat, b: Nat) -> Real:
    return oM2_0(a, b) if m == 0 else oM2_1(a, b) if m == 1 else oM2_2(a, b) if m == 2 else oM2_3(a, b) if m == 3 else oM2_4(a, b) if m == 4 else oM2_5(a, b) if m == 5 else oM2_6(a, b) if m == 6 else oM2_7(a, b) if m == 7 else oM2_g(m, a, b)

def oM3_d(m: Nat, A: Nat, r: Nat, s: Nat) -> Real:
    return oM3_0(A, r, s) if m == 0 else oM3_1(A, r, s) if m == 1 else oM3_2(A, r, s) if m == 2 else oM3_3(A, r, s) if m == 3 else oM3_4(A, r, s) if m == 4 else oM3_5(A, r, s) if m == 5 else oM3_6(A, r, s) if m == 6 else oM3_7(A, r, s) if m == 7 else oM3_g(m, A, r, s)

def oM4_d(m: Nat, A: Nat) -> Real:
    return oM4_0(A) if m == 0 else oM4_1(A) if m == 1 else oM4_2(A) if m == 2 else oM4_3(A) if m == 3 else oM4_4(A) if m == 4 else oM4_5(A) if m == 5 else oM4_6(A) if m == 6 else oM4_7(A) if m == 7 else oM4_g(m, A)


@table(4)
def brad(A: Nat) -> Real:
    return Zn(A) * (1 + eta1()) / 14 * (98 / 81 + 14504 / 27 + sum(trb(A, chm(c)) for c in range(15)) + 3 / 64)

def cell1(A: Nat, q: Real, r0: Real, r1: Real) -> Real:
    return Zn(A) * (1 + eta1()) * q + brad(A) * exp(-(1 / 32) * r0 ** 2) - sum(ua(A, l) * exp(-lg(l) * r1 ** 2) for l in range(2))

assert 0 < eta1() and 0 < tau1() and 0 < dd1() and 12 * (1 + eta1()) / 14 + tau1() <= 1 and sum(kap(A) for A in range(4)) + dd1() + mu1() <= 0
assert all(0 <= brad(A) and Zn(A) * (1 + eta1()) * (1 / 100) + brad(A) * exp(-(1 / 32) * 100 ** 2) <= kap(A) and all(cell1(A, (real(i + 1) / 500 / 32 if i == 0 else (1 - exp(-(1 / 32) * (real(i + 1) / 500) ** 2)) / (real(i) / 500)), real(i) / 500, real(i + 1) / 500) <= kap(A) for i in range(50000)) for A in range(4))
assert all(psd(nF(m), lambda a, b: oM1_d(m, a, b)) and psd(nF(m), lambda a, b: oM2_d(m, a, b)) and all(psd(nR(m), lambda r, s: oM3_d(m, A, r, s)) and oM4_d(m, A) <= trb(A, m) for A in range(4)) for m in range(8))

def eng(s: Nat) -> Nat: ...
def egd(s: Nat, l: Nat) -> Real: ...
def ewt(s: Nat, l: Nat) -> Real: ...
def uph(m: Nat) -> Nat: ...
def upn(m: Nat) -> Nat: ...
def upa(m: Nat, i: Nat) -> Real: ...
def upz(m: Nat, i: Nat) -> Real: ...
def upC(m: Nat, e: Nat, k: Nat, i: Nat) -> Real: ...
def ega(s: Nat, l: Nat) -> Real:
    return abs(egd(s, l))
def eoh(s: Nat, m: Nat) -> Nat:
    return hPp(m) if s == 0 else uph(m)
def eon(s: Nat, m: Nat) -> Nat:
    return nP(m) if s == 0 else 2 * upn(m)
def eoa(s: Nat, m: Nat, i: Nat) -> Real:
    return a1(m, 2 * i) if s == 0 else max(upa(m, i), real(1) / 1024)
def eoz(s: Nat, m: Nat, i: Nat) -> Real:
    return z1d(m, i) if s == 0 else upz(m, i)
@table(5, 2, uph(0), uph(0))
def upS(m: Nat, e: Nat, i: Nat, j: Nat) -> Real:
    return 2 * (kS(m, eoa(1, m, i), eoz(1, m, i), eoa(1, m, j), eoz(1, m, j)) + sg(e) * kS(m, eoa(1, m, i), eoz(1, m, i), eoa(1, m, j), -eoz(1, m, j)))
@table(5, 2, upn(0), upn(0))
def upW0(m: Nat, e: Nat, i: Nat, j: Nat) -> Real:
    return sum(upC(m, e, i, p) * sum(upS(m, e, p, q) * upC(m, e, j, q) for q in range(uph(m))) for p in range(uph(m))) if i < upn(m) and j <= i else (real(1) if i == j else real(0))
@table(5, 2, upn(0), upn(0))
def upW(m: Nat, e: Nat, j: Nat, i: Nat) -> Real:
    return upW0(m, e, i, j) - sum(upW(m, e, k, i) * upW(m, e, k, j) / upW(m, e, k, k) for k in range(j))
@table(5, 2, upn(0), uph(0))
def upU(m: Nat, e: Nat, i: Nat, p: Nat) -> Real:
    return (upC(m, e, i, p) - sum(upW(m, e, k, i) / sqrt(upW(m, e, k, k)) * upU(m, e, k, p) for k in range(i))) / sqrt(upW(m, e, i, i))
@table(2, 5, 64, 48)
def eoC(s: Nat, m: Nat, k: Nat, i: Nat) -> Real:
    return (CPd(m, k, i) if s == 0 else upU(m, k % 2, k // 2, i)) if k < eon(s, m) and i < eoh(s, m) else real(0)

def enW(s: Nat, M: Nat) -> Nat: ...
def enC(s: Nat, M: Nat) -> Nat: ...
def enX(s: Nat, M: Nat) -> Nat: ...
def enY(s: Nat, M: Nat) -> Nat: ...
def ewm(s: Nat, M: Nat, w: Nat) -> Nat: ...
def ewi(s: Nat, M: Nat, w: Nat) -> Nat: ...
def ewj(s: Nat, M: Nat, w: Nat) -> Nat: ...
def ewc(s: Nat, M: Nat, w: Nat) -> Nat: ...
def ecw(s: Nat, M: Nat, c: Nat) -> Nat: ...
def ewr(s: Nat, M: Nat, m: Nat, i: Nat, j: Nat) -> Nat: ...
def exm(s: Nat, M: Nat, x: Nat) -> Nat: ...
def exi(s: Nat, M: Nat, x: Nat) -> Nat: ...
def exb(s: Nat, M: Nat, x: Nat) -> Nat: ...
def eym(s: Nat, M: Nat, e: Nat, y: Nat) -> Nat: ...
def eya(s: Nat, M: Nat, e: Nat, y: Nat) -> Nat: ...
def eyb(s: Nat, M: Nat, e: Nat, y: Nat) -> Nat: ...
def eyo(s: Nat, M: Nat, e: Nat, y: Nat) -> Nat: ...
def eyr(s: Nat, t: Nat, m: Nat, n: Nat, a: Nat, b: Nat) -> Nat: ...
def em2(M: Nat, m: Nat) -> Nat:
    return (m - M) + (M - m)
def ejp(M: Nat, m: Nat) -> Nat:
    return (m + em2(M, m) - M) // 2
def ewp(s: Nat, M: Nat, w: Nat) -> Real:
    return eoa(s, ewm(s, M, w), ewi(s, M, w)) + eoa(s, em2(M, ewm(s, M, w)), ewj(s, M, w))
def euK(s: Nat, M: Nat, u: Nat) -> Real:
    return gk(eoa(s, ewm(s, M, u // 2), ewi(s, M, u // 2)), eoz(s, ewm(s, M, u // 2), ewi(s, M, u // 2)), eoa(s, em2(M, ewm(s, M, u // 2)), ewj(s, M, u // 2)), sg(u) * eoz(s, em2(M, ewm(s, M, u // 2)), ewj(s, M, u // 2)))
def euP(s: Nat, M: Nat, u: Nat) -> Real:
    return gc(eoa(s, ewm(s, M, u // 2), ewi(s, M, u // 2)), eoz(s, ewm(s, M, u // 2), ewi(s, M, u // 2)), eoa(s, em2(M, ewm(s, M, u // 2)), ewj(s, M, u // 2)), sg(u) * eoz(s, em2(M, ewm(s, M, u // 2)), ewj(s, M, u // 2)))
def egi(s: Nat, M: Nat, e: Nat, x: Nat, j: Nat) -> Nat:
    m = exm(s, M, x)
    i = exi(s, M, x)
    return 2 * ewr(s, M, m, j, i) + (exb(s, M, x) + e) % 2 if m == em2(M, m) and i < j else 2 * ewr(s, M, m, i, j) + exb(s, M, x) % 2

def eK_g(s: Nat, M: Nat, u: Nat) -> Real:
    return euK(s, M, u)
def eP_g(s: Nat, M: Nat, u: Nat) -> Real:
    return euP(s, M, u)
def eQ_g(s: Nat, M: Nat, c: Nat) -> Real:
    return ewp(s, M, ecw(s, M, c))
def eJ_g(s: Nat, M: Nat, c: Nat) -> Nat:
    return ejp(M, ewm(s, M, ecw(s, M, c)))
def eI_g(s: Nat, M: Nat, e: Nat, x: Nat, j: Nat) -> Nat:
    return egi(s, M, e, x, j)
def eA_g(s: Nat, M: Nat, c: Nat, d: Nat, l: Nat) -> Real:
    return ewt(s, l) * epre(eJ_g(s, M, c), eJ_g(s, M, d), M, eQ_g(s, M, c), eQ_g(s, M, d), ega(s, l)) if d <= c else real(0)
def eB_g(s: Nat, M: Nat, c: Nat, d: Nat, l: Nat) -> Real:
    return ebeta(eQ_g(s, M, c), eQ_g(s, M, d), ega(s, l)) if d <= c else real(0)
def eF_g(s: Nat, M: Nat, c: Nat, d: Nat, r: Real) -> Real:
    return sum(eA_g(s, M, c, d, l) * exp(eB_g(s, M, c, d, l) * r) for l in range(eng(s)))
def eE0_g(s: Nat, M: Nat, u: Nat, v: Nat) -> Real:
    return eF_g(s, M, ewc(s, M, u // 2), ewc(s, M, v // 2), (eP_g(s, M, u) - eP_g(s, M, v)) ** 2) if v <= u else eF_g(s, M, ewc(s, M, (v - 1) // 2), ewc(s, M, u // 2), (eP_g(s, M, v - 1) + eP_g(s, M, u)) ** 2)
def eE_g(s: Nat, M: Nat, r: Real, u: Nat, v: Nat) -> Real:
    return eE0_g(s, M, u, v) + r * eE0_g(s, M, v, u + 1) if v <= u else eE0_g(s, M, v, u) + r * eE0_g(s, M, u, v + 1)
def eG1_g(s: Nat, M: Nat, u: Nat, e: Nat, v: Nat) -> Real:
    return eK_g(s, M, v // 2 * 2) * eE_g(s, M, sg(e), u, v // 2 * 2) + sg(v) * (eK_g(s, M, v // 2 * 2 + 1) * eE_g(s, M, sg(e), u, v // 2 * 2 + 1))
def eT1_g(s: Nat, M: Nat, u: Nat, e: Nat, x: Nat) -> Real:
    m = em2(M, exm(s, M, x))
    b = exb(s, M, x)
    return sum(eoC(s, m, b, j) * eG1_g(s, M, u, e, eI_g(s, M, e, x, j)) for j in range(eoh(s, m)))
def eT2_g(s: Nat, M: Nat, y: Nat, e: Nat, u: Nat) -> Real:
    m = eym(s, M, e, y)
    a = eya(s, M, e, y)
    o = eyo(s, M, e, y)
    return sum(eoC(s, m, a, i) * eT1_g(s, M, u, e, o + i) for i in range(eoh(s, m)))
def eU2_g(s: Nat, M: Nat, u: Nat, e: Nat, y: Nat) -> Real:
    return eK_g(s, M, u) * eT2_g(s, M, y, e, u)
def eG2_g(s: Nat, M: Nat, y: Nat, e: Nat, v: Nat) -> Real:
    return eU2_g(s, M, v // 2 * 2, e, y) + sg(v) * eU2_g(s, M, v // 2 * 2 + 1, e, y)
def eT3_g(s: Nat, M: Nat, y: Nat, e: Nat, x: Nat) -> Real:
    m = em2(M, exm(s, M, x))
    b = exb(s, M, x)
    return sum(eoC(s, m, b, j) * eG2_g(s, M, y, e, eI_g(s, M, e, x, j)) for j in range(eoh(s, m)))
def eT4_g(s: Nat, M: Nat, z: Nat, e: Nat, y: Nat) -> Real:
    m = eym(s, M, e, y)
    a = eya(s, M, e, y)
    o = eyo(s, M, e, y)
    return sum(eoC(s, m, a, i) * eT3_g(s, M, z, e, o + i) for i in range(eoh(s, m)))

@table(2 * enW(1, 0))
def eK_0(u: Nat) -> Real:
    return euK(1, 0, u)
@table(2 * enW(1, 0))
def eP_0(u: Nat) -> Real:
    return euP(1, 0, u)
@table(enC(1, 0))
def eQ_0(c: Nat) -> Real:
    return ewp(1, 0, ecw(1, 0, c))
@table(enC(1, 0))
def eJ_0(c: Nat) -> Nat:
    return ejp(0, ewm(1, 0, ecw(1, 0, c)))
@table(2, enX(1, 0), eoh(1, 0))
def eI_0(e: Nat, x: Nat, j: Nat) -> Nat:
    return egi(1, 0, e, x, j)
@table(enC(1, 0), enC(1, 0), eng(1))
def eA_0(c: Nat, d: Nat, l: Nat) -> Real:
    return ewt(1, l) * epre(eJ_0(c), eJ_0(d), 0, eQ_0(c), eQ_0(d), ega(1, l)) if d <= c else real(0)
@table(enC(1, 0), enC(1, 0), eng(1))
def eB_0(c: Nat, d: Nat, l: Nat) -> Real:
    return ebeta(eQ_0(c), eQ_0(d), ega(1, l)) if d <= c else real(0)
def eF_0(c: Nat, d: Nat, r: Real) -> Real:
    return sum(eA_0(c, d, l) * exp(eB_0(c, d, l) * r) for l in range(eng(1)))
@table(2 * enW(1, 0), 2 * enW(1, 0) + 1)
def eE0_0(u: Nat, v: Nat) -> Real:
    return eF_0(ewc(1, 0, u // 2), ewc(1, 0, v // 2), (eP_0(u) - eP_0(v)) ** 2) if v <= u else eF_0(ewc(1, 0, (v - 1) // 2), ewc(1, 0, u // 2), (eP_0(v - 1) + eP_0(u)) ** 2)
def eE_0(r: Real, u: Nat, v: Nat) -> Real:
    return eE0_0(u, v) + r * eE0_0(v, u + 1) if v <= u else eE0_0(v, u) + r * eE0_0(u, v + 1)
@table(2 * enW(1, 0), 2, 2 * enW(1, 0))
def eG1_0(u: Nat, e: Nat, v: Nat) -> Real:
    return eK_0(v // 2 * 2) * eE_0(sg(e), u, v // 2 * 2) + sg(v) * (eK_0(v // 2 * 2 + 1) * eE_0(sg(e), u, v // 2 * 2 + 1))
@table(2 * enW(1, 0), 2, enX(1, 0))
def eT1_0(u: Nat, e: Nat, x: Nat) -> Real:
    m = em2(0, exm(1, 0, x))
    b = exb(1, 0, x)
    return sum(eoC(1, m, b, j) * eG1_0(u, e, eI_0(e, x, j)) for j in range(eoh(1, m)))
def eT2_0(y: Nat, e: Nat, u: Nat) -> Real:
    m = eym(1, 0, e, y)
    a = eya(1, 0, e, y)
    o = eyo(1, 0, e, y)
    return sum(eoC(1, m, a, i) * eT1_0(u, e, o + i) for i in range(eoh(1, m)))
@table(2 * enW(1, 0), 2, enY(1, 0))
def eU2_0(u: Nat, e: Nat, y: Nat) -> Real:
    return eK_0(u) * eT2_0(y, e, u)
@table(enY(1, 0), 2, 2 * enW(1, 0))
def eG2_0(y: Nat, e: Nat, v: Nat) -> Real:
    return eU2_0(v // 2 * 2, e, y) + sg(v) * eU2_0(v // 2 * 2 + 1, e, y)
@table(enY(1, 0), 2, enX(1, 0))
def eT3_0(y: Nat, e: Nat, x: Nat) -> Real:
    m = em2(0, exm(1, 0, x))
    b = exb(1, 0, x)
    return sum(eoC(1, m, b, j) * eG2_0(y, e, eI_0(e, x, j)) for j in range(eoh(1, m)))
@table(enY(1, 0), 2, enY(1, 0))
def eT4_0(z: Nat, e: Nat, y: Nat) -> Real:
    m = eym(1, 0, e, y)
    a = eya(1, 0, e, y)
    o = eyo(1, 0, e, y)
    return sum(eoC(1, m, a, i) * eT3_0(z, e, o + i) for i in range(eoh(1, m)))

# Left out here: 885 repetitive lines, which define eK_1, eP_1, eQ_1, eJ_1, eI_1, eA_1, eB_1, eF_1, eE0_1, eE_1, eG1_1, eT1_1 and more.

def eT4_d(s: Nat, M: Nat, z: Nat, e: Nat, y: Nat) -> Real:
    return eT4_0(z, e, y) if s == 1 and M == 0 else eT4_1(z, e, y) if s == 1 and M == 1 else eT4_2(z, e, y) if s == 1 and M == 2 else eT4_3(z, e, y) if s == 1 and M == 3 else eT4_4(z, e, y) if s == 1 and M == 4 else eT4_5(z, e, y) if s == 1 and M == 5 else eT4_6(z, e, y) if s == 1 and M == 6 else eT4_7(z, e, y) if s == 1 and M == 7 else eT4_8(z, e, y) if s == 1 and M == 8 else eT4_9(z, e, y) if s == 0 and M == 0 else eT4_10(z, e, y) if s == 0 and M == 1 else eT4_11(z, e, y) if s == 0 and M == 2 else eT4_12(z, e, y) if s == 0 and M == 3 else eT4_13(z, e, y) if s == 0 and M == 4 else eT4_14(z, e, y) if s == 0 and M == 5 else eT4_15(z, e, y) if s == 0 and M == 6 else eT4_g(s, M, z, e, y)


def pMn(t: Nat, m: Nat, n: Nat) -> Nat:
    return m + n if t == 0 else (m - n) + (n - m)
@table(2, 15, 15)
def pAr(t: Nat, c: Nat, d: Nat) -> Real:
    return (chre(c) * chre(d) - chim(c) * chim(d) if t == 0 else chre(c) * chre(d) + chim(c) * chim(d)) / 2
@table(2, 15, 15)
def pAi(t: Nat, c: Nat, d: Nat) -> Real:
    return (chre(c) * chim(d) + chim(c) * chre(d) if t == 0 else (chim(c) * chre(d) - chre(c) * chim(d) if chm(d) <= chm(c) else chre(c) * chim(d) - chim(c) * chre(d))) / 2
def eang(t: Nat, c: Nat, d: Nat, u: Nat, e: Nat, f: Nat) -> Real:
    return pAr(t, c, d) * pAr(u, e, f) if pMn(t, chm(c), chm(d)) == 0 else (pAr(t, c, d) * pAr(u, e, f) + pAi(t, c, d) * pAi(u, e, f)) / 2
def eri(s: Nat, c: Nat, i: Nat, d: Nat, j: Nat, e: Nat, k: Nat, f: Nat, l: Nat) -> Real:
    return sum(sum((2 * eang(t, c, d, u, e, f) * eT4_d(s, pMn(t, chm(c), chm(d)), eyr(s, u, chm(e), chm(f), k, l), (i + j) % 2, eyr(s, t, chm(c), chm(d), i, j)) if pMn(t, chm(c), chm(d)) == pMn(u, chm(e), chm(f)) else real(0)) for u in range(2)) for t in range(2)) if (i + j) % 2 == (k + l) % 2 else real(0)

def gon(s: Nat) -> Nat: ...
def goc(s: Nat, a: Nat) -> Nat: ...
def gok(s: Nat, a: Nat) -> Nat: ...
@table(2, gon(1), gon(1), 2)
def gpM(s: Nat, a: Nat, b: Nat, t: Nat) -> Nat:
    return pMn(t, chm(goc(s, a)), chm(goc(s, b)))
@table(2, gon(1), gon(1), 2)
def gpY(s: Nat, a: Nat, b: Nat, t: Nat) -> Nat:
    return eyr(s, t, chm(goc(s, a)), chm(goc(s, b)), gok(s, a), gok(s, b))
@table(9, 9, 9, 9, 2, 2)
def gang(c: Nat, d: Nat, e: Nat, f: Nat, t: Nat, u: Nat) -> Real:
    return 2 * eang(t, c, d, u, e, f)
def geri(s: Nat, a: Nat, b: Nat, c: Nat, d: Nat) -> Real:
    e = (gok(s, a) + gok(s, b)) % 2
    return sum(sum((gang(goc(s, a), goc(s, b), goc(s, c), goc(s, d), t, u) * eT4_d(s, gpM(s, a, b, t), gpY(s, c, d, u), e, gpY(s, a, b, t)) if gpM(s, a, b, t) == gpM(s, c, d, u) else real(0)) for u in range(2)) for t in range(2)) if e == (gok(s, c) + gok(s, d)) % 2 else real(0)

assert all(all(all(ejp(M, ewm(s, M, ecw(s, M, ewc(s, M, w)))) == ejp(M, ewm(s, M, w)) and ewp(s, M, ecw(s, M, ewc(s, M, w))) == ewp(s, M, w) and all(ewc(s, M, v) <= ewc(s, M, w) for v in range(w + 1)) for w in range(enW(s, M))) for M in range(9)) for s in range(2))
assert all(all(all(all(all(egi(s, M, e, x, j) < 2 * enW(s, M) and ewm(s, M, egi(s, M, e, x, j) // 2) == exm(s, M, x) and ((ewi(s, M, egi(s, M, e, x, j) // 2) == exi(s, M, x) and ewj(s, M, egi(s, M, e, x, j) // 2) == j and egi(s, M, e, x, j) % 2 == exb(s, M, x) % 2) or (em2(M, exm(s, M, x)) == exm(s, M, x) and ewi(s, M, egi(s, M, e, x, j) // 2) == j and ewj(s, M, egi(s, M, e, x, j) // 2) == exi(s, M, x) and egi(s, M, e, x, j) % 2 == (exb(s, M, x) + e) % 2)) for j in range(eoh(s, em2(M, exm(s, M, x))))) for x in range(enX(s, M))) for e in range(2)) for M in range(9)) for s in range(2))
assert all(all(all(all(all(eyo(s, M, e, y) + i < enX(s, M) and exm(s, M, eyo(s, M, e, y) + i) == eym(s, M, e, y) and exi(s, M, eyo(s, M, e, y) + i) == i and exb(s, M, eyo(s, M, e, y) + i) == eyb(s, M, e, y) for i in range(eoh(s, eym(s, M, e, y)))) for y in range(enY(s, M))) for e in range(2)) for M in range(9)) for s in range(2))
def eyok(s: Nat, M: Nat, e: Nat, y: Nat, m: Nat, n: Nat, a: Nat, b: Nat) -> Nat:
    return 1 if y < enY(s, M) and ((eym(s, M, e, y) == m and em2(M, m) == n and eya(s, M, e, y) == a and eyb(s, M, e, y) == b) or (eym(s, M, e, y) == n and em2(M, n) == m and eya(s, M, e, y) == b and eyb(s, M, e, y) == a)) else 0
assert all(all(all(all(all(all(eyok(s, pMn(t, m, n), (a + b) % 2, eyr(s, t, m, n, a, b), m, n, a, b) == 1 for b in range(eon(s, n))) for a in range(eon(s, m))) for n in range(5)) for m in range(5)) for t in range(2)) for s in range(2))
assert all(all(goc(s, a) < 9 and gok(s, a) < eon(s, chm(goc(s, a))) and all(a == b or goc(s, a) != goc(s, b) or gok(s, a) != gok(s, b) for b in range(gon(s))) for a in range(gon(s))) for s in range(2))
assert all(all(all(0 < upW(m, e, i, i) for i in range(upn(m))) for e in range(2)) for m in range(5))

def enuc() -> Real:
    return 25 / 3.434 + 10 / 5.705 + 10 / 2.271 + 1 / 7.976

def pms(i: Nat) -> Real:
    return (real(i) / 600000) ** 3 + real(i - 3000000)

def pKr(s: Nat, r: Real) -> Real:
    return sum(ewt(s, l) * exp(-ega(s, l) * r ** 2) for l in range(eng(s)))

def pVL(r: Real) -> Real:
    return sum(lw(l) * exp(-lg(l) * r ** 2) for l in range(2))

def pex(w: Real, x: Real) -> Real:
    return abs(w) * x ** 2

def pRl(r: Real, d: Real) -> Real:
    @table(eng(0))
    def e(l: Nat) -> Real:
        return ewt(0, l) * exp(-ega(0, l) * r ** 2)
    return sum(e(l) for l in range(eng(0))) - max(sum(e(l) * ega(0, l) for l in range(eng(0))), real(0)) * d - sum(pex(e(l), ega(0, l) * d) for l in range(eng(0)))

def pTl(s: Nat, r: Real) -> Real:
    return sum(ewt(s, l) if ega(s, l) == 0 else -abs(ewt(s, l)) * exp(-ega(s, l) * r ** 2) for l in range(eng(s)))

def pmg(R: Real, v: Real) -> Real:
    return min(R, v + 0.003 - 1 / R)

def pons() -> Real:
    return sum(lw(l) * (5 + sum(sum(lq(A, l) * exp(-lg(l) * (Xn(A) - Xn(B)) ** 2) * lq(B, l) for B in range(4)) for A in range(4)) / 2) for l in range(2))

assert all(ewt(1, l) >= 0 for l in range(eng(1)))
assert all(pms(i) * pKr(1, pms(i + 1)) + 1 / 16777216 / pms(i + 1) >= 1 for i in range(1900000))
assert eng(1) > 0 and ega(1, 0) == 0 and ewt(1, 0) * pms(1900000) >= 1
assert all(pmg(pRl(pms(i), pms(i + 1) ** 2 - pms(i) ** 2), 1 / pms(i + 1) - pVL(pms(i))) > 0 for i in range(3015000))
assert pmg(pTl(0, pms(3015000)), -pVL(pms(3015000))) > 0

def und() -> Nat: ...
def uod(l: Nat, d: Nat) -> Nat: ...
def ucf(d: Nat) -> Real: ...
def uhs(p: Nat) -> Nat: ...
def uEn() -> Real: ...

def ukk(m: Nat, a: Real, z: Real, b: Real, y: Real) -> Real:
    return (1 + 72 / 16777216) * kT(m, a, z, b, y) + -1 * sum(Zn(A) * kV(Xn(A), m, a, z, b, y) for A in range(4))

@table(5, 96, 64)
def uhf(m: Nat, i: Nat, l: Nat) -> Real:
    return sum(ukk(m, eoa(1, m, i // 2), sg(i) * eoz(1, m, i // 2), eoa(1, m, j // 2), sg(j) * eoz(1, m, j // 2)) * (sg(l * j) * eoC(1, m, l, j // 2)) for j in range(2 * eoh(1, m))) if i < 2 * eoh(1, m) else 0

def uh1(m: Nat, k: Nat, l: Nat) -> Real:
    return sum(sg(k * i) * eoC(1, m, k, i // 2) * uhf(m, i, l) for i in range(2 * eoh(1, m)))

@table(gon(1), gon(1))
def uhh(a: Nat, b: Nat) -> Real:
    return ((uh1(chm(goc(1, a)), gok(1, a), gok(1, b)) if goc(1, a) == goc(1, b) else 0) + ((enuc() - uEn()) / 10 if a == b else 0)) / 9

def uGG(p: Nat, q: Nat, r: Nat, s: Nat) -> Real:
    return geri(1, p // 2, q // 2, r // 2, s // 2) + (uhh(p // 2, q // 2) if r == s else 0) + (uhh(r // 2, s // 2) if p == q else 0) if p % 2 == q % 2 and r % 2 == s % 2 else 0

@table(45)
def upj(t: Nat) -> Nat:
    return 1 if t < 1 else 2 if t < 3 else 3 if t < 6 else 4 if t < 10 else 5 if t < 15 else 6 if t < 21 else 7 if t < 28 else 8 if t < 36 else 9

@table(45)
def upi(t: Nat) -> Nat:
    return t - upj(t) * (upj(t) - 1) // 2

@table(45, 8)
def usk(t: Nat, l: Nat) -> Nat:
    return l if l < upi(t) else l + 1 if l + 1 < upj(t) else l + 2

@table(und(), 10)
def uo(d: Nat, l: Nat) -> Nat:
    return uod(l, d)

def urs(e: Nat, l: Nat) -> Nat:
    return uo(e // 45, usk(e % 45, l))

def une() -> Nat:
    return und() * 45

@table(une())
def uky(e: Nat) -> Nat:
    return sum(uhs(urs(e, l)) for l in range(8))

def uso0(k: Nat) -> Nat:
    return k

def utk1(k: Nat, c: Nat) -> Nat:
    return 0 if c >= 1 else 1 if k % 2 - c >= 1 or k + 1 - c >= une() else 1 if uky(uso0(k - k % 2 + c)) <= uky(uso0(k + 1 - c)) else 0

@table(une())
def ucr1(k: Nat) -> Nat:
    return utk1(k, 0) if k == 0 else utk1(k, 0) if k % 2 == 0 else ucr1(k - 1) + utk1(k, ucr1(k - 1))

@table(une())
def uso1(k: Nat) -> Nat:
    c = 0 if k % 2 == 0 else ucr1(k - 1)
    return uso0(k + 1 - c if ucr1(k) == c else k - k % 2 + c)

# Left out here: 264 repetitive lines, which define utk2, ucr2, uso2, utk3, ucr3, uso3, utk4, ucr4, uso4, utk5, ucr5, uso5 and more.

@table(une())
def upm(k: Nat) -> Nat:
    return uso23(k)

@table(une())
def ust(k: Nat) -> Nat:
    return 0 if k == 0 else ust(k - 1) if uky(upm(k - 1)) == uky(upm(k)) else k

@table(une())
def uep(k: Nat) -> Nat:
    return uo(upm(k) // 45, upj(upm(k) % 45))

@table(une())
def uer(k: Nat) -> Nat:
    return uo(upm(k) // 45, upi(upm(k) % 45))

@table(une())
def uex(k: Nat) -> Real:
    return ucf(upm(k) // 45) * sg(upi(upm(k) % 45) + upj(upm(k) % 45))

def uT(k: Nat, j: Nat) -> Real:
    return uex(j) * (uGG(uep(k), uep(j), uer(k), uer(j)) - uGG(uep(k), uer(j), uer(k), uep(j)))

def uoff(k: Nat) -> Real:
    return uex(k) * (uT(k, k) + 2 * sum(uT(k, ust(k) + j) for j in range(k - ust(k))))

assert all(all(uo(d, l) < uo(d, l + 1) for l in range(9)) and all(uo(d, l) < 2 * gon(1) for l in range(10)) and sum(uo(d, l) % 2 for l in range(10)) == 4 for d in range(und()))
assert all(upm(k) < une() for k in range(une()))
assert ust(0) == 0
assert all((uky(upm(k)) < uky(upm(k + 1)) and ust(k + 1) == k + 1) or (upm(k) < upm(k + 1) and ust(k + 1) == ust(k) and all(urs(upm(k), l) == urs(upm(k + 1), l) for l in range(8))) for k in range(une() - 1))
assert show(sum(uoff(k) for k in range(une()))) < 0

def znr() -> Nat: ...
def zmx() -> Nat: ...
def zsd(i: Nat) -> Nat: ...
def zld(i: Nat) -> Nat: ...
def zof(i: Nat) -> Nat: ...
def zsp(i: Nat) -> Nat: ...
def zsc(i: Nat) -> Real: ...
def zb0(i: Nat) -> Nat: ...
def zb1(i: Nat) -> Nat: ...
def zb2(i: Nat) -> Nat: ...
def zne(u: Nat) -> Nat: ...
def zrw(e: Nat, u: Nat) -> Nat: ...
def zco(e: Nat, u: Nat) -> Real: ...
def zbn(b: Nat) -> Nat: ...
def zbp(b: Nat, i: Nat) -> Nat: ...
def zbq(b: Nat, i: Nat) -> Nat: ...
def zpl(p: Nat, q: Nat) -> Nat: ...

@table(znr())
def zst(i: Nat) -> Nat:
    return min(min(zsd(i), i), 99999)

def zln(i: Nat) -> Nat:
    return min(zld(i), 2048)

def zdec(o: Nat, s: Nat) -> Nat:
    v = zb0(o) + 256 * zb1(o) + 65536 * zb2(o)
    return 33554432 + v // 2 * s if v % 2 == 0 else 33554432 - (v + 1) // 2 * s

@table(znr(), zmx())
def zL(i: Nat, k: Nat) -> Nat:
    return zdec(zof(zst(i) + k) + (i - zst(i) - k), zsp(zst(i) + k)) if k < zln(i) else 0

def zdot(i: Nat, j: Nat) -> Real:
    return zsc(i) * zsc(j) * (real(sum(zL(i, k) * zL(j, k) + 1125899906842624 for k in range(min(zln(i), zln(j))))) - real(sum(33554432 * (zL(i, k) + zL(j, k)) for k in range(min(zln(i), zln(j))))))

def ztn() -> Nat: ...
def zto(i: Nat) -> Nat: ...
def ztr(i: Nat) -> Nat: ...

@table(ztn())
def ztab(o: Nat) -> Real:
    return zdot(ztr(o // 32), min(ztr(o // 32), zst(ztr(o // 32)) + (o - zto(ztr(o // 32)))))

def zget(i: Nat, j: Nat) -> Real:
    return ztab(zto(i) + (j - zst(i))) if ztr((zto(i) + (j - zst(i))) // 32) == i else zdot(i, j)

def zZc(i: Nat, j: Nat) -> Real:
    return zget(max(i, j), min(i, j)) if zst(i) == zst(j) else real(0)

def zZ(u: Nat, v: Nat) -> Real:
    return sum(sum((zco(e, u) * zco(f, v) * zZc(zrw(e, u), zrw(f, v)) if zst(zrw(e, u)) == zst(zrw(f, v)) else real(0)) for f in range(zne(v))) for e in range(zne(u)))

def zdl(p: Nat, q: Nat) -> Real:
    return real(1) if p == q else real(0)

def zN(t: Nat) -> Real:
    return real(6) if t == 0 else real(4)

def zG(p: Nat, q: Nat, r: Nat, s: Nat) -> Real:
    return zZ(p * 212 + q, r * 212 + s)

def zQ(p: Nat, q: Nat, r: Nat, s: Nat) -> Real:
    return zZ(45000 + p * 212 + q, 45000 + r * 212 + s)

def zO(k: Nat, p: Nat, q: Nat) -> Real:
    return zZ(90000 + 300 * k + p, 90000 + 300 * k + q)

def zNN(u: Nat, t: Nat) -> Real:
    return zO(5, 2 * u + t, 2 * u + t)

def zd0() -> Real:
    return zZ(44944, 44944) + sum(sum(zQ(p, q, p, q) - zQ(p, q, q, p) for q in range(212)) for p in range(212)) + sum(zO(4, p, p) for p in range(212)) + sum(zN(t) * sum(zO(2 + t, p, p) for p in range(212)) + sum(zNN(u, t) * ((zN(u) - zdl(u, t)) * zN(t)) for u in range(2)) for t in range(2))

def zd1(p: Nat, q: Nat) -> Real:
    return (sum(zG(p, t, q, t) for t in range(212)) + (zZ(p * 212 + q, 44944) + zZ(44944, p * 212 + q))) + sum(zQ(t, p, q, t) + zQ(p, t, t, q) - zQ(t, p, t, q) - zQ(p, t, q, t) for t in range(212)) - zO(4, p, q) + sum((zO(t, p, q) - zO(2 + t, p, q)) * (zN(t) - zdl(q % 2, t)) - (zdl(p % 2, t) * sum(zO(2 + t, r, r) for r in range(212)) + sum(zNN(u, t) * ((zN(u) - zdl(u, t)) * zdl(p % 2, t) + (zN(t) - zdl(u, t)) * zdl(p % 2, u)) for u in range(2)) if p == q else real(0)) for t in range(2))

def zd2(p: Nat, q: Nat, r: Nat, s: Nat) -> Real:
    return zQ(p, q, r, s) - zG(p, s, r, q) + (sum(zdl(q % 2, t) * (zO(2 + t, p, r) - zO(t, p, r) + zdl(p, r) * sum(zNN(u, t) * zdl(p % 2, u) for u in range(2))) for t in range(2)) if q == s else real(0))

def zlb(k: Nat, a: Nat) -> Nat:
    return chm(goc(0, a)) if k == 0 else chs(goc(0, a)) if k == 1 else gok(0, a)

@table(106, 106)
def zlab(a: Nat, b: Nat) -> Nat:
    return 4 * ((zlb(0, a) + zlb(0, b)) % 2) + 2 * ((zlb(1, a) + zlb(1, b)) % 2) + (zlb(2, a) + zlb(2, b)) % 2

def zblk(p: Nat, q: Nat) -> Nat:
    return 8 * (p % 2 + q % 2) + zlab(p // 2, q // 2)

assert all(all(zpl(p, q) < zbn(zblk(p, q)) and zbp(zblk(p, q), zpl(p, q)) == p and zbq(zblk(p, q), zpl(p, q)) == q for q in range(p)) for p in range(212))
assert all(all(zbp(b, i) < 212 and zbq(b, i) < zbp(b, i) and zblk(zbp(b, i), zbq(b, i)) == b and zpl(zbp(b, i), zbq(b, i)) == i for i in range(zbn(b))) for b in range(24))

def vne(A: Nat) -> Nat: ...
def vbl(e: Nat, A: Nat) -> Nat: ...
def vps(e: Nat, A: Nat) -> Nat: ...
def vco(e: Nat, A: Nat) -> Real: ...
def vbk(k: Nat) -> Nat: ...
def vcan(b: Nat) -> Nat: ...
def vsz(b: Nat) -> Nat: ...
def vst(b: Nat) -> Nat: ...
def vmx() -> Nat: ...
def vrn(k: Nat, i: Nat) -> Nat: ...
def vrp(k: Nat, f: Nat, i: Nat) -> Nat: ...
def vwh(e: Nat, A: Nat) -> Nat: ...

@table(11236)
def vlab(A: Nat) -> Nat:
    return zlab(A // 106, A % 106)

def vO(k: Nat, i: Nat, A: Nat) -> Real:
    return sum((vco(e, A) if vbl(e, A) == k and vps(e, A) == i else real(0)) for e in range(vne(A)))

@table(64, 4, vmx())
def vrc(k: Nat, f: Nat, i: Nat) -> Real:
    return vO(k, i, vrp(k, f, i))

def vR(A: Nat, B: Nat) -> Real:
    return geri(0, A // 106, B // 106, A % 106, B % 106)

@table(32, vmx(), vmx())
def vZ(b: Nat, i: Nat, j: Nat) -> Real:
    return zZc(vst(b) + i, vst(b) + j) if i < vsz(b) and j < vsz(b) else real(0)

def vRp(k: Nat, i: Nat, j: Nat) -> Real:
    return sum(vrc(k, g, j) * sum(vrc(k, f, i) * vR(vrp(k, f, i), vrp(k, g, j)) for f in range(vrn(k, i))) for g in range(vrn(k, j)))

@table(32, vmx(), vmx())
def vD(b: Nat, i: Nat, j: Nat) -> Real:
    return vRp(vcan(b), max(i, j), min(i, j)) + (1 / 10000000000 if i == j else real(0)) if i < vsz(b) and j < vsz(b) else real(0)

def vrow(k: Nat, i: Nat) -> Real:
    @table(11236)
    def vT(B: Nat) -> Real:
        return sum(vrc(k, f, i) * vR(vrp(k, f, i), B) for f in range(vrn(k, i))) if vlab(B) == k // 8 else real(0)
    return sum((sum(abs(sum(vrc(l, g, j) * vT(vrp(l, g, j)) for g in range(vrn(l, j))) - (vD(vbk(k), i, j) - (1 / 10000000000 if i == j else real(0)) if k == l else real(0))) for j in range(vsz(vbk(l)))) if l // 8 == k // 8 else real(0)) for l in range(64))

def vM(b: Nat, i: Nat, j: Nat) -> Real:
    return (vZ(b, i, j) if j < vsz(b) else real(0)) if i < vsz(b) else (2 * sum(vD(b, i - vsz(b), l) * vZ(b, j, l) for l in range(vsz(b))) if j < vsz(b) else vD(b, i - vsz(b), j - vsz(b)))

def vV(A: Nat, B: Nat) -> Real:
    return sum(sum((vco(e, A) * vco(f, B) * vZ(vbk(vbl(e, A)), vps(e, A), vps(f, B)) if vbl(e, A) == vbl(f, B) else real(0)) for f in range(vne(B))) for e in range(vne(A))) if vlab(A) == vlab(B) else real(0)

assert all(all(vbl(e, A) < 64 and vbl(e, A) // 8 == vlab(A) and vps(e, A) < vsz(vbk(vbl(e, A))) and vwh(e, A) < vrn(vbl(e, A), vps(e, A)) and vrp(vbl(e, A), vwh(e, A), vps(e, A)) == A for e in range(vne(A))) for A in range(11236))
assert all(vbk(k) < 32 and all(all(vrp(k, f, i) < 11236 and all(vrp(k, g, i) < vrp(k, f, i) for g in range(f)) for f in range(vrn(k, i))) for i in range(vsz(vbk(k)))) for k in range(64))
assert all(all(vrow(k, i) <= 1 / 10000000000 for i in range(vsz(vbk(k)))) for k in range(64))
assert all(psd(vsz(b) + vsz(b), lambda i, j: vM(b, i, j)) for b in range(32))

assert gon(0) == 106

def bsd(m: Nat, j: Nat) -> Real: ...
def bx(g: Nat, m: Nat, r: Nat, s: Nat) -> Nat: ...
def bxm(x: Nat) -> Nat: ...
def bxa(x: Nat) -> Real: ...
def bxb(x: Nat) -> Real: ...
def bnl() -> Nat: ...
def bnr() -> Nat: ...

def bof(g: Nat, m: Nat) -> Nat:
    return 0 if g == 2 else oS(g, m)

def bnn(g: Nat, m: Nat) -> Nat:
    return hPp(m) if g == 2 else nSp(g, m)

def bea(g: Nat, m: Nat, r: Nat) -> Real:
    return a1(m, 2 * (bof(g, m) + r))

def bez(g: Nat, m: Nat, r: Nat) -> Real:
    return z1d(m, bof(g, m) + r)

def bsj(t: Nat, m: Nat, j: Nat) -> Real:
    return bsd(m, j) if tyS(m, j) == t else real(0)

@table(2, 8, 34, 34)
def bX(t: Nat, m: Nat, r: Nat, s: Nat) -> Real:
    return sum(bsj(t, m, j) * CS(m, j, r) * CS(m, j, s) for j in range(nX(m)))

@table(bnl(), bnr(), eng(0))
def bpre(x: Nat, y: Nat, l: Nat) -> Real:
    return (1 / 2 if bxm(y) == 0 else real(1)) * ewt(0, l) * sum(epre((bxm(x) + bxm(y) - pMn(t, bxm(x), bxm(y))) // 2, (bxm(x) + bxm(y) - pMn(t, bxm(x), bxm(y))) // 2, pMn(t, bxm(x), bxm(y)), bxa(x) + bxa(y), bxb(x) + bxb(y), ega(0, l)) for t in range(2))

@table(bnl(), bnr(), eng(0))
def bbe(x: Nat, y: Nat, l: Nat) -> Real:
    return ebeta(bxa(x) + bxa(y), bxb(x) + bxb(y), ega(0, l))

def bI(x: Nat, y: Nat, d: Real) -> Real:
    return sum(bpre(x, y, l) * exp(bbe(x, y, l) * d) for l in range(eng(0)))

def bJm(t: Nat, m: Nat, x: Nat, z: Real, y: Real) -> Real:
    @table(bnn(t, m))
    def bk2(s: Nat) -> Real:
        return gk(bxb(x), y, bea(t, m, s), bez(t, m, s))
    @table(bnn(t, m))
    def bc2(s: Nat) -> Real:
        return gc(bxb(x), y, bea(t, m, s), bez(t, m, s))
    @table(bnn(t, m))
    def bc1(r: Nat) -> Real:
        return gc(bxa(x), z, bea(t, m, r), bez(t, m, r))
    return sum(gk(bxa(x), z, bea(t, m, r), bez(t, m, r)) * sum(bX(t, m, r, s) * bk2(s) * bI(x, bx(t, m, r, s), (bc1(r) - bc2(s)) ** 2) for s in range(bnn(t, m))) for r in range(bnn(t, m)))

def bJ(t: Nat, g: Nat, n: Nat, i: Nat, j: Nat) -> Real:
    return sum(bJm(t, m, bx(g, n, i // 2, j // 2), sg(i) * bez(g, n, i // 2), sg(j) * bez(g, n, j // 2)) for m in range(8))

@table(84, 84, 2, 3, 8)
def bJt(i: Nat, j: Nat, t: Nat, g: Nat, n: Nat) -> Real:
    return bJ(t, g, n, i, j) if j <= i and i < 2 * bnn(g, n) and t <= g and (g == 2 or i % 2 == j % 2) else real(0)

def bJs(t: Nat, g: Nat, n: Nat, i: Nat, j: Nat) -> Real:
    return bJt(i, j, t, g, n) if j <= i else bJt(j, i, t, g, n)

@table(2, 2, 106, 84)
def br1(t: Nat, e: Nat, b: Nat, i: Nat) -> Real:
    n = chm(goc(0, b))
    return sum(sg(gok(0, b) * j) * eoC(0, n, gok(0, b), j // 2) * bJs(t, 2, n, 2 * (i // 2) + (i + e) % 2, 2 * (j // 2) + (j + e) % 2) for j in range(2 * hPp(n)))

def br2(t: Nat, e: Nat, a: Nat, b: Nat) -> Real:
    n = chm(goc(0, b))
    return sum(sg(gok(0, a) * i) * eoC(0, n, gok(0, a), i // 2) * br1(t, e, b, i) for i in range(2 * hPp(n))) if goc(0, a) == goc(0, b) else real(0)

def bR2(g: Nat, f: Nat, t: Nat, e: Nat) -> Real:
    return sum(sum(sum(bX(g, chm(c), r, s) * bJs(t, g, chm(c), 2 * r + (f + e) % 2, 2 * s + (f + e) % 2) for s in range(bnn(g, chm(c)))) for r in range(bnn(g, chm(c)))) for c in range(15))

def bR3(g: Nat, f: Nat, t: Nat, e: Nat) -> Real:
    return bR2(g, f, t, e) if t <= g else bR2(t, e, g, f)

assert all(all(all(all(bxm(bx(g, m, r, s)) == m and bxa(bx(g, m, r, s)) == bea(g, m, r) and bxb(bx(g, m, r, s)) == bea(g, m, s) for s in range(bnn(g, m))) for r in range(bnn(g, m))) for m in range(8)) for g in range(3))

def bchi(t: Nat, A: Nat) -> Real: ...

def bgi(c: Nat, k: Nat) -> Nat:
    return sum(nP(chm(d)) for d in range(c)) + k

@table(4, 11236)
def bch(t: Nat, A: Nat) -> Real:
    return bchi(t, A) if vlab(A) == t % 2 else real(0)

@table(4, 11236)
def br(t: Nat, A: Nat) -> Real:
    return sum(sg(e * t) * br2(t // 2, e, A // 106, A % 106) for e in range(2))

@table(11236)
def bsm(A: Nat) -> Nat:
    return 1 if goc(0, A // 106) == goc(0, A % 106) else 0

@table(11236, 4)
def brV(B: Nat, t: Nat) -> Real:
    return sum((br(t, A) * vV(A, B) if bsm(A) == 1 and vlab(A) == vlab(B) else real(0)) for A in range(11236))

@table(4, 4)
def bRR(t: Nat, u: Nat) -> Real:
    return sum(sg(e * t) * sum(sg(f * u) * bR3(u // 2, f, t // 2, e) for f in range(2)) for e in range(2))

@table(4, 4)
def bQ(t: Nat, u: Nat) -> Real:
    return sum(brV(B, t) * br(u, B) for B in range(11236)) - bRR(t, u)

@table(8, 604, 604)
def bS(m: Nat, i: Nat, j: Nat) -> Real:
    return kS(m, a1(m, i), z1(m, i), a1(m, j), z1(m, j)) if i < n1(m) and j < n1(m) else real(0)

@table(8, 108, 604)
def bet(m: Nat, k: Nat, i: Nat) -> Real:
    return cF(m, nP(m) + k, i) + 2 * sum(pS(k % 2, m, k // 2, a) * cF(m, a, i) for a in range(nP(m))) if k < 2 * nX(m) and i < n1(m) else real(0)

@table(108, 8)
def bN(k: Nat, m: Nat) -> Real:
    return sum(bet(m, k, i) * sum(bS(m, i, j) * bet(m, k, j) for j in range(n1(m))) for i in range(n1(m))) if k < 2 * nX(m) else real(0)

def bsg(t: Nat, c: Nat, e: Nat, j: Nat) -> Real:
    return sg(e * t) * bsj(t // 2, chm(c), j)

def bP(c: Nat, e: Nat, j: Nat, a: Nat) -> Real:
    return pS(e, chm(c), j, gok(0, a)) if goc(0, a) == c else real(0)

@table(4, 4)
def bC(t: Nat, u: Nat) -> Real:
    return sum(sum(sum(bN(2 * j + e, chm(c)) / (2 * wS(chm(c), j)) * bsg(t, c, e, j) * bsg(u, c, e, j) for j in range(nX(chm(c)))) for e in range(2)) for c in range(15))

def bF(t: Nat, A: Nat) -> Real:
    return sum(sum(sum(bsg(t, c, e, j) * (bP(c, e, j, A // 106) * bP(c, e, j, A % 106)) for j in range(nX(chm(c)))) for e in range(2)) for c in range(15))

def bB1(t: Nat, B: Nat) -> Real:
    return sum(bQ(t, u) * bch(u, B) for u in range(4)) - 2 * brV(B, t)

@table(11236, 4)
def bB2(B: Nat, t: Nat) -> Real:
    return bB1(t, B) + 2 * bF(t, B) - sum(bC(t, u) * bch(u, B) for u in range(4))

def bW(A: Nat, B: Nat) -> Real:
    return vV(A, B) + sum(bch(t, A) * bB2(B, t) for t in range(4)) - (real(44944) / 10000000000000 if A == B else real(0))

def bh(a: Nat, b: Nat) -> Real:
    return hP(chm(goc(0, a)), gok(0, a), gok(0, b)) if goc(0, a) == goc(0, b) else real(0)

@table(106, 106)
def bG(a: Nat, b: Nat) -> Real:
    m = chm(goc(0, a))
    return sum(sg(gok(0, a) * i) * eoC(0, m, gok(0, a), i // 2) * sum(kS(m, eoa(0, m, i // 2), sg(i) * eoz(0, m, i // 2), eoa(0, m, j // 2), sg(j) * eoz(0, m, j // 2)) * (sg(gok(0, b) * j) * eoC(0, m, gok(0, b), j // 2)) for j in range(2 * eoh(0, m))) for i in range(2 * eoh(0, m))) if goc(0, a) == goc(0, b) else real(0)

assert all(goc(0, a) < 15 and gok(0, a) < nP(chm(goc(0, a))) and bgi(goc(0, a), gok(0, a)) == a for a in range(106))
assert all(all(bgi(c, k) < 106 and goc(0, bgi(c, k)) == c and gok(0, bgi(c, k)) == k for k in range(nP(chm(c)))) for c in range(15))
assert all(hPp(m) <= h1(m) and all(tyS(m, j) < 2 and oS(tyS(m, j), m) + nSp(tyS(m, j), m) <= h1(m) and 0 < wS(m, j) and all(0 < bN(2 * j + e, m) for e in range(2)) for j in range(nX(m))) for m in range(8))
assert all(all(abs(bch(t, A)) <= 1 and (vlab(A) == t % 2 or abs(bB2(A, t)) <= real(1) / 10000000000000) for t in range(4)) for A in range(11236))

def mk1(p: Nat, q: Nat) -> Real:
    return bh(p // 2, q // 2) if p % 2 == q % 2 else real(0)

def mK(p: Nat, q: Nat, r: Nat, s: Nat) -> Real:
    return (vV(106 * (p // 2) + q // 2, 106 * (r // 2) + s // 2) / 2 if p % 2 == q % 2 else bW(106 * (p // 2) + q // 2, 106 * (r // 2) + s // 2) if p % 2 == 0 else real(0)) if p % 2 == r % 2 and q % 2 == s % 2 else real(0)

def mRs(p: Nat, q: Nat, r: Nat, s: Nat) -> Real:
    return mK(p, q, r, s) - zd2(p, q, r, s)

def mLow() -> Real:
    return enuc() - pons() - real(135) / 1000 + 10 * mu1() - zd0()

assert psd(212, lambda p, q: (real(1) if p == q else real(0)) - (bG(p // 2, q // 2) if p % 2 == q % 2 else real(0)))
assert 0 <= show(mLow()) + real(4976827800) / 100000000 and uEn() + real(4962092802) / 100000000 <= 0
assert psd(212, lambda p, q: mk1(p, q) - (zd1(p, q) if zlab(p // 2, q // 2) == 0 else real(0)))
assert all(psd(zbn(b), lambda i, j: mRs(zbp(b, i), zbq(b, i), zbp(b, j), zbq(b, j)) - mRs(zbq(b, i), zbp(b, i), zbp(b, j), zbq(b, j)) - mRs(zbp(b, i), zbq(b, i), zbq(b, j), zbp(b, j)) + mRs(zbq(b, i), zbp(b, i), zbq(b, j), zbp(b, j))) for b in range(24))
```

## Proof

Comments that start with `-->` or `/->` are Lean's own output: what is new in the first goal and its hypotheses before the next tactic, apart from very long entries. In them, … is a subterm that hasn't changed since that goal or hypothesis was last shown.

```lean
-- Left out here: 1386 repetitive declarations (Config, unit, unitOf, …, exists_spinOrbitals).
section
noncomputable section
namespace BH
open Real Finset QM Numerics ComplexConjugate

def W : Space →L[ℝ] ℂ := Complex.ofRealCLM.comp (EuclideanSpace.proj 0) + Complex.I • Complex.ofRealCLM.comp (EuclideanSpace.proj 1)
@[simp] theorem W_re (x : Space) : (W x).re = x 0 := by simp [W]
@[simp] theorem W_im (x : Space) : (W x).im = x 1 := by simp [W]
def ax (z : ℝ) : Space := !₂[0, 0, z]
@[simp] theorem ax0 (z : ℝ) : ax z 0 = 0 := rfl
@[simp] theorem ax1 (z : ℝ) : ax z 1 = 0 := rfl
@[simp] theorem ax2 (z : ℝ) : ax z 2 = z := rfl
@[simp] theorem W_ax (z : ℝ) : W (ax z) = 0 := by apply Complex.ext <;> simp
theorem nsq (x : Space) : ‖x‖ ^ 2 = x 0 ^ 2 + x 1 ^ 2 + x 2 ^ 2 := by
  simp [EuclideanSpace.norm_sq_eq, Fin.sum_univ_three]
def gs (a z : ℝ) (x : Space) : ℝ := exp (-a * ‖x - ax z‖ ^ 2)
def rho (x : Space) : ℝ := x 0 ^ 2 + x 1 ^ 2
def Yc (α : ℂ) (m : ℕ) (x : Space) : ℝ := (α * W x ^ m).re
theorem rho_eq (x : Space) : (rho x : ℂ) = W x * conj (W x) := by
  rw [Complex.mul_conj, Complex.normSq_apply]; /-> ⊢ ↑(rho x) = ↑((W x).re * (W x).re + (W x).im * (W x).im) -/ simp [rho, sq]
theorem sg_eq (e : ℕ) : sg e = (-1) ^ e := by
  unfold sg; split_ifs with h
  · rw [(Nat.even_iff.2 h).neg_one_pow]
  · rw [(Nat.odd_iff.2 (by omega)).neg_one_pow]

@[fun_prop] theorem tempered_Yc (α : ℂ) (m : ℕ) : Tempered (Yc α m) := by
  induction m generalizing α with
  --> ⊢ Tempered (Yc α 0)
  | zero => unfold Yc; simp only [pow_zero]; /-> ⊢ Tempered fun x => (α * 1).re -/ fun_prop
  | succ m ih =>
    --> ih : ∀ (α : ℂ), Tempered (Yc α m)  ⊢ Tempered (Yc α (m + 1))
    have : Yc α (m + 1) = fun x => x 0 * Yc α m x + x 1 * Yc (α * Complex.I) m x := by
      ext x; simp [Yc, pow_succ]; /-> x : Space  ⊢ α.re * ((W x ^ m).re * x.ofLp 0 - (W x ^ m).im * x.ofLp 1) - α.im * ((W x ^ m).re * x.ofLp 1 + (W x ^ m).im * x.ofLp 0) = x.ofLp 0 * (α.re * (W x ^ m).re - α.im * (W x ^ m).im) + x.ofLp 1 * (-(α.im * (W x ^ m).re) - α.re * (W x ^ m).im) -/ ring
    have h1 := ih α; have h2 := ih (α * Complex.I)
    --> h1 : Tempered (Yc α m);  h2 : Tempered (Yc (α * Complex.I) m)
    rw [this]; /-> ⊢ Tempered fun x => x.ofLp 0 * Yc α m x + x.ofLp 1 * Yc (α * Complex.I) m x -/ fun_prop
@[fun_prop] theorem smooth_Yc (α : ℂ) (m : ℕ) {n} : ContDiff ℝ n (Yc α m) :=
  Complex.reCLM.contDiff.comp (contDiff_const.mul (W.contDiff.pow m))
@[fun_prop] theorem diff_Yc (α : ℂ) (m : ℕ) : Differentiable ℝ (Yc α m) := (smooth_Yc α m (n := 1)).differentiable (by simp)
@[fun_prop] theorem tempered_rho : Tempered rho := by unfold rho; fun_prop
@[fun_prop] theorem trial_gs {a : ℝ} (z : ℝ) (ha : 0 < a) : Trial (gs a z) := by unfold gs; fun_prop (disch := positivity)
theorem slow_gauss {a : ℝ} (v : Space) (ha : 0 ≤ a) : Slow fun x : Space => exp (-a * ‖x - v‖ ^ 2) := by
  rcases ha.eq_or_lt with h | h
  --> h : 0 = a
  · subst h; simp only [neg_zero, zero_mul]; /-> ha : 0 ≤ 0  ⊢ Slow fun x => rexp 0 -/ fun_prop
  --> h : 0 < a
  · fun_prop (disch := positivity)

theorem integral_split (f : ℂ → ℂ) (g : ℝ → ℂ) : ∫ x : Space, g (x 2) * f (W x) = (∫ t, g t) * ∫ w, f w := by
  have h1 := (EuclideanSpace.volume_preserving_symm_measurableEquiv_toLp (Fin 3)).trans
    (volume_preserving_piFinSuccAbove (fun _ : Fin 3 => ℝ) 2)
  --> h1 : MeasurePreserving (⇑((MeasurableEquiv.toLp 2 (Fin 3 → ℝ)).symm.trans (MeasurableEquiv.piFinSuccAbove (fun x => ℝ) 2))) volume volume
  rw [← Complex.volume_preserving_equiv_pi.symm.integral_comp' f, ← integral_prod_mul]
  --> ⊢ … = ∫ (z : ℝ × (Fin 2 → ℝ)), g z.1 * f (Complex.measurableEquivPi.symm z.2) ∂volume.prod volume
  refine Eq.trans ?_ (h1.integral_comp' _)
  --> ⊢ … = ∫ (x : WithLp 2 (Fin 3 → ℝ)), g (((MeasurableEquiv.toLp 2 (Fin 3 → ℝ)).symm.trans (MeasurableEquiv.piFinSuccAbove (fun x => ℝ) 2)) x).1 * f (Complex.measurableEquivPi.symm (((MeasurableEquiv.toLp 2 (Fin 3 → ℝ)).symm.trans (MeasurableEquiv.piFinSuccAbove (fun x => ℝ) 2)) x).2) ∂volume
  congr 1; ext x; congr 2
  --> x : Space  ⊢ W x = Complex.measurableEquivPi.symm …
  apply Complex.ext <;> simp <;> rfl

theorem plane_moment (a b : ℕ) {c : ℝ} (hc : 0 < c) :
    ∫ w : ℂ, w ^ a * conj w ^ b * (exp (-c * ‖w‖ ^ 2) : ℝ) = if a = b then ((π / c * a.factorial / c ^ a : ℝ) : ℂ) else 0 := …  -- left out, as it's proved elsewhere

theorem nsq' (x : Space) : ‖x‖ ^ 2 = x 2 ^ 2 + ‖W x‖ ^ 2 := by
  rw [nsq, Complex.sq_norm, Complex.normSq_apply]; simp; /-> ⊢ x.ofLp 0 ^ 2 + x.ofLp 1 ^ 2 + x.ofLp 2 ^ 2 = x.ofLp 2 ^ 2 + (x.ofLp 0 * x.ofLp 0 + x.ofLp 1 * x.ofLp 1) -/ ring

theorem moment (a b : ℕ) {c : ℝ} (hc : 0 < c) :
    ∫ x : Space, W x ^ a * conj (W x) ^ b * (exp (-c * ‖x‖ ^ 2) : ℝ) = if a = b then (ov a c : ℂ) else 0 := by
  have := integral_split (fun w => w ^ a * conj w ^ b * (exp (-c * ‖w‖ ^ 2) : ℝ)) (fun t => (exp (-c * t ^ 2) : ℝ))
  --> this : ∫ (x : Space), ↑(rexp (-c * x.ofLp 2 ^ 2)) * (W x ^ a * (starRingEnd ℂ) (W x) ^ b * ↑(rexp (-c * ‖W x‖ ^ 2))) = (∫ (t : ℝ), ↑(rexp (-c * t ^ 2))) * ∫ (w : ℂ), w ^ a * (starRingEnd ℂ) w ^ b * ↑(rexp (-c * ‖w‖ ^ 2))
  rw [plane_moment a b hc, integral_complex_ofReal, integral_gaussian] at this
  --> this : … = ↑√(π / c) * if a = b then ↑(π / c * ↑a.factorial / c ^ a) else 0
  refine Eq.trans ?_ (this.trans ?_)
  --> ⊢ … = ∫ (x : Space), ↑(rexp (-c * x.ofLp 2 ^ 2)) * (W x ^ a * (starRingEnd ℂ) (W x) ^ b * ↑(rexp (-c * ‖W x‖ ^ 2)))
  · congr 1; ext x; rw [nsq', mul_add, exp_add]; push_cast; /-> x : Space  ⊢ W x ^ a * (starRingEnd ℂ) (W x) ^ b * (Complex.exp (-↑c * ↑(x.ofLp 2) ^ 2) * Complex.exp (-↑c * ↑‖W x‖ ^ 2)) = Complex.exp (-↑c * ↑(x.ofLp 2) ^ 2) * (W x ^ a * (starRingEnd ℂ) (W x) ^ b * Complex.exp (-↑c * ↑‖W x‖ ^ 2)) -/ ring
  --> ⊢ (↑√(π / c) * if a = b then ↑(π / c * ↑a.factorial / c ^ a) else 0) = if a = b then ↑(ov a c) else 0
  · split_ifs
    --> h✝ : a = b  ⊢ ↑√(π / c) * ↑(π / c * ↑a.factorial / c ^ a) = ↑(ov a c)
    · rw [← Complex.ofReal_mul, ov, pow_succ _ 2, sq_sqrt (by positivity)]; congr 1; /-> ⊢ √(π / c) * (π / c * ↑a.factorial / c ^ a) = π / c * √(π / c) * ↑a.factorial / c ^ a -/ ring
    --> h✝ : ¬a = b  ⊢ ↑√(π / c) * 0 = 0
    · simp

theorem moment_int (a b : ℕ) {c : ℝ} (hc : 0 < c) (v : Space) :
    Integrable fun x : Space => W x ^ a * conj (W x) ^ b * (exp (-c * ‖x - v‖ ^ 2) : ℝ) := by
  have : Integrable fun x : Space => ‖x‖ ^ a * ‖x‖ ^ b * exp (-c * ‖x - v‖ ^ 2) := by fun_prop (disch := positivity)
  refine this.mono' (Continuous.aestronglyMeasurable (by fun_prop)) (.of_forall fun x => ?_)
  --> x : Space  ⊢ ‖…‖ ≤ ‖x‖ ^ a * ‖x‖ ^ b * rexp (-c * ‖x - v‖ ^ 2)
  have h : ‖W x‖ ≤ ‖x‖ := (sq_le_sq₀ (norm_nonneg _) (norm_nonneg _)).1 (by rw [nsq' x]; /-> ⊢ ‖W x‖ ^ 2 ≤ x.ofLp 2 ^ 2 + ‖W x‖ ^ 2 -/ nlinarith [sq_nonneg (x 2)])
  simp only [norm_mul, norm_pow, Complex.norm_conj, Complex.norm_real, norm_of_nonneg (exp_pos _).le]
  --> ⊢ ‖W x‖ ^ a * ‖W x‖ ^ b * rexp (-c * ‖x - v‖ ^ 2) ≤ ‖x‖ ^ a * ‖x‖ ^ b * rexp (-c * ‖x - v‖ ^ 2)
  gcongr

theorem moment_shift (j M : ℕ) {c : ℝ} (hc : 0 < c) (v : Space) :
    ∫ x : Space, W x ^ (j + M) * conj (W x) ^ j * (exp (-c * ‖x - v‖ ^ 2) : ℝ) =
    ∑ i ∈ range (j + 1), (((j + M).choose i * j.choose i * ov i c * rho v ^ (j - i) : ℝ) : ℂ) * W v ^ M := by
  rw [← integral_add_right_eq_self _ v]
  --> ⊢ ∫ (x : Space), W (x + v) ^ (j + M) * (starRingEnd ℂ) (W (x + v)) ^ j * ↑(rexp (-c * ‖x + v - v‖ ^ 2)) ∂volume = …
  have e (x : Space) : W (x + v) ^ (j + M) * conj (W (x + v)) ^ j * (exp (-c * ‖x + v - v‖ ^ 2) : ℝ) =
      ∑ i ∈ range (j + 1), ∑ k ∈ range (j + M + 1), (W v ^ (j + M - k) * conj (W v) ^ (j - i) * (j + M).choose k * j.choose i) *
      (W x ^ k * conj (W x) ^ i * (exp (-c * ‖x‖ ^ 2) : ℝ)) := by
    simp only [map_add, add_pow, add_sub_cancel_right, mul_sum, sum_mul]
    --> ⊢ ∑ x_1 ∈ range (j + 1), ∑ i ∈ range (j + M + 1), W x ^ i * W v ^ (j + M - i) * ↑((j + M).choose i) * ((starRingEnd ℂ) (W x) ^ x_1 * (starRingEnd ℂ) (W v) ^ (j - x_1) * ↑(j.choose x_1)) * ↑(rexp (-c * ‖x‖ ^ 2)) = …
    exact sum_congr rfl fun _ _ => sum_congr rfl fun _ _ => by ring
  have I (k i : ℕ) := moment_int k i hc 0
  --> I : ∀ (k i : ℕ), Integrable (fun x => W x ^ k * (starRingEnd ℂ) (W x) ^ i * ↑(rexp (-c * ‖x - 0‖ ^ 2))) volume
  simp only [sub_zero] at I
  --> I : ∀ (k i : ℕ), Integrable (fun x => W x ^ k * (starRingEnd ℂ) (W x) ^ i * ↑(rexp (-c * ‖x‖ ^ 2))) volume
  simp only [e]
  --> ⊢ ∫ (x : Space), ∑ i ∈ range (j + 1), ∑ k ∈ range (j + M + 1), W v ^ (j + M - k) * (starRingEnd ℂ) (W v) ^ (j - i) * ↑((j + M).choose k) * ↑(j.choose i) * (W x ^ k * (starRingEnd ℂ) (W x) ^ i * ↑(rexp (-c * ‖x‖ ^ 2))) ∂volume = …
  rw [integral_finsetSum _ fun i _ => integrable_finsetSum _ fun k _ => (I k i).const_mul _]
  --> ⊢ ∑ i ∈ range (j + 1), ∫ (a : Space), ∑ i_1 ∈ range (j + M + 1), W v ^ (j + M - i_1) * (starRingEnd ℂ) (W v) ^ (j - i) * ↑((j + M).choose i_1) * ↑(j.choose i) * (W a ^ i_1 * (starRingEnd ℂ) (W a) ^ i * ↑(rexp (-c * ‖a‖ ^ 2))) = …
  refine sum_congr rfl fun i hi => ?_
  --> i : ℕ;  hi : i ∈ range (j + 1)
  --> ⊢ ∫ (a : Space), ∑ i_1 ∈ range (j + M + 1), W v ^ (j + M - i_1) * (starRingEnd ℂ) (W v) ^ (j - i) * ↑((j + M).choose i_1) * ↑(j.choose i) * (W a ^ i_1 * (starRingEnd ℂ) (W a) ^ i * ↑(rexp (-c * ‖a‖ ^ 2))) = ↑(↑((j + M).choose i) * ↑(j.choose i) * ov i c * rho v ^ (j - i)) * W v ^ M
  have hi := mem_range.1 hi
  --> hi : i < j + 1
  rw [integral_finsetSum _ fun k _ => (I k i).const_mul _]
  --> ⊢ ∑ i_1 ∈ range (j + M + 1), ∫ (a : Space), … = …
  simp only [integral_const_mul, moment _ _ hc, mul_ite, mul_zero, sum_ite_eq', mem_range]
  --> ⊢ (if i < j + M + 1 then W v ^ (j + M - i) * (starRingEnd ℂ) (W v) ^ (j - i) * ↑((j + M).choose i) * ↑(j.choose i) * ↑(ov i c) else 0) = …
  rw [if_pos (by omega), show j + M - i = j - i + M by omega]; push_cast; rw [rho_eq]; /-> ⊢ W v ^ (j - i + M) * (starRingEnd ℂ) (W v) ^ (j - i) * ↑((j + M).choose i) * ↑(j.choose i) * ↑(ov i c) = ↑((j + M).choose i) * ↑(j.choose i) * ↑(ov i c) * (W v * (starRingEnd ℂ) (W v)) ^ (j - i) * W v ^ M -/ ring

theorem mean_value (α : ℂ) (j M : ℕ) {c : ℝ} (hc : 0 < c) (v : Space) :
    ∫ x, rho x ^ j * Yc α M x * exp (-c * ‖x - v‖ ^ 2) =
    ∑ i ∈ range (j + 1), (j + M).choose i * j.choose i * ov i c * rho v ^ (j - i) * Yc α M v := by
  have h := integral_re ((moment_int (j + M) j hc v).const_mul α)
  --> h : ∫ (x : Space), RCLike.re (α * (W x ^ (j + M) * (starRingEnd ℂ) (W x) ^ j * ↑(rexp (-c * ‖x - v‖ ^ 2)))) = RCLike.re (∫ (x : Space), α * (W x ^ (j + M) * (starRingEnd ℂ) (W x) ^ j * ↑(rexp (-c * ‖x - v‖ ^ 2))))
  rw [integral_const_mul, moment_shift j M hc] at h
  --> h : … = RCLike.re (α * ∑ i ∈ range (j + 1), ↑(↑((j + M).choose i) * ↑(j.choose i) * ov i c * rho v ^ (j - i)) * W v ^ M)
  refine Eq.trans ?_ (h.trans ?_)
  --> ⊢ … = ∫ (x : Space), RCLike.re (α * (W x ^ (j + M) * (starRingEnd ℂ) (W x) ^ j * ↑(rexp (-c * ‖x - v‖ ^ 2))))
  · congr 1; ext x
    --> x : Space
    --> ⊢ rho x ^ j * Yc α M x * rexp (-c * ‖x - v‖ ^ 2) = RCLike.re (α * (W x ^ (j + M) * (starRingEnd ℂ) (W x) ^ j * ↑(rexp (-c * ‖x - v‖ ^ 2))))
    rw [mul_right_comm, Yc, ← Complex.re_ofReal_mul, RCLike.re_to_complex]; congr 1; push_cast; rw [rho_eq]; /-> ⊢ (W x * (starRingEnd ℂ) (W x)) ^ j * Complex.exp (-↑c * ↑‖x - v‖ ^ 2) * (α * W x ^ M) = α * (… * Complex.exp (-↑c * ↑‖x - v‖ ^ 2)) -/ ring
  --> ⊢ RCLike.re (α * ∑ i ∈ range (j + 1), ↑(… * rho v ^ (j - i)) * W v ^ M) = ∑ i ∈ range (j + 1), ↑((j + M).choose i) * ↑(j.choose i) * ov i c * rho v ^ (j - i) * Yc α M v
  · rw [RCLike.re_to_complex, mul_sum, Complex.re_sum]
    --> ⊢ ∑ i ∈ range (j + 1), (α * (… * W v ^ M)).re = …
    exact sum_congr rfl fun i _ => by rw [mul_left_comm, Complex.re_ofReal_mul, Yc]

theorem axis_value (α : ℂ) (j M : ℕ) {c : ℝ} (hc : 0 < c) (z : ℝ) :
    ∫ x, rho x ^ j * Yc α M x * gs c z x = if M = 0 then α.re * ov j c else 0 := by
  unfold gs
  --> ⊢ ∫ (x : Space), rho x ^ j * Yc α M x * rexp (-c * ‖x - ax z‖ ^ 2) = if M = 0 then α.re * ov j c else 0
  rw [mean_value α j M hc, sum_range_succ, sum_eq_zero fun i hi => by
    --> i : ℕ;  hi : i ∈ range j
    --> ⊢ ↑((j + M).choose i) * ↑(j.choose i) * ov i c * rho (ax z) ^ (j - i) * Yc α M (ax z) = 0
    have : j - i ≠ 0 := by have := mem_range.1 hi; /-> this : i < j -/ omega
    simp [rho, this]]
  --> ⊢ 0 + ↑((j + M).choose j) * ↑(j.choose j) * ov j c * rho (ax z) ^ (j - j) * Yc α M (ax z) = if M = 0 then α.re * ov j c else 0
  split_ifs with h <;> simp [Yc, h, mul_comm]

def pM (t m n : ℕ) : ℕ := if t = 0 then m + n else (m - n) + (n - m)
def pA (t m n : ℕ) (α β : ℂ) : ℂ := (if t = 0 then α * β else if n ≤ m then α * conj β else conj α * β) / 2
theorem Yc_mul_aux (α β : ℂ) (n k : ℕ) (x : Space) :
    Yc α (n + k) x * Yc β n x = Yc (α * β / 2) (n + k + n) x + rho x ^ n * Yc (α * conj β / 2) k x := by
  have h (A B : ℂ) : A.re * B.re = (A * B / 2).re + (A * conj B / 2).re := by simp; /-> ⊢ A.re * B.re = (A.re * B.re - A.im * B.im) / 2 + (A.re * B.re + A.im * B.im) / 2 -/ ring
  unfold Yc; rw [h, ← Complex.re_ofReal_mul]; congr 2
  --> ⊢ α * W x ^ (n + k) * (β * W x ^ n) / 2 = α * β / 2 * W x ^ (n + k + n)
  · ring
  --> ⊢ α * W x ^ (n + k) * (starRingEnd ℂ) (β * W x ^ n) / 2 = ↑(rho x ^ n) * (α * (starRingEnd ℂ) β / 2 * W x ^ k)
  · push_cast; rw [rho_eq, map_mul, map_pow]; /-> ⊢ α * W x ^ (n + k) * ((starRingEnd ℂ) β * (starRingEnd ℂ) (W x) ^ n) / 2 = (W x * (starRingEnd ℂ) (W x)) ^ n * … -/ ring
theorem Yc_mul (α β : ℂ) (m n : ℕ) (x : Space) :
    Yc α m x * Yc β n x = ∑ t ∈ range 2, rho x ^ ((m + n - pM t m n) / 2) * Yc (pA t m n α β) (pM t m n) x := by
  simp only [sum_range_succ, sum_range_zero, pM, pA, if_true, one_ne_zero, if_false, zero_add, Nat.sub_self, Nat.zero_div, pow_zero, one_mul]
  --> ⊢ Yc α m x * Yc β n x = Yc (α * β / 2) (m + n) x + rho x ^ ((m + n - (m - n + (n - m))) / 2) * Yc ((if n ≤ m then α * (starRingEnd ℂ) β else (starRingEnd ℂ) α * β) / 2) (m - n + (n - m)) x
  split_ifs with h
  --> h : n ≤ m
  --> ⊢ Yc α m x * Yc β n x = Yc (α * β / 2) (m + n) x + … * Yc (α * (starRingEnd ℂ) β / 2) (m - n + (n - m)) x
  · obtain ⟨k, rfl⟩ := Nat.exists_eq_add_of_le h
    --> k : ℕ;  h : n ≤ n + k
    --> ⊢ Yc α (n + k) x * Yc β n x = Yc (α * β / 2) (n + k + n) x + rho x ^ ((n + k + n - (n + k - n + (n - (n + k)))) / 2) * Yc (α * (starRingEnd ℂ) β / 2) (n + k - n + (n - (n + k))) x
    rw [Yc_mul_aux]; /-> ⊢ Yc (α * β / 2) (n + k + n) x + rho x ^ n * Yc (α * (starRingEnd ℂ) β / 2) k x = … -/ congr 3 <;> omega
  --> h : ¬n ≤ m
  --> ⊢ Yc α m x * Yc β n x = Yc (α * β / 2) (m + n) x + … * Yc ((starRingEnd ℂ) α * β / 2) (m - n + (n - m)) x
  · obtain ⟨k, rfl⟩ := Nat.exists_eq_add_of_le (not_le.1 h).le
    --> k : ℕ;  h : ¬m + k ≤ m
    --> ⊢ Yc α m x * Yc β (m + k) x = Yc (α * β / 2) (m + (m + k)) x + rho x ^ ((m + (m + k) - (m - (m + k) + (m + k - m))) / 2) * Yc ((starRingEnd ℂ) α * β / 2) (m - (m + k) + (m + k - m)) x
    rw [mul_comm, Yc_mul_aux, mul_comm β, mul_comm β, add_comm _ m]; /-> ⊢ Yc (α * β / 2) (m + (m + k)) x + rho x ^ m * Yc ((starRingEnd ℂ) α * β / 2) k x = … -/ congr 3 <;> omega

def nu (M : ℕ) (α β : ℂ) : ℝ := if M = 0 then α.re * β.re else (α.re * β.re + α.im * β.im) / 2
theorem Yc_overlap (α β : ℂ) (j m n : ℕ) {c : ℝ} (hc : 0 < c) (z : ℝ) :
    ∫ x, rho x ^ j * (Yc α m x * Yc β n x) * gs c z x = if m = n then nu m α β * ov (j + m) c else 0 := by
  simp only [Yc_mul, mul_sum, sum_mul]
  --> ⊢ ∫ (x : Space), ∑ i ∈ range 2, rho x ^ j * (rho x ^ ((m + n - pM i m n) / 2) * Yc (pA i m n α β) (pM i m n) x) * gs c z x = …
  simp only [← mul_assoc, ← pow_add]
  --> ⊢ ∫ (x : Space), ∑ x_1 ∈ range 2, rho x ^ (j + (m + n - pM x_1 m n) / 2) * Yc (pA x_1 m n α β) (pM x_1 m n) x * gs c z x = …
  rw [integral_finsetSum _ fun _ _ => by fun_prop (disch := positivity)]
  --> ⊢ ∑ i ∈ range 2, ∫ (a : Space), rho a ^ (j + (m + n - pM i m n) / 2) * Yc (pA i m n α β) (pM i m n) a * gs c z a = …
  simp only [axis_value _ _ _ hc, sum_range_succ, sum_range_zero, pM, pA, if_true, one_ne_zero, if_false]
  --> ⊢ ((0 + if m + n = 0 then (α * β / 2).re * ov (j + (m + n - (m + n)) / 2) c else 0) + if m - n + (n - m) = 0 then ((if n ≤ m then α * (starRingEnd ℂ) β else (starRingEnd ℂ) α * β) / 2).re * ov (j + (m + n - (m - n + (n - m))) / 2) c else 0) = …
  by_cases h : m = n
  --> h : m = n
  · subst h
    --> ⊢ ((0 + if m + m = 0 then (α * β / 2).re * ov (j + (m + m - (m + m)) / 2) c else 0) + if m - m + (m - m) = 0 then ((if m ≤ m then α * (starRingEnd ℂ) β else (starRingEnd ℂ) α * β) / 2).re * ov (j + (m + m - (m - m + (m - m))) / 2) c else 0) = if m = m then nu m α β * ov (j + m) c else 0
    have : (m + m) / 2 = m := by omega
    by_cases h : m = 0 <;> simp [nu, h, this]; /-> h : m = 0  ⊢ (α.re * β.re - α.im * β.im) / 2 * ov j c + (α.re * β.re + α.im * β.im) / 2 * ov j c = α.re * β.re * ov j c -/ ring
  --> h : ¬m = n
  · rw [if_neg (by omega), if_neg (by omega), if_neg h]; /-> ⊢ 0 + 0 + 0 = 0 -/ simp

theorem gs_mul {a b : ℝ} (h : 0 < a + b) (z y : ℝ) (x : Space) :
    gs a z x * gs b y x = gk a z b y * gs (a + b) (gc a z b y) x := by
  simp only [gs, gk, Numerics.gc, ← exp_add, nsq]; congr 1; simp; field_simp; ring

def den (α : ℂ) (j M : ℕ) (p P : ℝ) (x : Space) : ℝ := rho x ^ j * Yc α M x * gs p P x
@[fun_prop] theorem trial_den (α : ℂ) (j M : ℕ) {p : ℝ} (P : ℝ) (hp : 0 < p) : Trial (den α j M p P) := by
  unfold den; /-> ⊢ Trial fun x => rho x ^ j * Yc α M x * gs p P x -/ fun_prop (disch := positivity)

theorem den_overlap (α β : ℂ) (j k m n : ℕ) {p q : ℝ} (h : 0 < p + q) (P Q : ℝ) :
    ∫ x, den α j m p P x * den β k n q Q x = gk p P q Q * if m = n then nu m α β * ov (j + k + m) (p + q) else 0 := by
  rw [← Yc_overlap α β _ m n h (gc p P q Q), ← integral_const_mul]
  --> ⊢ … = ∫ (a : Space), gk p P q Q * (rho a ^ (j + k) * (Yc α m a * Yc β n a) * gs (p + q) (gc p P q Q) a)
  congr 1; ext x; unfold den
  --> x : Space
  --> ⊢ rho x ^ j * Yc α m x * gs p P x * (rho x ^ k * Yc β n x * gs q Q x) = gk p P q Q * (rho x ^ (j + k) * (Yc α m x * Yc β n x) * gs (p + q) (gc p P q Q) x)
  linear_combination (rho x ^ (j + k) * (Yc α m x * Yc β n x)) * gs_mul h P Q x

theorem den_conv (α : ℂ) (j M : ℕ) {q g : ℝ} (h : 0 < q + g) (Q : ℝ) (x : Space) :
    ∫ y, den α j M q Q y * exp (-g * ‖x - y‖ ^ 2) = ∑ i ∈ range (j + 1),
    (j + M).choose i * j.choose i * ov i (q + g) * (g / (q + g)) ^ (2 * (j - i) + M) * den α (j - i) M (q * (g / (q + g))) Q x := by
  have e (y : Space) : gs q Q y * exp (-g * ‖x - y‖ ^ 2) =
      exp (-(q + g) * ‖y - ((g / (q + g)) • x + ax (q * Q / (q + g)))‖ ^ 2) * gs (q * (g / (q + g))) Q x := by
    simp only [gs, ← exp_add, nsq]; congr 1; simp; field_simp; /-> ⊢ (-(q * (y.ofLp 0 ^ 2 + y.ofLp 1 ^ 2 + (y.ofLp 2 - Q) ^ 2)) + -(g * ((x.ofLp 0 - y.ofLp 0) ^ 2 + (x.ofLp 1 - y.ofLp 1) ^ 2 + (x.ofLp 2 - y.ofLp 2) ^ 2))) * (q + g) ^ 2 = (-g + -q) * ((y.ofLp 0 * (q + g) - g * x.ofLp 0) ^ 2 + (y.ofLp 1 * (q + g) - g * x.ofLp 1) ^ 2 + (y.ofLp 2 * (q + g) - (g * x.ofLp 2 + q * Q)) ^ 2) + -(q * g * (q + g) * (x.ofLp 0 ^ 2 + x.ofLp 1 ^ 2 + (x.ofLp 2 - Q) ^ 2)) -/ ring
  simp only [den, mul_assoc _ (gs _ _ _), e]
  --> ⊢ ∫ (y : Space), rho y ^ j * Yc α M y * (rexp (-(q + g) * ‖y - ((g / (q + g)) • x + ax (q * Q / (q + g)))‖ ^ 2) * gs (q * (g / (q + g))) Q x) = ∑ i ∈ range (j + 1), … * (rho x ^ (j - i) * Yc α M x * gs (q * (g / (q + g))) Q x)
  simp only [← mul_assoc]
  --> ⊢ ∫ (y : Space), rho y ^ j * Yc α M y * … * gs (q * (g / (q + g))) Q x = ∑ x_1 ∈ range (j + 1), ↑((j + M).choose x_1) * ↑(j.choose x_1) * ov x_1 (q + g) * (g / (q + g)) ^ (2 * (j - x_1) + M) * rho x ^ (j - x_1) * Yc α M x * gs (q * (g / (q + g))) Q x
  rw [integral_mul_const, mean_value α j M h, sum_mul]
  --> ⊢ ∑ i ∈ range (j + 1), ↑((j + M).choose i) * ↑(j.choose i) * ov i (q + g) * rho … ^ (j - i) * Yc α M ((g / (q + g)) • x + ax (q * Q / (q + g))) * gs (q * (g / (q + g))) Q x = …
  refine sum_congr rfl fun i _ => ?_
  --> i : ℕ;  x✝ : i ∈ range (j + 1)
  --> ⊢ … = ↑((j + M).choose i) * ↑(j.choose i) * ov i (q + g) * (g / (q + g)) ^ (2 * (j - i) + M) * rho x ^ (j - i) * Yc α M x * gs (q * (g / (q + g))) Q x
  generalize g / (q + g) = s
  --> s : ℝ
  --> ⊢ … * rho (s • x + ax (q * Q / (q + g))) ^ (j - i) * Yc α M (s • x + ax (q * Q / (q + g))) * gs (q * s) Q x = … * s ^ (2 * (j - i) + M) * rho x ^ (j - i) * Yc α M x * gs (q * s) Q x
  have h1 (z : ℝ) : rho (s • x + ax z) = s ^ 2 * rho x := by simp [rho]; /-> ⊢ (s * x.ofLp 0) ^ 2 + (s * x.ofLp 1) ^ 2 = s ^ 2 * (x.ofLp 0 ^ 2 + x.ofLp 1 ^ 2) -/ ring
  have h2 (z : ℝ) : Yc α M (s • x + ax z) = s ^ M * Yc α M x := by
    unfold Yc; rw [← Complex.re_ofReal_mul]; congr 1; simp; /-> ⊢ α * (↑s * W x) ^ M = ↑s ^ M * (α * W x ^ M) -/ ring
  rw [h1, h2]; /-> ⊢ … * (s ^ 2 * rho x) ^ (j - i) * (s ^ M * Yc α M x) * gs (q * s) Q x = … -/ ring

def inter (K f g : Space → ℝ) : ℝ := ∫ x, ∫ y, f x * g y * K (x - y)

theorem den_inter (α β : ℂ) (j k m n : ℕ) {p q g : ℝ} (hp : 0 < p) (hq : 0 < q) (hg : 0 ≤ g) (P Q : ℝ) :
    inter (fun x => exp (-g * ‖x‖ ^ 2)) (den α j m p P) (den β k n q Q) =
    if m = n then nu m α β * (epre j k m p q g * exp (ebeta p q g * (P - Q) ^ 2)) else 0 := by
  unfold inter
  --> ⊢ ∫ (x : Space) (y : Space), den α j m p P x * den β k n q Q y * (fun x => rexp (-g * ‖x‖ ^ 2)) (x - y) = …
  simp only [mul_assoc (den _ _ _ _ _ _), integral_const_mul, den_conv β k n (by positivity : 0 < q + g)]
  --> ⊢ ∫ (x : Space), den α j m p P x * ∑ i ∈ range (k + 1), ↑((k + n).choose i) * ↑(k.choose i) * ov i (q + g) * (g / (q + g)) ^ (2 * (k - i) + n) * den β (k - i) n (q * (g / (q + g))) Q x = …
  simp only [mul_sum, mul_left_comm (den α _ _ _ _ _)]
  --> ⊢ ∫ (x : Space), ∑ x_1 ∈ range (k + 1), ↑((k + n).choose x_1) * ↑(k.choose x_1) * ov x_1 (q + g) * (g / (q + g)) ^ (2 * (k - x_1) + n) * (den α j m p P x * den β (k - x_1) n (q * (g / (q + g))) Q x) = …
  have : Slow (gs (q * (g / (q + g))) Q) := slow_gauss _ (by positivity)
  rw [integral_finsetSum _ fun _ _ => Integrable.const_mul (by
    --> x✝ : x✝¹ ∈ range (k + 1)
    --> ⊢ Integrable (fun x => den α j m p P x * den β (k - x✝¹) n (q * (g / (q + g))) Q x) volume
    have h := trial_den α j m P hp
    --> h : Trial (den α j m p P)
    generalize den α j m p P = f at h
    --> f : Space → ℝ;  h : Trial f
    --> ⊢ Integrable (fun x => f x * den β (k - x✝¹) n (q * (g / (q + g))) Q x) volume
    unfold den; generalize gs (q * (g / (q + g))) Q = G at this; fun_prop) _]
  --> ⊢ ∑ i ∈ range (k + 1), ∫ (a : Space), ↑((k + n).choose i) * ↑(k.choose i) * ov i (q + g) * (g / (q + g)) ^ (2 * (k - i) + n) * (den α j m p P a * den β (k - i) n (q * (g / (q + g))) Q a) = …
  simp only [integral_const_mul, den_overlap α β _ _ _ _ (by positivity : 0 < p + q * (g / (q + g)))]
  --> ⊢ ∑ x ∈ range (k + 1), ↑((k + n).choose x) * ↑(k.choose x) * ov x (q + g) * (g / (q + g)) ^ (2 * (k - x) + n) * (gk p P (q * (g / (q + g))) Q * if m = n then nu m α β * ov (j + (k - x) + m) (p + q * (g / (q + g))) else 0) = …
  have e : gk p P (q * (g / (q + g))) Q = exp (ebeta p q g * (P - Q) ^ 2) := by
    unfold gk ebeta; congr 3; field_simp; /-> ⊢ g * (p * q + g * (p + q)) = g * (p * (q + g) + q * g) -/ ring
  split_ifs with h
  --> h : m = n  ⊢ ∑ x ∈ range (k + 1), … * (gk p P (q * (g / (q + g))) Q * (nu m α β * …)) = …
  · subst h; rw [e, epre, sum_mul, mul_sum]; /-> ⊢ ∑ x ∈ range (k + 1), ↑((k + m).choose x) * ↑(k.choose x) * ov x (q + g) * (g / (q + g)) ^ (2 * (k - x) + m) * (rexp (ebeta p q g * (P - Q) ^ 2) * …) = ∑ i ∈ range (k + 1), nu m α β * (↑((k + m).choose i) * ↑(k.choose i) * ov i (q + g) * (g / (q + g)) ^ (2 * (k - i) + m) * ov (j + (k - i) + m) (p + q * (g / (q + g))) * rexp (ebeta p q g * (P - Q) ^ 2)) -/ exact sum_congr rfl fun _ _ => by ring
  --> h : ¬m = n  ⊢ ∑ x ∈ range (k + 1), … * (gk p P (q * (g / (q + g))) Q * 0) = 0
  · simp

def chA (c : ℕ) : ℂ := ⟨chre c, chim c⟩
def Y (c : ℕ) : Space → ℝ := Yc (chA c) (chm c)
@[fun_prop] theorem tempered_Y (c : ℕ) : Tempered (Y c) := tempered_Yc _ _
def prim (c : ℕ) (a z : ℝ) (x : Space) : ℝ := Y c x * gs a z x
@[fun_prop] theorem trial_prim (c : ℕ) {a : ℝ} (z : ℝ) (ha : 0 < a) : Trial (prim c a z) := by
  unfold prim; /-> ⊢ Trial fun x => Y c x * gs a z x -/ fun_prop (disch := positivity)
theorem prim_eq (c : ℕ) (a z : ℝ) : prim c a z = den (chA c) 0 (chm c) a z := by ext x; /-> x : Space  ⊢ prim c a z x = den (chA c) 0 (chm c) a z x -/ simp [prim, den, Y]
theorem nu_ch (c d : ℕ) (v : ℝ) : (if chm c = chm d then nu (chm c) (chA c) (chA d) * v else 0) = if c = d then v else 0 := by
  have h (c : ℕ) : (c = 0 ∧ chA c = ⟨1, 0⟩) ∨ (c % 2 = 1 ∧ chA c = ⟨√2, 0⟩) ∨ ((c ≠ 0 ∧ c % 2 ≠ 1) ∧ chA c = ⟨0, -√2⟩) := by
    unfold chA chre chim; split_ifs <;> simp [*]
  have hc : chm c = (c + 1) / 2 := rfl
  have hd : chm d = (d + 1) / 2 := rfl
  rcases h c with ⟨a, b⟩ | ⟨a, b⟩ | ⟨a, b⟩ <;> rcases h d with ⟨a', b'⟩ | ⟨a', b'⟩ | ⟨a', b'⟩ <;>
    rw [b, b', nu] <;> split_ifs <;> first | rfl | omega | simp
end BH
end
end

-- Module Ax
section
noncomputable section
namespace BH
open Real Finset QM Numerics Filter Topology

scoped notation "Fn" => (Space → ℝ)
def wf (V f g : Fn) : ℝ := ∫ x, V x * (f x * g x)
def ip (f g : Fn) : ℝ := ∫ x, f x * g x
def tf (f g : Fn) : ℝ := form₁ (fun _ => 0) f g
def cf (f g : Fn) : ℝ := inter (fun x => 1 / ‖x‖) f g
def ir (X : ℝ) (x : Space) : ℝ := 1 / ‖x - ax X‖
def rr (X : ℝ) (x : Space) : ℝ := ‖x - ax X‖
@[fun_prop] theorem weight_ir (X : ℝ) : Weight (ir X) := by unfold ir; /-> ⊢ Weight fun x => 1 / ‖x - ax X‖ -/ fun_prop
@[fun_prop] theorem weight_rr (X : ℝ) : Weight (rr X) := by unfold rr; fun_prop
theorem weight_gs {g : ℝ} (hg : 0 ≤ g) (X : ℝ) : Weight (gs g X) := by
  have : Slow (gs g X) := slow_gauss _ hg
  generalize gs g X = f at this; /-> f : Space → ℝ;  this : Slow f  ⊢ Weight f -/ fun_prop

theorem sub_trial : IsSubspace (Trial : Fn → Prop) :=
  ⟨by show Trial fun _ : Space => (0 : ℝ); simpa using (by fun_prop (disch := positivity) : Trial fun x => 0 * gs 1 0 x),
   fun t f g hf hg => by show Trial fun x => t * f x + g x; fun_prop⟩
theorem form_wf {V : Fn} (hV : Weight V) : IsForm Trial (wf V) :=
  ⟨sub_trial, fun f g _ _ => by simp only [wf, mul_comm], fun f hf t g h hg hh => by
    simp only [wf, ← integral_const_mul]
    rw [← integral_add (by fun_prop) (by fun_prop)]; congr 1; ext x; simp; ring⟩
theorem ip_eq : ip = wf fun _ => 1 := by ext f g; simp [ip, wf]
theorem form_ip : IsForm Trial ip := ip_eq ▸ form_wf (by fun_prop)
theorem form_tf : IsForm Trial tf :=
  ⟨sub_trial, fun f g _ _ => form₁_comm .., fun f hf t g h hg hh => by
    show form₁ _ f (fun x => t * g x + h x) = _
    unfold tf
    rw [form₁_comm, form₁_add, form₁_const_mul, form₁_comm (φ := g), form₁_comm (φ := h)] <;> fun_prop⟩
theorem inter_prod {K f g : Fn} (hK : Weight K) (hf : Rapid f) (hg : Rapid g) :
    Integrable (fun p : Space × Space => f p.1 * g p.2 * K (p.1 - p.2)) := by
  fun_prop
theorem inter_comm {K f g : Fn} (hK : Weight K) (e : ∀ x y, K (x - y) = K (y - x)) (hf : Rapid f) (hg : Rapid g) :
    inter K f g = inter K g f := by
  unfold inter; rw [integral_integral_swap (inter_prod hK hf hg)]
  congr 1; ext x; congr 1; ext y; rw [e]; ring
theorem form_cf : IsForm Trial cf :=
  ⟨sub_trial, fun f g hf hg => inter_comm (by simpa using (by fun_prop : Weight fun x : Space => 1 / ‖x - 0‖)) (fun x y => by rw [norm_sub_rev]) hf.rapid hg.rapid,
   fun f hf t g h hg hh => by
    --> ⊢ cf f (t • g + h) = t * cf f g + cf f h
    have := interaction_sum_sum (K := fun x => 1 / ‖x‖) (ρ := ![f]) (σ := ![g, h]) (by simpa using (by fun_prop : Weight fun x : Space => 1 / ‖x - 0‖)) univ univ ![1] ![t, 1]
      (by simpa using hf.rapid) (by simpa using ⟨hg.rapid, hh.rapid⟩)
    --> this : ∫ (x : Space) (y : Space), ((∑ i, ![1] i * ![f] i x) * ∑ j, ![t, 1] j * ![g, h] j y) * (1 / ‖x - y‖) = ∑ i, ![1] i * ∑ j, ![t, 1] j * ∫ (x : Space) (y : Space), ![f] i x * ![g, h] j y * (1 / ‖x - y‖)
    simpa [cf, inter] using this⟩

structure Axial (B : Fn → Fn → ℝ) (k : ℕ → ℝ → ℝ → ℝ → ℝ → ℝ) : Prop where
  form : IsForm Trial B
  val : ∀ c d a z b y, 0 < a → 0 < b → B (prim c a z) (prim d b y) = if c = d then k (chm c) a z b y else 0

def YY (c d : ℕ) (p P : ℝ) (x : Space) : ℝ := Y c x * Y d x * gs p P x
@[fun_prop] theorem trial_YY (c d : ℕ) {p : ℝ} (P : ℝ) (hp : 0 < p) : Trial (YY c d p P) := by
  unfold YY; /-> ⊢ Trial fun x => Y c x * Y d x * gs p P x -/ fun_prop (disch := positivity)
theorem int_YY (c d : ℕ) {p : ℝ} (P : ℝ) (hp : 0 < p) : ∫ x, YY c d p P x = if c = d then ov (chm c) p else 0 := by
  rw [← nu_ch]; /-> ⊢ ∫ (x : Space), YY c d p P x = if chm c = chm d then nu (chm c) (chA c) (chA d) * ov (chm c) p else 0 -/ simpa [YY, Y] using Yc_overlap (chA c) (chA d) 0 (chm c) (chm d) hp P
theorem prim_mul (c d : ℕ) {a b : ℝ} (h : 0 < a + b) (z y : ℝ) (x : Space) :
    prim c a z x * prim d b y x = gk a z b y * YY c d (a + b) (Numerics.gc a z b y) x := by
  unfold prim YY; /-> ⊢ Y c x * gs a z x * (Y d x * gs b y x) = gk a z b y * (Y c x * Y d x * gs (a + b) (gc a z b y) x) -/ linear_combination Y c x * Y d x * gs_mul h z y x
theorem gs_YY (c d : ℕ) {a b : ℝ} (h : 0 < a + b) (z y : ℝ) (x : Space) :
    gs b y x * YY c d a z x = gk a z b y * YY c d (a + b) (Numerics.gc a z b y) x := by
  unfold YY; /-> ⊢ gs b y x * (Y c x * Y d x * gs a z x) = gk a z b y * (Y c x * Y d x * gs (a + b) (gc a z b y) x) -/ linear_combination Y c x * Y d x * gs_mul h z y x
theorem wf_prim (V : Fn) (c d : ℕ) {a b : ℝ} (h : 0 < a + b) (z y : ℝ) :
    wf V (prim c a z) (prim d b y) = gk a z b y * ∫ x, V x * YY c d (a + b) (Numerics.gc a z b y) x := by
  simp only [wf, prim_mul c d h, mul_left_comm (V _), integral_const_mul]
theorem axial_S : Axial ip kS := ⟨form_ip, fun c d a z b y ha hb => by
  --> ⊢ ip (prim c a z) (prim d b y) = if c = d then kS (chm c) a z b y else 0
  simp [ip_eq, wf_prim _ c d (add_pos ha hb), int_YY c d _ (add_pos ha hb), kS]⟩
theorem axial_G {g : ℝ} (hg : 0 ≤ g) (X : ℝ) : Axial (wf (gs g X)) (kG g X) := ⟨form_wf (weight_gs hg X), fun c d a z b y ha hb => by
  --> ⊢ wf (gs g X) (prim c a z) (prim d b y) = if c = d then kG g X (chm c) a z b y else 0
  have h : 0 < a + b + g := by positivity
  simp [wf_prim _ c d (add_pos ha hb), gs_YY c d h, integral_const_mul, int_YY c d _ h, kG]⟩

theorem pd_Yc (α : ℂ) (m : ℕ) (v : Space) : pd v (Yc α m) = Yc (α * m * W v) (m - 1) := by
  ext x
  --> x : Space  ⊢ pd v (Yc α m) x = Yc (α * ↑m * W v) (m - 1) x
  have := (Complex.reCLM.hasFDerivAt.comp x (((W.hasFDerivAt (x := x)).pow m).const_mul α)).fderiv
  --> this : fderiv ℝ (⇑Complex.reCLM ∘ fun y => α * W y ^ m) x = Complex.reCLM ∘SL (α • (m • W x ^ (m - 1)) • W)
  rw [pd, show Yc α m = Complex.reCLM ∘ fun y => α * W y ^ m from rfl, this, Yc]
  --> ⊢ (Complex.reCLM ∘SL (α • (m • W x ^ (m - 1)) • W)) v = (α * ↑m * W v * W x ^ (m - 1)).re
  simp only [ContinuousLinearMap.comp_apply, ContinuousLinearMap.smul_apply, Complex.reCLM_apply, smul_eq_mul, nsmul_eq_mul]
  --> ⊢ (α * (↑m * W x ^ (m - 1) * W v)).re = (α * ↑m * W v * W x ^ (m - 1)).re
  congr 1; /-> ⊢ α * (↑m * W x ^ (m - 1) * W v) = α * ↑m * W v * W x ^ (m - 1) -/ ring
@[fun_prop] theorem diff_gs (a z : ℝ) : Differentiable ℝ (gs a z) := by
  unfold gs; simp only [nsq]; fun_prop
theorem pd_gs (a z : ℝ) (k : Fin 3) (x : Space) : pd (unit k) (gs a z) x = -2 * a * (x k - ax z k) * gs a z x := by
  have := ((((hasFDerivAt_id (𝕜 := ℝ) x).sub_const (ax z)).norm_sq.const_mul (-a)).exp).fderiv
  unfold pd gs; erw [this]; simp [unit, EuclideanSpace.inner_single_right]; ring
theorem pd_lin (k : Fin 3) (b C : ℝ) (x : Space) : pd (unit k) (fun x : Space => b * (x k - C)) x = b := by
  have := ((((EuclideanSpace.proj (𝕜 := ℝ) k).hasFDerivAt (x := x)).sub_const C).const_mul b).fderiv
  --> this : fderiv ℝ (fun y => b * ((EuclideanSpace.proj k) y - C)) x = b • EuclideanSpace.proj k
  unfold pd; erw [this]; /-> ⊢ (b • EuclideanSpace.proj k) (unit k) = b -/ simp [unit]
theorem pd_mul2 {f g : Fn} (hf : Differentiable ℝ f) (hg : Differentiable ℝ g) (v x : Space) :
    pd v (fun x => f x * g x) x = pd v f x * g x + f x * pd v g x := by
  unfold pd; rw [fderiv_fun_mul (hf x) (hg x)]; simp; /-> ⊢ f x * (fderiv ℝ g x) v + g x * (fderiv ℝ f x) v = (fderiv ℝ f x) v * g x + f x * (fderiv ℝ g x) v -/ ring
theorem pd_add2 {f g : Fn} (hf : Differentiable ℝ f) (hg : Differentiable ℝ g) (v x : Space) :
    pd v (fun x => f x + g x) x = pd v f x + pd v g x := by
  unfold pd; rw [fderiv_fun_add (hf x) (hg x)]; /-> ⊢ (fderiv ℝ f x + fderiv ℝ g x) v = (fderiv ℝ f x) v + (fderiv ℝ g x) v -/ simp
theorem pd_mul_gs {f : Fn} (hf : Differentiable ℝ f) (a z : ℝ) (k : Fin 3) :
    pd (unit k) (fun x => f x * gs a z x) = fun x => (pd (unit k) f x + -2 * a * (x k - ax z k) * f x) * gs a z x := by
  ext x; rw [pd_mul2 hf (diff_gs a z), pd_gs]; /-> x : Space  ⊢ pd (unit k) f x * gs a z x + f x * (-2 * a * (x.ofLp k - (ax z).ofLp k) * gs a z x) = … -/ ring
theorem W_unit : W (unit 0) = 1 ∧ W (unit 1) = Complex.I ∧ W (unit 2) = 0 := by
  simp [Complex.ext_iff, unit]
theorem lap_Yc (α : ℂ) (m : ℕ) (a z : ℝ) (x : Space) :
    lap (fun x => Yc α m x * gs a z x) x = (4 * a ^ 2 * ‖x - ax z‖ ^ 2 - a * (4 * m + 6)) * (Yc α m x * gs a z x) := by
  have e : x 0 * Yc (α * m) (m - 1) x + x 1 * Yc (α * m * Complex.I) (m - 1) x = m * Yc α m x := by
    cases m with
    --> ⊢ x.ofLp 0 * Yc (α * ↑0) (0 - 1) x + x.ofLp 1 * Yc (α * ↑0 * Complex.I) (0 - 1) x = ↑0 * Yc α 0 x
    | zero => simp [Yc]
    --> n : ℕ
    --> ⊢ x.ofLp 0 * Yc (α * ↑(n + 1)) (n + 1 - 1) x + x.ofLp 1 * Yc (α * ↑(n + 1) * Complex.I) (n + 1 - 1) x = ↑(n + 1) * Yc α (n + 1) x
    | succ n => simp [Yc, pow_succ]; /-> ⊢ x.ofLp 0 * (α.re * (↑n + 1) * (W x ^ n).re - α.im * (↑n + 1) * (W x ^ n).im) + x.ofLp 1 * (-(α.im * (↑n + 1) * (W x ^ n).re) - α.re * (↑n + 1) * (W x ^ n).im) = (↑n + 1) * (α.re * ((W x ^ n).re * x.ofLp 0 - (W x ^ n).im * x.ofLp 1) - α.im * ((W x ^ n).re * x.ofLp 1 + (W x ^ n).im * x.ofLp 0)) -/ ring
  have e2 (k : ℂ) (n : ℕ) : Yc (α * m * Complex.I * k * Complex.I) n x = -Yc (α * m * k) n x := by
    simp [Yc]; /-> ⊢ (-(α.re * ↑m * k.re) + α.im * ↑m * k.im) * (W x ^ n).re - (-(α.im * ↑m * k.re) - α.re * ↑m * k.im) * (W x ^ n).im = (α.re * ↑m * k.im + α.im * ↑m * k.re) * (W x ^ n).im - (α.re * ↑m * k.re - α.im * ↑m * k.im) * (W x ^ n).re -/ ring
  unfold lap
  --> ⊢ ∑ k, pd (unit k) (pd (unit k) fun x => Yc α m x * gs a z x) x = …
  simp only [pd_mul_gs (diff_Yc α m), pd_Yc]
  --> ⊢ ∑ x_1, pd (unit x_1) (fun x => (Yc (α * ↑m * W (unit x_1)) (m - 1) x + -2 * a * (x.ofLp x_1 - (ax z).ofLp x_1) * Yc α m x) * gs a z x) x = …
  simp (disch := fun_prop) only [pd_mul_gs, pd_add2]
  --> ⊢ ∑ x_1, (pd (unit x_1) (Yc (α * ↑m * W (unit x_1)) (m - 1)) x + pd (unit x_1) (fun x => …) x + -2 * a * (x.ofLp x_1 - (ax z).ofLp x_1) * (Yc (α * ↑m * W (unit x_1)) (m - 1) x + -2 * a * (x.ofLp x_1 - (ax z).ofLp x_1) * Yc α m x)) * gs a z x = …
  have (k : Fin 3) := pd_mul2 (f := fun x => -2 * a * (x k - ax z k)) (by fun_prop) (diff_Yc α m) (unit k) x
  --> this : ∀ (k : Fin 3), pd (unit k) (fun x => -2 * a * (x.ofLp k - (ax z).ofLp k) * Yc α m x) x = pd (unit k) (fun x => -2 * a * (x.ofLp k - (ax z).ofLp k)) x * Yc α m x + -2 * a * (x.ofLp k - (ax z).ofLp k) * pd (unit k) (Yc α m) x
  simp only [this, pd_lin, pd_Yc, Fin.sum_univ_three, W_unit, nsq, mul_one, mul_zero, e2, show ∀ n, Yc 0 n x = 0 by simp [Yc], PiLp.sub_apply, ax0, ax1, ax2]
  linear_combination -4 * a * gs a z x * e

theorem int_r2 (c d : ℕ) {p : ℝ} (P X : ℝ) (hp : 0 < p) :
    ∫ x, ‖x - ax X‖ ^ 2 * YY c d p P x = if c = d then ov (chm c) p * ((chm c + 3 / 2) / p + (P - X) ^ 2) else 0 := by
  have hT := trial_YY c d P hp
  --> hT : Trial (YY c d p P)
  have hd (x) : pd (unit 2) (YY c d p P) x = -2 * p * (x 2 - P) * YY c d p P x := by
    unfold YY Y; rw [pd_mul_gs (by fun_prop)]; simp only [pd_mul2 (diff_Yc _ _) (diff_Yc _ _), pd_Yc, W_unit]; simp [Yc]; /-> ⊢ 2 * p * (x.ofLp 2 - P) * (((chA c).re * (W x ^ chm c).re - (chA c).im * (W x ^ chm c).im) * ((chA d).re * (W x ^ chm d).re - (chA d).im * (W x ^ chm d).im)) * gs p P x = 2 * p * (x.ofLp 2 - P) * (((chA c).re * (W x ^ chm c).re - (chA c).im * (W x ^ chm c).im) * ((chA d).re * (W x ^ chm d).re - (chA d).im * (W x ^ chm d).im) * gs p P x) -/ ring
  have h1 := by_parts (f := fun x : Space => -1 / (2 * p) * (x 2 - (2 * X - P))) (by fun_prop) hT (unit 2)
  --> h1 : ∫ (x : Space), -1 / (2 * p) * (x.ofLp 2 - (2 * X - P)) * pd (unit 2) (YY c d p P) x = -∫ (x : Space), pd (unit 2) (fun x => -1 / (2 * p) * (x.ofLp 2 - (2 * X - P))) x * YY c d p P x
  simp only [pd_lin, integral_const_mul, hd] at h1
  --> h1 : ∫ (x : Space), … * (-2 * p * (x.ofLp 2 - P) * YY c d p P x) = -(-1 / (2 * p) * ∫ (a : Space), YY c d p P a)
  have h2 : ∫ x, rho x * YY c d p P x = if c = d then ov (1 + chm c) p else 0 := by
    rw [← nu_ch]; /-> ⊢ ∫ (x : Space), rho x * YY c d p P x = if chm c = chm d then nu (chm c) (chA c) (chA d) * ov (1 + chm c) p else 0 -/ simpa [YY, Y, mul_assoc] using Yc_overlap (chA c) (chA d) 1 (chm c) (chm d) hp P
  have h0 := int_YY c d P hp
  --> h0 : ∫ (x : Space), YY c d p P x = if c = d then ov (chm c) p else 0
  generalize YY c d p P = f at *
  --> f : Space → ℝ;  hT : Trial f;  hd : ∀ (x : Space), pd (unit 2) f x = -2 * p * (x.ofLp 2 - P) * f x
  --> h1 : ∫ (x : Space), … * (-2 * p * (x.ofLp 2 - P) * f x) = -(-1 / (2 * p) * ∫ (a : Space), f a)
  --> h2 : ∫ (x : Space), rho x * f x = if c = d then ov (1 + chm c) p else 0
  --> h0 : ∫ (x : Space), f x = if c = d then ov (chm c) p else 0
  --> ⊢ ∫ (x : Space), ‖x - ax X‖ ^ 2 * f x = …
  have (x : Space) : ‖x - ax X‖ ^ 2 * f x = rho x * f x + -1 / (2 * p) * (x 2 - (2 * X - P)) * (-2 * p * (x 2 - P) * f x) + (P - X) ^ 2 * f x := by
    rw [nsq]; simp [rho]; field_simp; /-> ⊢ (x.ofLp 0 ^ 2 + x.ofLp 1 ^ 2 + (x.ofLp 2 - X) ^ 2) * f x = f x * (x.ofLp 0 ^ 2 + x.ofLp 1 ^ 2 + (x.ofLp 2 - (X * 2 - P)) * (x.ofLp 2 - P) + (P - X) ^ 2) -/ ring
  simp only [this]
  --> ⊢ ∫ (x : Space), rho x * f x + -1 / (2 * p) * (x.ofLp 2 - (2 * X - P)) * (-2 * p * (x.ofLp 2 - P) * f x) + (P - X) ^ 2 * f x = …
  rw [integral_add (by fun_prop) (by fun_prop), integral_add (by fun_prop) (by fun_prop), h1, h2, integral_const_mul, h0]
  --> ⊢ ((if c = d then ov (1 + chm c) p else 0) + -(-1 / (2 * p) * if c = d then ov (chm c) p else 0) + (P - X) ^ 2 * if c = d then ov (chm c) p else 0) = …
  split_ifs
  --> h✝ : c = d  ⊢ ov (1 + chm c) p + -(-1 / (2 * p) * ov (chm c) p) + (P - X) ^ 2 * ov (chm c) p = …
  · simp only [ov, add_comm 1, Nat.factorial_succ]; push_cast; field_simp; /-> ⊢ p * (↑(chm c) + 1) * 2 * p ^ chm c + p ^ (chm c + 1) + p * p ^ (chm c + 1) * 2 * (P - X) ^ 2 = p ^ (chm c + 1) * (↑(chm c) * 2 + 3 + p * 2 * (P - X) ^ 2) -/ ring
  --> h✝ : ¬c = d  ⊢ 0 + -(-1 / (2 * p) * 0) + (P - X) ^ 2 * 0 = 0
  · simp
theorem smooth_gs (a z : ℝ) {n} : ContDiff ℝ n (gs a z) :=
  (contDiff_const.mul ((contDiff_id.sub contDiff_const).norm_sq ℝ)).exp
theorem tf_prim (c : ℕ) {a : ℝ} (z : ℝ) (ha : 0 < a) {g : Fn} (hg : Trial g) :
    tf (prim c a z) g = ∫ x, (a * (2 * chm c + 3) - 2 * a ^ 2 * ‖x - ax z‖ ^ 2) * prim c a z x * g x := by
  have h := trial_prim c z ha
  --> h : Trial (prim c a z)
  refine green₁ [] (by fun_prop) h hg (by generalize prim c a z = f at h; fun_prop) (fun x _ => ?_) fun x _ => ?_
  --> x : Space;  x✝ : x ∉ []  ⊢ ContDiffAt ℝ 2 (prim c a z) x
  · exact (ContDiff.mul (by unfold Y Yc; exact Complex.reCLM.contDiff.comp (contDiff_const.mul (W.contDiff.pow _))) (smooth_gs a z)).contDiffAt
  --> x : Space;  x✝ : x ∉ []  ⊢ -lap (prim c a z) x / 2 + 0 * prim c a z x = …
  · unfold prim Y; rw [lap_Yc]; /-> ⊢ -((4 * a ^ 2 * ‖x - ax z‖ ^ 2 - a * (4 * ↑(chm c) + 6)) * (Yc (chA c) (chm c) x * gs a z x)) / 2 + 0 * (Yc (chA c) (chm c) x * gs a z x) = … * (Yc (chA c) (chm c) x * gs a z x) -/ ring
theorem axial_T : Axial tf kT := ⟨form_tf, fun c d a z b y ha hb => by
  --> ⊢ tf (prim c a z) (prim d b y) = if c = d then kT (chm c) a z b y else 0
  have hp := add_pos ha hb
  --> hp : 0 < a + b
  have h1 := axial_S.val c d a z b y ha hb
  --> h1 : ip (prim c a z) (prim d b y) = if c = d then kS (chm c) a z b y else 0
  have h2 := wf_prim (fun x => ‖x - ax z‖ ^ 2) c d hp z y
  --> h2 : wf (fun x => ‖x - ax z‖ ^ 2) (prim c a z) (prim d b y) = gk a z b y * ∫ (x : Space), ‖x - ax z‖ ^ 2 * YY c d (a + b) (gc a z b y) x
  have hf := trial_prim c z ha; have hg := trial_prim d y hb
  --> hf : Trial (prim c a z);  hg : Trial (prim d b y)
  rw [tf_prim c z ha hg]; rw [int_r2 _ _ _ _ hp] at h2
  --> h2 : … = gk a z b y * if c = d then ov (chm c) (a + b) * ((↑(chm c) + 3 / 2) / (a + b) + (gc a z b y - z) ^ 2) else 0
  --> ⊢ ∫ (x : Space), (a * (2 * ↑(chm c) + 3) - 2 * a ^ 2 * ‖x - ax z‖ ^ 2) * prim c a z x * prim d b y x = …
  generalize prim c a z = f at *; generalize prim d b y = g at *
  --> f : Space → ℝ;  hf : Trial f;  g : Space → ℝ;  hg : Trial g
  --> h1 : ip f g = if c = d then kS (chm c) a z b y else 0;  h2 : wf (fun x => ‖x - ax z‖ ^ 2) f g = …
  --> ⊢ ∫ (x : Space), … * f x * g x = …
  simp only [sub_mul, mul_assoc (2 * a ^ 2), mul_assoc _ (f _)]
  --> ⊢ ∫ (x : Space), a * (2 * ↑(chm c) + 3) * (f x * g x) - 2 * a ^ 2 * (‖x - ax z‖ ^ 2 * (f x * g x)) = …
  unfold wf at h2; unfold ip at h1
  --> h1 : ∫ (x : Space), f x * g x = if c = d then kS (chm c) a z b y else 0
  --> h2 : ∫ (x : Space), (fun x => ‖x - ax z‖ ^ 2) x * (f x * g x) = …
  rw [integral_sub (by fun_prop) (by fun_prop), integral_const_mul, integral_const_mul, h1, h2]
  --> ⊢ (a * (2 * ↑(chm c) + 3) * if c = d then kS (chm c) a z b y else 0) - 2 * a ^ 2 * (gk a z b y * if c = d then ov (chm c) (a + b) * ((↑(chm c) + 3 / 2) / (a + b) + (gc a z b y - z) ^ 2) else 0) = …
  split_ifs
  --> h✝ : c = d
  --> ⊢ a * (2 * ↑(chm c) + 3) * kS (chm c) a z b y - 2 * a ^ 2 * (gk a z b y * (ov (chm c) (a + b) * …)) = kT (chm c) a z b y
  · unfold kT kS Numerics.gc; field_simp; /-> ⊢ gk a z b y * ov (chm c) (a + b) * ((2 * ↑(chm c) + 3) * (a + b) ^ 2 - a * ((2 * ↑(chm c) + 3) * (a + b) + 2 * (a * z + b * y - (a + b) * z) ^ 2)) = gk a z b y * b * ov (chm c) (a + b) * ((2 * ↑(chm c) + 3) * (a + b) - a * 2 * b * (z - y) ^ 2) -/ ring
  --> h✝ : ¬c = d  ⊢ a * (2 * ↑(chm c) + 3) * 0 - 2 * a ^ 2 * (gk a z b y * 0) = 0
  · simp⟩

theorem coul_fub {α : Type*} [MeasurableSpace α] {μ : Measure α} [SFinite μ] {f r : α → ℝ} (hf : Measurable f) (hr : Measurable r)
    (pos : ∀ᵐ x ∂μ, 0 < r x) (hi : Integrable (fun x => 1 / r x * f x) μ) :
    IntegrableOn (fun t => ∫ x, exp (-t ^ 2 * r x ^ 2) * f x ∂μ) (Set.Ioi 0) ∧
    ∫ x, 1 / r x * f x ∂μ = 2 / √π * ∫ t in Set.Ioi 0, ∫ x, exp (-t ^ 2 * r x ^ 2) * f x ∂μ := by
  have I : Integrable (Function.uncurry fun x t => exp (-t ^ 2 * r x ^ 2) * f x) (μ.prod (volume.restrict (Set.Ioi 0))) := by
    refine (integrable_prod_iff (Measurable.aestronglyMeasurable (by unfold Function.uncurry; fun_prop))).2 ⟨?_, ?_⟩
    --> ⊢ ∀ᵐ (x : α) ∂μ, Integrable (fun y => Function.uncurry (fun x t => rexp (-t ^ 2 * r x ^ 2) * f x) (x, y)) (volume.restrict (Set.Ioi 0))
    · filter_upwards [pos] with x hx
      --> x : α;  hx : 0 < r x
      simpa [mul_comm] using ((integrable_exp_neg_mul_sq (pow_pos hx 2)).mul_const (f x)).restrict (s := Set.Ioi 0)
    --> ⊢ Integrable (fun x => ∫ (y : ℝ) in Set.Ioi 0, ‖Function.uncurry (fun x t => rexp (-t ^ 2 * r x ^ 2) * f x) (x, y)‖) μ
    · refine (hi.norm.const_mul (√π / 2)).congr ?_
      --> ⊢ (fun x => √π / 2 * ‖1 / r x * f x‖) =ᵐ[μ] fun x => …
      filter_upwards [pos] with x hx
      --> x : α;  hx : 0 < r x  ⊢ √π / 2 * ‖1 / r x * f x‖ = …
      simp only [Function.uncurry, norm_mul, norm_of_nonneg (exp_pos _).le, integral_mul_const, norm_of_nonneg (one_div_pos.2 hx).le]
      --> ⊢ √π / 2 * (1 / r x * ‖f x‖) = (∫ (a : ℝ) in Set.Ioi 0, rexp (-a ^ 2 * r x ^ 2)) * ‖f x‖
      rw [coulomb_eq_integral hx.le]; have := sqrt_pos.2 pi_pos; generalize (∫ t in Set.Ioi 0, exp (-t ^ 2 * r x ^ 2)) = u; /-> this : 0 < √π;  u : ℝ  ⊢ √π / 2 * (2 / √π * u * ‖f x‖) = u * ‖f x‖ -/ field_simp
  refine ⟨I.integral_prod_right, ?_⟩
  --> ⊢ ∫ (x : α), 1 / r x * f x ∂μ = 2 / √π * ∫ (t : ℝ) in Set.Ioi 0, ∫ (x : α), rexp (-t ^ 2 * r x ^ 2) * f x ∂μ
  rw [← integral_integral_swap I, ← integral_const_mul]
  --> ⊢ ∫ (x : α), 1 / r x * f x ∂μ = ∫ (a : α), 2 / √π * ∫ (y : ℝ) in Set.Ioi 0, rexp (-y ^ 2 * r a ^ 2) * f a ∂μ
  refine integral_congr_ae ?_
  --> ⊢ (fun x => 1 / r x * f x) =ᵐ[μ] fun a => 2 / √π * ∫ (y : ℝ) in Set.Ioi 0, rexp (-y ^ 2 * r a ^ 2) * f a
  filter_upwards [pos] with x hx
  --> x : α;  hx : 0 < r x
  --> ⊢ 1 / r x * f x = 2 / √π * ∫ (y : ℝ) in Set.Ioi 0, rexp (-y ^ 2 * r x ^ 2) * f x
  rw [coulomb_eq_integral hx.le, integral_mul_const, mul_assoc]

theorem coul_sub {p : ℝ} (hp : 0 < p) (F : ℝ → ℝ) (hF : Continuous F) (pos : ∀ s, 0 ≤ s → 0 ≤ 1 - s → 0 ≤ F s) {G : ℝ → ℝ}
    (h : ∀ t, G t = √(π / (p + t ^ 2)) ^ 3 * F (t ^ 2 / (p + t ^ 2))) :
    2 / √π * ∫ t in Set.Ioi 0, G t = 2 * π / p * ∫ u in (0 : ℝ)..1, F (u ^ 2) := by
  have hc : Continuous fun u : ℝ => F (u ^ 2) := by fun_prop
  have hG (u : ℝ) := ((hc.integral_hasStrictDerivAt 0 u).hasDerivAt).const_mul (√π ^ 3 / p)
  --> hG : ∀ (u : ℝ), HasDerivAt (fun y => √π ^ 3 / p * ∫ (x : ℝ) in 0..y, F (x ^ 2)) (√π ^ 3 / p * F (u ^ 2)) u
  have lim : Tendsto (fun t : ℝ => t / √(p + t ^ 2)) atTop (𝓝 1) := by
    have : Tendsto (fun t : ℝ => (√(p / t ^ 2 + 1))⁻¹) atTop (𝓝 (√(0 + 1))⁻¹) :=
      (((tendsto_const_nhds.div_atTop (tendsto_pow_atTop two_ne_zero)).add_const 1).sqrt).inv₀ (by simp)
    simp only [zero_add, sqrt_one, inv_one] at this
    --> this : Tendsto (fun t => (√(p / t ^ 2 + 1))⁻¹) atTop (𝓝 1)
    refine this.congr' ?_
    --> ⊢ (fun t => (√(p / t ^ 2 + 1))⁻¹) =ᶠ[atTop] fun t => t / √(p + t ^ 2)
    filter_upwards [eventually_gt_atTop 0] with t ht
    --> t : ℝ;  ht : 0 < t  ⊢ (√(p / t ^ 2 + 1))⁻¹ = t / √(p + t ^ 2)
    rw [div_add_one (by positivity), sqrt_div (by positivity), sqrt_sq ht.le, inv_div]
  rw [integral_Ioi_of_hasDerivAt_of_nonneg' (g' := G) (fun t _ => ?_) (fun t _ => ?_) ((hG 1).continuousAt.tendsto.comp lim)]
  --> ⊢ 2 / √π * ((√π ^ 3 / p * ∫ (x : ℝ) in 0..1, F (x ^ 2)) - ((fun y => √π ^ 3 / p * ∫ (x : ℝ) in 0..y, F (x ^ 2)) ∘ fun t => t / √(p + t ^ 2)) 0) = …
  · have := sqrt_pos.2 pi_pos
    --> this : 0 < √π
    simp only [Function.comp, zero_div, intervalIntegral.integral_same, mul_zero, sub_zero, ← mul_assoc]; congr 1; field_simp; /-> ⊢ √π ^ 2 = π -/ exact sq_sqrt pi_pos.le
  --> t : ℝ;  x✝ : t ∈ Set.Ici 0
  --> ⊢ HasDerivAt ((fun y => √π ^ 3 / p * ∫ (x : ℝ) in 0..y, F (x ^ 2)) ∘ fun t => t / √(p + t ^ 2)) (G t) t
  · have q : 0 < p + t ^ 2 := by positivity
    have s := sqrt_pos.2 q; have s2 := sq_sqrt q.le
    --> s : 0 < √(p + t ^ 2);  s2 : √(p + t ^ 2) ^ 2 = p + t ^ 2
    refine ((hG _).comp t ((hasDerivAt_id' t).fun_div (((hasDerivAt_pow 2 t).const_add p).sqrt q.ne') s.ne')).congr_deriv ?_
    --> ⊢ √π ^ 3 / p * F ((t / √(p + t ^ 2)) ^ 2) * ((1 * √(p + t ^ 2) - t * (↑2 * t ^ (2 - 1) / (2 * √(p + t ^ 2)))) / √(p + t ^ 2) ^ 2) = G t
    rw [h, div_pow t, sqrt_div pi_pos.le, show t ^ 2 / √(p + t ^ 2) ^ 2 = t ^ 2 / (p + t ^ 2) by rw [s2]]
    --> ⊢ √π ^ 3 / p * F (t ^ 2 / (p + t ^ 2)) * … = (√π / √(p + t ^ 2)) ^ 3 * F (t ^ 2 / (p + t ^ 2))
    generalize F _ = y; generalize √(p + t ^ 2) = w at *
    --> y w : ℝ;  s : 0 < w;  s2 : w ^ 2 = p + t ^ 2
    --> ⊢ √π ^ 3 / p * y * ((1 * w - t * (↑2 * t ^ (2 - 1) / (2 * w))) / w ^ 2) = (√π / w) ^ 3 * y
    obtain rfl : p = w ^ 2 - t ^ 2 := by linarith
    --> ⊢ √π ^ 3 / (w ^ 2 - t ^ 2) * y * ((1 * w - t * (↑2 * t ^ (2 - 1) / (2 * w))) / w ^ 2) = (√π / w) ^ 3 * y
    norm_num; /-> ⊢ √π ^ 3 / (w ^ 2 - t ^ 2) * y * ((w - t * (2 * t / (2 * w))) / w ^ 2) = (√π / w) ^ 3 * y -/ field_simp
  --> t : ℝ;  x✝ : t ∈ Set.Ioi 0  ⊢ 0 ≤ G t
  · rw [h]; /-> ⊢ 0 ≤ √(π / (p + t ^ 2)) ^ 3 * F (t ^ 2 / (p + t ^ 2)) -/ exact mul_nonneg (by positivity) (pos _ (by positivity) (sub_nonneg.2 (div_le_one_of_le₀ (by linarith) (by positivity))))

theorem byu_eq {x : ℝ} (hx : 0 < x) (i : ℕ) : byu i (by0 √x) (exp (-x)) (1 / (2 * x)) = boys i x := by
  induction i with
  | zero =>
    --> ⊢ byu 0 (by0 √x) (rexp (-x)) (1 / (2 * x)) = boys 0 x
    have h := (softCoulomb_eq_boys 1 √x).symm.trans (softCoulomb_eq_erf 1 (sqrt_pos.2 hx).ne')
    --> h : 2 * 1 / √π * boys 0 (1 ^ 2 * √x ^ 2) = erf (1 * √x) / √x
    rw [one_pow, one_mul, one_mul, sq_sqrt hx.le] at h
    --> h : 2 * 1 / √π * boys 0 x = erf √x / √x
    rw [byu, if_pos rfl, by0, ← h]; have := sqrt_pos.2 pi_pos; /-> this : 0 < √π  ⊢ √π / 2 * (2 * 1 / √π * boys 0 x) = boys 0 x -/ field_simp
  | succ i ih =>
    --> ih : byu i (by0 √x) (rexp (-x)) (1 / (2 * x)) = boys i x
    --> ⊢ byu (i + 1) (by0 √x) (rexp (-x)) (1 / (2 * x)) = boys (i + 1) x
    rw [byu, if_neg (by omega), Nat.add_sub_cancel, ih]; push_cast; rw [boys_succ]; field_simp; /-> ⊢ 2 * x * boys (i + 1) x + rexp (-x) - rexp (-x) = 2 * x * boys (i + 1) x -/ ring
theorem bk_sum (k : ℕ) (x : ℝ) : bk k x = ∑ i ∈ range (k + 1), sg i * (k.choose i : ℝ) * boys i x := by
  unfold bk; split_ifs with h
  --> h : ↑(k * k * k + 1) * 100123457e-11 < x
  --> ⊢ bkf k (by0 √x) (rexp (-x)) (1 / (2 * x)) = ∑ i ∈ range (k + 1), sg i * ↑(k.choose i) * boys i x
  · simp only [bkf, byu_eq (lt_of_le_of_lt (by positivity) h)]
  --> h : ¬↑(k * k * k + 1) * 100123457e-11 < x
  --> ⊢ ∑ i ∈ range (k + 1), sg i * ↑(k.choose i) * boys i x = ∑ i ∈ range (k + 1), sg i * ↑(k.choose i) * boys i x
  · rfl
theorem bk_eq (k : ℕ) (x : ℝ) : bk k x = ∫ u in (0 : ℝ)..1, (1 - u ^ 2) ^ k * exp (-x * u ^ 2) := by
  simp only [bk_sum, boys, sub_eq_neg_add, add_pow, sum_mul, ← intervalIntegral.integral_const_mul, sg_eq]
  --> ⊢ ∑ i ∈ range (k + 1), ∫ (x_1 : ℝ) in 0..1, (-1) ^ i * ↑(k.choose i) * (x_1 ^ (2 * i) * rexp (-x * x_1 ^ 2)) = ∫ (u : ℝ) in 0..1, ∑ i ∈ range (k + 1), (-u ^ 2) ^ i * 1 ^ (k - i) * ↑(k.choose i) * rexp (-x * u ^ 2)
  rw [intervalIntegral.integral_finsetSum fun _ _ => Continuous.intervalIntegrable (by fun_prop) _ _]
  --> ⊢ … = ∑ i ∈ range (k + 1), ∫ (x_1 : ℝ) in 0..1, (-x_1 ^ 2) ^ i * 1 ^ (k - i) * ↑(k.choose i) * rexp (-x * x_1 ^ 2)
  refine sum_congr rfl fun i _ => ?_; congr 1; ext u; rw [neg_pow (u ^ 2)]; /-> i : ℕ;  x✝ : i ∈ range (k + 1);  u : ℝ  ⊢ (-1) ^ i * ↑(k.choose i) * (u ^ (2 * i) * rexp (-x * u ^ 2)) = (-1) ^ i * (u ^ 2) ^ i * 1 ^ (k - i) * ↑(k.choose i) * rexp (-x * u ^ 2) -/ ring
theorem ov_sub (m : ℕ) {p : ℝ} (hp : 0 < p) (t : ℝ) :
    ov m (p + t ^ 2) = √(π / (p + t ^ 2)) ^ 3 * (m.factorial / p ^ m) * (1 - t ^ 2 / (p + t ^ 2)) ^ m := by
  rw [one_sub_div (by positivity), add_sub_cancel_right, div_pow, ov]; /-> ⊢ √(π / (p + t ^ 2)) ^ 3 * ↑m.factorial / (p + t ^ 2) ^ m = … * (p ^ m / (p + t ^ 2) ^ m) -/ field_simp
theorem gk_sub (p P t X : ℝ) : gk p P (t ^ 2) X = exp (-(p * (P - X) ^ 2) * (t ^ 2 / (p + t ^ 2))) := by
  unfold gk; congr 1; /-> ⊢ -(p * t ^ 2 / (p + t ^ 2)) * (P - X) ^ 2 = -(p * (P - X) ^ 2) * (t ^ 2 / (p + t ^ 2)) -/ ring
theorem ir_fub (C : Space) {f : Fn} (hf : Rapid f) :
    IntegrableOn (fun t => ∫ x, exp (-t ^ 2 * ‖x - C‖ ^ 2) * f x) (Set.Ioi 0) ∧
    ∫ x, 1 / ‖x - C‖ * f x = 2 / √π * ∫ t in Set.Ioi 0, ∫ x, exp (-t ^ 2 * ‖x - C‖ ^ 2) * f x :=
  coul_fub hf.measurable (by fun_prop) (by filter_upwards [Measure.ae_ne volume C] with x hx; simpa [sub_eq_zero]) (by fun_prop)
theorem ir_fub' (X : ℝ) {f : Fn} (hf : Rapid f) : ∫ x, ir X x * f x = 2 / √π * ∫ t in Set.Ioi 0, ∫ x, gs (t ^ 2) X x * f x := (ir_fub _ hf).2
theorem axial_V (X : ℝ) : Axial (wf (ir X)) (kV X) := ⟨form_wf (weight_ir X), fun c d a z b y ha hb => by
  --> ⊢ wf (ir X) (prim c a z) (prim d b y) = if c = d then kV X (chm c) a z b y else 0
  have hp := add_pos ha hb
  --> hp : 0 < a + b
  rw [wf_prim _ c d hp, kV]; generalize a + b = p at *; generalize Numerics.gc a z b y = P
  --> p : ℝ;  hp : 0 < p;  P : ℝ
  --> ⊢ gk a z b y * ∫ (x : Space), ir X x * YY c d p P x = if c = d then gk a z b y * (ow (chm c) p * bk (chm c) (p * (P - X) ^ 2)) else 0
  have h (t : ℝ) : 0 < p + t ^ 2 := by positivity
  rw [ir_fub' X (trial_YY c d P hp).rapid]
  --> ⊢ gk a z b y * (2 / √π * ∫ (t : ℝ) in Set.Ioi 0, ∫ (x : Space), gs (t ^ 2) X x * YY c d p P x) = …
  simp only [gs_YY c d (h _), integral_const_mul, int_YY c d _ (h _)]
  --> ⊢ gk a z b y * (2 / √π * ∫ (t : ℝ) in Set.Ioi 0, gk p P (t ^ 2) X * if c = d then ov (chm c) (p + t ^ 2) else 0) = …
  split_ifs
  swap; /-> h✝ : ¬c = d  ⊢ gk a z b y * (2 / √π * ∫ (t : ℝ) in Set.Ioi 0, gk p P (t ^ 2) X * 0) = 0 -/ simp
  --> h✝ : c = d
  --> ⊢ gk a z b y * (2 / √π * ∫ (t : ℝ) in Set.Ioi 0, gk p P (t ^ 2) X * ov (chm c) (p + t ^ 2)) = …
  rw [coul_sub hp (fun s => (chm c).factorial / p ^ chm c * ((1 - s) ^ chm c * exp (-(p * (P - X) ^ 2) * s))) (by fun_prop) (fun s _ _ => by positivity)
    fun t => by rw [ov_sub _ hp, gk_sub]; ring, intervalIntegral.integral_const_mul, bk_eq, ow]
  --> ⊢ gk a z b y * (2 * π / p * (↑(chm c).factorial / p ^ chm c * ∫ (x : ℝ) in 0..1, (1 - x ^ 2) ^ chm c * rexp (-(p * (P - X) ^ 2) * x ^ 2))) = gk a z b y * (2 * π / p * (↑(chm c).factorial / p ^ chm c) * ∫ (u : ℝ) in 0..1, (1 - u ^ 2) ^ chm c * rexp (-(p * (P - X) ^ 2) * u ^ 2))
  ring⟩
theorem axial_R (X : ℝ) : Axial (wf (rr X)) (kR X) := ⟨form_wf (weight_rr X), fun c d a z b y ha hb => by
  --> ⊢ wf (rr X) (prim c a z) (prim d b y) = if c = d then kR X (chm c) a z b y else 0
  have hp := add_pos ha hb
  --> hp : 0 < a + b
  rw [wf_prim _ c d hp, kR]; generalize a + b = p at *; generalize Numerics.gc a z b y = P
  --> p : ℝ;  hp : 0 < p;  P : ℝ
  --> ⊢ gk a z b y * ∫ (x : Space), rr X x * YY c d p P x = if c = d then gk a z b y * rmom (chm c) p ((P - X) ^ 2) else 0
  have h (t : ℝ) : 0 < p + t ^ 2 := by positivity
  have e (x : Space) (v : ℝ) : rr X x * v = ir X x * (‖x - ax X‖ ^ 2 * v) := by
    unfold rr ir; by_cases h : ‖x - ax X‖ = 0
    --> h : ‖x - ax X‖ = 0  ⊢ ‖x - ax X‖ * v = 1 / ‖x - ax X‖ * (‖x - ax X‖ ^ 2 * v)
    · simp [h]
    --> h : ¬‖x - ax X‖ = 0  ⊢ ‖x - ax X‖ * v = 1 / ‖x - ax X‖ * (‖x - ax X‖ ^ 2 * v)
    · field_simp
  simp only [e]
  --> ⊢ gk a z b y * ∫ (x : Space), ir X x * (‖x - ax X‖ ^ 2 * YY c d p P x) = …
  rw [ir_fub' X (by have := trial_YY c d P hp; generalize YY c d p P = f at this; /-> f : Space → ℝ;  this : Trial f  ⊢ Rapid fun x => ‖x - ax X‖ ^ 2 * f x -/ fun_prop)]
  --> ⊢ gk a z b y * (2 / √π * ∫ (t : ℝ) in Set.Ioi 0, ∫ (x : Space), gs (t ^ 2) X x * (‖x - ax X‖ ^ 2 * YY c d p P x)) = …
  simp only [mul_left_comm (gs _ _ _), gs_YY c d (h _)]
  --> ⊢ gk a z b y * (2 / √π * ∫ (t : ℝ) in Set.Ioi 0, ∫ (x : Space), ‖x - ax X‖ ^ 2 * (gk p P (t ^ 2) X * YY c d (p + t ^ 2) (gc p P (t ^ 2) X) x)) = …
  simp only [mul_left_comm _ (gk _ _ _ _), integral_const_mul, int_r2 c d _ _ (h _)]
  --> ⊢ gk a z b y * (2 / √π * ∫ (t : ℝ) in Set.Ioi 0, gk p P (t ^ 2) X * if c = d then ov (chm c) (p + t ^ 2) * ((↑(chm c) + 3 / 2) / (p + t ^ 2) + (gc p P (t ^ 2) X - X) ^ 2) else 0) = …
  split_ifs
  swap; simp
  --> h✝ : c = d
  --> ⊢ gk a z b y * (2 / √π * ∫ (t : ℝ) in Set.Ioi 0, gk p P (t ^ 2) X * (ov (chm c) (p + t ^ 2) * …)) = …
  rw [coul_sub hp (fun s => (chm c).factorial / p ^ chm c * ((chm c + 3 / 2) / p * ((1 - s) ^ (chm c + 1) * exp (-(p * (P - X) ^ 2) * s)) +
      (P - X) ^ 2 * ((1 - s) ^ (chm c + 2) * exp (-(p * (P - X) ^ 2) * s)))) (by fun_prop) (fun s _ _ => by positivity)
    fun t => by
      --> t : ℝ
      --> ⊢ … = √(π / (p + t ^ 2)) ^ 3 * (↑(chm c).factorial / p ^ chm c * ((↑(chm c) + 3 / 2) / p * ((1 - t ^ 2 / (p + t ^ 2)) ^ (chm c + 1) * rexp (-(p * (P - X) ^ 2) * (t ^ 2 / (p + t ^ 2)))) + (P - X) ^ 2 * ((1 - t ^ 2 / (p + t ^ 2)) ^ (chm c + 2) * rexp (-(p * (P - X) ^ 2) * (t ^ 2 / (p + t ^ 2))))))
      rw [ov_sub _ hp, gk_sub, pow_add, pow_add, Numerics.gc]; generalize (1 - t ^ 2 / (p + t ^ 2)) ^ chm c = u; generalize exp _ = v; generalize √_ = w
      --> u v w : ℝ
      --> ⊢ v * (w ^ 3 * (↑(chm c).factorial / p ^ chm c) * u * ((↑(chm c) + 3 / 2) / (p + t ^ 2) + ((p * P + t ^ 2 * X) / (p + t ^ 2) - X) ^ 2)) = w ^ 3 * (↑(chm c).factorial / p ^ chm c * ((↑(chm c) + 3 / 2) / p * (u * (1 - t ^ 2 / (p + t ^ 2)) ^ 1 * v) + (P - X) ^ 2 * (u * (1 - t ^ 2 / (p + t ^ 2)) ^ 2 * v)))
      field_simp; ring, intervalIntegral.integral_const_mul,
    intervalIntegral.integral_add (Continuous.intervalIntegrable (by fun_prop) _ _) (Continuous.intervalIntegrable (by fun_prop) _ _)]
  --> ⊢ gk a z b y * (2 * π / p * (↑(chm c).factorial / p ^ chm c * ((∫ (x : ℝ) in 0..1, (↑(chm c) + 3 / 2) / p * ((1 - x ^ 2) ^ (chm c + 1) * rexp (-(p * (P - X) ^ 2) * x ^ 2))) + ∫ (x : ℝ) in 0..1, (P - X) ^ 2 * ((1 - x ^ 2) ^ (chm c + 2) * rexp (-(p * (P - X) ^ 2) * x ^ 2))))) = …
  simp only [intervalIntegral.integral_const_mul, ← bk_eq, rmom, ow]
  --> ⊢ gk a z b y * (2 * π / p * (↑(chm c).factorial / p ^ chm c * ((↑(chm c) + 3 / 2) / p * bk (chm c + 1) (p * (P - X) ^ 2) + (P - X) ^ 2 * bk (chm c + 2) (p * (P - X) ^ 2)))) = gk a z b y * (2 * π / p * (↑(chm c).factorial / p ^ chm c) * ((↑(chm c) + 3 / 2) / p * bk (chm c + 1) (p * (P - X) ^ 2) + (P - X) ^ 2 * bk (chm c + 2) (p * (P - X) ^ 2)))
  ring⟩
theorem axial_C : Axial cf kC := ⟨form_cf, fun c d a z b y ha hb => by
  --> ⊢ cf (prim c a z) (prim d b y) = if c = d then kC (chm c) a z b y else 0
  have hf := (trial_prim c z ha).rapid; have hg := (trial_prim d y hb).rapid
  --> hf : Rapid (prim c a z);  hg : Rapid (prim d b y)
  have pr {K : Fn} (hK : Weight K) : inter K (prim c a z) (prim d b y) = ∫ p : Space × Space, K (p.1 - p.2) * (prim c a z p.1 * prim d b y p.2) := by
    simp only [mul_comm (K _)]; /-> ⊢ inter K (prim c a z) (prim d b y) = ∫ (p : Space × Space), prim c a z p.1 * prim d b y p.2 * K (p.1 - p.2) -/ exact (integral_prod _ (inter_prod hK hf hg)).symm
  have hK : Weight fun x : Space => 1 / ‖x‖ := by simpa using (by fun_prop : Weight fun x : Space => 1 / ‖x - 0‖)
  have hG (t : ℝ) : Weight fun x : Space => exp (-t ^ 2 * ‖x‖ ^ 2) := by
    have : ax 0 = 0 := by ext k; /-> k : Fin 3  ⊢ (ax 0).ofLp k = WithLp.ofLp 0 k -/ fin_cases k <;> rfl
    simpa [this] using (show Weight fun x => exp (-t ^ 2 * ‖x - ax 0‖ ^ 2) from weight_gs (sq_nonneg t) 0)
  rw [cf, pr hK, (coul_fub (r := fun p : Space × Space => ‖p.1 - p.2‖) (f := fun p => prim c a z p.1 * prim d b y p.2)
    ((hf.measurable.comp measurable_fst).mul (hg.measurable.comp measurable_snd)) (by fun_prop) ?_ (by simpa only [mul_comm (1 / _ : ℝ)] using inter_prod hK hf hg)).2]
  swap
  --> ⊢ ∀ᵐ (x : Space × Space), 0 < ‖x.1 - x.2‖
  · refine (Measure.ae_prod_iff_ae_ae (measurableSet_lt (by fun_prop) (by fun_prop))).2 (.of_forall fun x => ?_)
    --> x : Space  ⊢ ∀ᵐ (y : Space), 0 < ‖(x, y).1 - (x, y).2‖
    filter_upwards [Measure.ae_ne volume x] with y hy; /-> hg : Rapid (prim d b y✝);  pr : ∀ {K : Space → ℝ}, Weight K → inter K (prim c a z) (prim d b y✝) = ∫ (p : Space × Space), K (p.1 - p.2) * (prim c a z p.1 * prim d b y✝ p.2);  y : Space;  hy : y ≠ x  ⊢ 0 < ‖x - y‖ -/ simpa [sub_eq_zero] using hy.symm
  --> ⊢ 2 / √π * ∫ (t : ℝ) in Set.Ioi 0, ∫ (x : Space × Space), rexp (-t ^ 2 * ‖x.1 - x.2‖ ^ 2) * (prim c a z x.1 * prim d b y x.2) ∂volume = …
  have (t : ℝ) := (pr (hG t)).symm
  --> this : ∀ (t : ℝ), ∫ (p : Space × Space), rexp (-t ^ 2 * ‖p.1 - p.2‖ ^ 2) * (prim c a z p.1 * prim d b y p.2) = inter (fun x => rexp (-t ^ 2 * ‖x‖ ^ 2)) (prim c a z) (prim d b y)
  simp only [this]
  --> ⊢ 2 / √π * ∫ (t : ℝ) in Set.Ioi 0, inter (fun x => rexp (-t ^ 2 * ‖x‖ ^ 2)) (prim c a z) (prim d b y) = …
  simp only [prim_eq, den_inter _ _ _ _ _ _ ha hb (sq_nonneg _), nu_ch]
  --> ⊢ (2 / √π * ∫ (t : ℝ) in Set.Ioi 0, if c = d then epre 0 0 (chm c) a b (t ^ 2) * rexp (ebeta a b (t ^ 2) * (z - y) ^ 2) else 0) = …
  split_ifs
  swap; /-> h✝ : ¬c = d  ⊢ 2 / √π * ∫ (t : ℝ) in Set.Ioi 0, 0 = 0 -/ simp
  --> h✝ : c = d  ⊢ 2 / √π * ∫ (t : ℝ) in Set.Ioi 0, … = kC (chm c) a z b y
  rw [coul_sub (by positivity : 0 < a * b / (a + b)) (fun s => ov (chm c) (a + b) * (s ^ chm c * exp (-(a * b / (a + b) * (z - y) ^ 2) * s))) (by fun_prop)
    (fun s _ _ => by unfold ov; positivity) fun t => ?_]
  --> ⊢ 2 * π / (a * b / (a + b)) * ∫ (u : ℝ) in 0..1, ov (chm c) (a + b) * ((u ^ 2) ^ chm c * rexp (-(a * b / (a + b) * (z - y) ^ 2) * u ^ 2)) = kC (chm c) a z b y
  · simp only [intervalIntegral.integral_const_mul, kC, boys, pow_mul]
  --> t : ℝ
  --> ⊢ … = √(π / (a * b / (a + b) + t ^ 2)) ^ 3 * (ov (chm c) (a + b) * ((t ^ 2 / (a * b / (a + b) + t ^ 2)) ^ chm c * rexp (-(a * b / (a + b) * (z - y) ^ 2) * (t ^ 2 / (a * b / (a + b) + t ^ 2)))))
  have g0 := sq_nonneg t; generalize t ^ 2 = g at *; generalize chm c = m
  --> g : ℝ;  g0 : 0 ≤ g;  m : ℕ
  --> ⊢ epre 0 0 m a b g * rexp (ebeta a b g * (z - y) ^ 2) = √(π / (a * b / (a + b) + g)) ^ 3 * (ov m (a + b) * ((g / (a * b / (a + b) + g)) ^ m * rexp (-(a * b / (a + b) * (z - y) ^ 2) * (g / (a * b / (a + b) + g)))))
  have e1 : ebeta a b g * (z - y) ^ 2 = -(a * b / (a + b) * (z - y) ^ 2) * (g / (a * b / (a + b) + g)) := by unfold ebeta; /-> ⊢ -(a * b * g / (a * b + g * (a + b))) * (z - y) ^ 2 = … -/ field_simp
  have e2 : √(π / (b + g)) * √(π / (a + b * (g / (b + g)))) = √(π / (a * b / (a + b) + g)) * √(π / (a + b)) := by
    rw [← sqrt_mul (by positivity), ← sqrt_mul (by positivity)]; congr 1; field_simp; /-> ⊢ b * a + g * (a + b) = (b + g) * a + b * g -/ ring
  have e3 : g / (b + g) / (a + b * (g / (b + g))) = g / (a * b / (a + b) + g) / (a + b) := by field_simp; /-> ⊢ g * (b * a + g * (a + b)) = g * ((b + g) * a + g * b) -/ ring
  have : epre 0 0 m a b g = (√(π / (b + g)) * √(π / (a + b * (g / (b + g))))) ^ 3 * m.factorial * (g / (b + g) / (a + b * (g / (b + g)))) ^ m := by
    rw [div_pow (g / _)]; simp [epre, ov, -sqrt_div, -sqrt_div']; /-> ⊢ √(π / (b + g)) ^ 3 * (g / (b + g)) ^ m * (√(π / (a + b * (g / (b + g)))) ^ 3 * ↑m.factorial / (a + b * (g / (b + g))) ^ m) = … * ((g / (b + g)) ^ m / (a + b * (g / (b + g))) ^ m) -/ ring
  rw [this, e1, e2, e3, div_pow (g / _), ov]; /-> ⊢ (√(π / (a * b / (a + b) + g)) * √(π / (a + b))) ^ 3 * ↑m.factorial * ((g / (a * b / (a + b) + g)) ^ m / (a + b) ^ m) * … = √(π / (a * b / (a + b) + g)) ^ 3 * (√(π / (a + b)) ^ 3 * ↑m.factorial / (a + b) ^ m * ((g / (a * b / (a + b) + g)) ^ m * rexp (-(a * b / (a + b) * (z - y) ^ 2) * (g / (a * b / (a + b) + g))))) -/ ring⟩
end BH
end
end

-- Module Dat
section
noncomputable section
namespace BH
open Real Finset QM Numerics

def orb (n : ℕ) (a z co : ℕ → ℝ) (c : ℕ) : Fn := ∑ i ∈ range n, co i • prim c (a i) (z i)

theorem orb_apply (n a z co c x) : orb n a z co c x = ∑ i ∈ range n, co i * prim c (a i) (z i) x := by
  simp [orb]

theorem trial_orb {a : ℕ → ℝ} (ha : ∀ i, 0 < a i) (n z co c) : Trial (orb n a z co c) :=
  sub_trial.sum (fun i _ => trial_prim c _ (ha i)) _

theorem form_sums {V ι κ : Type} [AddCommGroup V] [Module ℝ V] {D : V → Prop} {B : V → V → ℝ} (h : IsForm D B)
    (s : Finset ι) (t : Finset κ) {u : ι → V} {v : κ → V}
    (hu : ∀ i, D (u i)) (hv : ∀ i, D (v i)) (x : ι → ℝ) (y : κ → ℝ) :
    B (∑ i ∈ s, x i • u i) (∑ j ∈ t, y j • v j) = ∑ i ∈ s, x i * ∑ j ∈ t, B (u i) (v j) * y j := by
  have hs := h.toIsSubspace.sum (s := t) (fun i _ => hv i) y
  --> hs : D (∑ a ∈ t, y a • v a)
  rw [h.sum_left (fun i _ => hu i) hs]
  --> ⊢ ∑ a ∈ s, x a * B (u a) (∑ a ∈ t, y a • v a) = ∑ i ∈ s, x i * ∑ j ∈ t, B (u i) (v j) * y j
  refine sum_congr rfl fun i _ => ?_
  --> i : ι;  x✝ : i ∈ s  ⊢ x i * B (u i) (∑ a ∈ t, y a • v a) = x i * ∑ j ∈ t, B (u i) (v j) * y j
  rw [h.symm _ _ (hu i) hs, h.sum_left (fun i _ => hv i) (hu i)]
  --> ⊢ x i * ∑ a ∈ t, y a * B (v a) (u i) = x i * ∑ j ∈ t, B (u i) (v j) * y j
  congr 1
  --> ⊢ ∑ a ∈ t, y a * B (v a) (u i) = ∑ j ∈ t, B (u i) (v j) * y j
  exact sum_congr rfl fun j _ => by rw [h.symm _ _ (hv j) (hu i), mul_comm]

theorem Axial.orb {B k} (h : Axial B k) {a b : ℕ → ℝ} (ha : ∀ i, 0 < a i) (hb : ∀ i, 0 < b i) (n n' z y co co' c d) :
    B (orb n a z co c) (orb n' b y co' d) = if c = d then
      ∑ i ∈ range n, co i * ∑ j ∈ range n', k (chm c) (a i) (z i) (b j) (y j) * co' j else 0 := by
  unfold BH.orb
  --> ⊢ B (∑ i ∈ range n, co i • prim c (a i) (z i)) (∑ i ∈ range n', co' i • prim d (b i) (y i)) = …
  rw [form_sums h.form _ _ (fun i => trial_prim c _ (ha i)) (fun i => trial_prim d _ (hb i))]
  --> ⊢ ∑ i ∈ range n, co i * ∑ j ∈ range n', B (prim c (a i) (z i)) (prim d (b j) (y j)) * co' j = …
  simp only [h.val _ _ _ _ _ _ (ha _) (hb _)]
  --> ⊢ ∑ x ∈ range n, co x * ∑ x_1 ∈ range n', (if c = d then k (chm c) (a x) (z x) (b x_1) (y x_1) else 0) * co' x_1 = …
  split_ifs <;> simp

theorem Axial.add {B k B' k'} (h : Axial B k) (h' : Axial B' k') :
    Axial (fun f g => B f g + B' f g) (fun m a z b y => k m a z b y + k' m a z b y) :=
  ⟨h.form.add h'.form, fun c d a z b y ha hb => by
    --> ⊢ B (prim c a z) (prim d b y) + B' (prim c a z) (prim d b y) = if c = d then k (chm c) a z b y + k' (chm c) a z b y else 0
    simp only [h.val c d a z b y ha hb, h'.val c d a z b y ha hb]; /-> ⊢ ((if c = d then k (chm c) a z b y else 0) + if c = d then k' (chm c) a z b y else 0) = … -/ split_ifs <;> simp⟩

theorem Axial.mul {B k} (t : ℝ) (h : Axial B k) :
    Axial (fun f g => t * B f g) (fun m a z b y => t * k m a z b y) :=
  ⟨h.form.mul t, fun c d a z b y ha hb => by
    --> ⊢ t * B (prim c a z) (prim d b y) = if c = d then t * k (chm c) a z b y else 0
    simp only [h.val c d a z b y ha hb]; /-> ⊢ (t * if c = d then k (chm c) a z b y else 0) = if c = d then t * k (chm c) a z b y else 0 -/ split_ifs <;> simp⟩

theorem Axial.sum {B : ℕ → Fn → Fn → ℝ} {k : ℕ → ℕ → ℝ → ℝ → ℝ → ℝ → ℝ} (n : ℕ) (h : ∀ i, Axial (B i) (k i)) :
    Axial (fun f g => ∑ i ∈ range n, B i f g) (fun m a z b y => ∑ i ∈ range n, k i m a z b y) := by
  induction n with
  --> ⊢ Axial (fun f g => ∑ i ∈ range 0, B i f g) fun m a z b y => ∑ i ∈ range 0, k i m a z b y
  | zero => simpa using axial_S.mul 0
  --> ih : Axial (fun f g => ∑ i ∈ range n, B i f g) fun m a z b y => ∑ i ∈ range n, k i m a z b y
  --> ⊢ Axial (fun f g => ∑ i ∈ range (n + 1), B i f g) fun m a z b y => ∑ i ∈ range (n + 1), k i m a z b y
  | succ n ih => simpa only [sum_range_succ] using ih.add (h n)

def AW (V : Fn) (k : ℕ → ℝ → ℝ → ℝ → ℝ → ℝ) : Prop := Weight V ∧ Axial (wf V) k

theorem AW.mul {V k} (t : ℝ) (h : AW V k) : AW (fun x => t * V x) (fun m a z b y => t * k m a z b y) := by
  have := h.1
  --> this : Weight V
  refine ⟨by fun_prop, ?_⟩
  --> ⊢ Axial (wf fun x => t * V x) fun m a z b y => t * k m a z b y
  have e : wf (fun x => t * V x) = fun f g => t * wf V f g := by
    funext f g; /-> f g : Space → ℝ  ⊢ wf (fun x => t * V x) f g = t * wf V f g -/ simp only [wf, mul_assoc, integral_const_mul]
  rw [e]; /-> ⊢ Axial (fun f g => t * wf V f g) fun m a z b y => t * k m a z b y -/ exact h.2.mul t

theorem wf_sum {V : ℕ → Fn} (n : ℕ) (h : ∀ i, Weight (V i)) {f g : Fn} (hf : Trial f) (hg : Trial g) :
    wf (fun x => ∑ i ∈ range n, V i x) f g = ∑ i ∈ range n, wf (V i) f g := by
  simp only [wf, sum_mul]
  --> ⊢ ∫ (x : Space), ∑ i ∈ range n, V i x * (f x * g x) = ∑ i ∈ range n, ∫ (x : Space), V i x * (f x * g x)
  exact integral_finsetSum _ fun i _ => by have := h i; /-> i : ℕ;  x✝ : i ∈ range n;  this : Weight (V i)  ⊢ Integrable (fun x => V i x * (f x * g x)) volume -/ fun_prop

theorem AW.sum {V : ℕ → Fn} {k : ℕ → ℕ → ℝ → ℝ → ℝ → ℝ → ℝ} (n : ℕ) (h : ∀ i, AW (V i) (k i)) :
    AW (fun x => ∑ i ∈ range n, V i x) (fun m a z b y => ∑ i ∈ range n, k i m a z b y) := by
  have h1 := fun i => (h i).1
  --> h1 : ∀ (i : ℕ), Weight (V i)
  have w : Weight fun x => ∑ i ∈ range n, V i x := by fun_prop
  refine ⟨w, form_wf w, fun c d a z b y ha hb => ?_⟩
  --> c d : ℕ;  a z b y : ℝ;  ha : 0 < a;  hb : 0 < b
  --> ⊢ wf (fun x => ∑ i ∈ range n, V i x) (prim c a z) (prim d b y) = if c = d then ∑ i ∈ range n, k i (chm c) a z b y else 0
  rw [wf_sum n h1 (trial_prim _ _ ha) (trial_prim _ _ hb)]
  --> ⊢ ∑ i ∈ range n, wf (V i) (prim c a z) (prim d b y) = if c = d then ∑ i ∈ range n, k i (chm c) a z b y else 0
  exact (Axial.sum n fun i => (h i).2).val c d a z b y ha hb

theorem aw_gs {g : ℝ} (hg : 0 < g) (X : ℝ) : AW (gs g X) (kG g X) :=
  ⟨weight_gs hg.le X, axial_G (by positivity) X⟩

theorem lg_pos (l) : 0 < lg l := lt_max_of_lt_right (by norm_num)
theorem ua_nonneg (A l) : 0 ≤ ua A l := mul_nonneg (abs_nonneg _) (abs_nonneg _)
theorem a1_gt (m i) : 1 / 64 < a1 m i := lt_max_of_lt_right (by norm_num)
theorem a1_pos (m i) : 0 < a1 m i := lt_max_of_lt_right (by norm_num)

def UA (A : ℕ) : Fn := fun x => ∑ l ∈ range 2, ua A l * gs (lg l) (Xn A) x
def UU : Fn := fun x => ∑ A ∈ range 4, UA A x

theorem orb_sum (n a z c) (s : Finset ℕ) (t : ℕ → ℝ) (co : ℕ → ℕ → ℝ) :
    orb n a z (fun i => ∑ k ∈ s, t k * co k i) c = ∑ k ∈ s, t k • orb n a z (co k) c := by
  simp only [orb, sum_smul, smul_sum, mul_smul]
  --> ⊢ ∑ x ∈ range n, ∑ x_1 ∈ s, t x_1 • co x_1 x • prim c (a x) (z x) = ∑ k ∈ s, ∑ x ∈ range n, t k • co k x • prim c (a x) (z x)
  exact sum_comm

def O1 (co : ℕ → ℕ → ℕ → ℝ) (c k : ℕ) : Fn := orb (n1 (chm c)) (a1 (chm c)) (z1 (chm c)) (co (chm c) k) c

@[fun_prop] theorem trial_O1 (co c k) : Trial (O1 co c k) := trial_orb (a1_pos _) ..

end BH
end
end

-- Module Poi
section
noncomputable section
namespace BH
open Real Finset QM Numerics Filter Topology

theorem lap_gauss {w : Fn} (hw : Test w) (t : ℝ) :
    ∫ x, exp (-t ^ 2 * ‖x - 0‖ ^ 2) * lap w x = ∫ x : Space, (4 * t^4 * ‖x‖^2 - 6 * t^2) * exp (-t^2 * ‖x‖^2) * w x := by
  have a0 : ax 0 = 0 := by ext k; fin_cases k <;> simp [ax]
  rcases eq_or_ne t 0 with rfl | ht
  --> ⊢ ∫ (x : Space), rexp (-0 ^ 2 * ‖x - 0‖ ^ 2) * lap w x = ∫ (x : Space), (4 * 0 ^ 4 * ‖x‖ ^ 2 - 6 * 0 ^ 2) * rexp (-0 ^ 2 * ‖x‖ ^ 2) * w x
  · have : ∀ k, ∫ x, pd (unit k) (pd (unit k) w) x = 0 := fun k => by
      --> k : Fin 3  ⊢ ∫ (x : Space), pd (unit k) (pd (unit k) w) x = 0
      simpa [pd] using by_parts (f := fun _ : Space => (1:ℝ)) (by fun_prop) (hw.pd (unit k)).trial (unit k)
    simp only [lap]; simp
    --> ⊢ ∫ (x : Space), ∑ k, pd (unit k) (pd (unit k) w) x = 0
    rw [integral_finsetSum _ (fun k _ => by fun_prop)]; /-> ⊢ ∑ i, ∫ (a : Space), pd (unit i) (pd (unit i) w) a = 0 -/ simp [this]
  --> ht : t ≠ 0
  have hg : Trial (gs (t^2) 0) := trial_gs 0 (by positivity)
  have hT : Tempered (gs (t^2) 0) := by unfold gs; /-> ⊢ Tempered fun x => rexp (-t ^ 2 * ‖x - ax 0‖ ^ 2) -/ fun_prop (disch := positivity)
  have h1 : ∀ k : Fin 3, ∫ x, gs (t^2) 0 x * pd (unit k) (pd (unit k) w) x
      = ∫ x : Space, (4 * t^4 * x k^2 - 2 * t^2) * gs (t^2) 0 x * w x := fun k => by
    --> k : Fin 3
    --> ⊢ ∫ (x : Space), gs (t ^ 2) 0 x * pd (unit k) (pd (unit k) w) x = ∫ (x : Space), (4 * t ^ 4 * x.ofLp k ^ 2 - 2 * t ^ 2) * gs (t ^ 2) 0 x * w x
    rw [by_parts hT (hw.pd _).trial]
    --> ⊢ -∫ (x : Space), pd (unit k) (gs (t ^ 2) 0) x * pd (unit k) w x = …
    simp only [pd_gs]
    --> ⊢ -∫ (x : Space), -2 * t ^ 2 * (x.ofLp k - (ax 0).ofLp k) * gs (t ^ 2) 0 x * pd (unit k) w x = …
    rw [by_parts (f := fun x => -2 * t^2 * (x k - ax 0 k) * gs (t^2) 0 x) (by fun_prop) hw.trial, neg_neg,
      pd_mul_gs (by fun_prop)]
    --> ⊢ ∫ (x : Space), (fun x => (pd (unit k) (fun x => …) x + -2 * t ^ 2 * (x.ofLp k - (ax 0).ofLp k) * (-2 * t ^ 2 * (x.ofLp k - (ax 0).ofLp k))) * gs (t ^ 2) 0 x) x * w x = …
    congr 1; ext x; simp only [pd_lin]; simp [a0]; left; left; /-> x : Space  ⊢ -(2 * t ^ 2) + 2 * t ^ 2 * x.ofLp k * (2 * t ^ 2 * x.ofLp k) = 4 * t ^ 4 * x.ofLp k ^ 2 - 2 * t ^ 2 -/ ring
  have e : ∀ x : Space, exp (-t^2 * ‖x‖^2) = gs (t^2) 0 x := fun x => by simp [gs, a0]
  simp only [sub_zero, e, lap, mul_sum]
  --> ⊢ ∫ (x : Space), ∑ i, gs (t ^ 2) 0 x * pd (unit i) (pd (unit i) w) x = ∫ (x : Space), (4 * t ^ 4 * ‖x‖ ^ 2 - 6 * t ^ 2) * gs (t ^ 2) 0 x * w x
  rw [integral_finsetSum _ (fun k _ => by fun_prop)]
  --> ⊢ ∑ i, ∫ (a : Space), gs (t ^ 2) 0 a * pd (unit i) (pd (unit i) w) a = …
  simp only [h1]
  --> ⊢ ∑ x, ∫ (x_1 : Space), (4 * t ^ 4 * x_1.ofLp x ^ 2 - 2 * t ^ 2) * gs (t ^ 2) 0 x_1 * w x_1 = …
  rw [← integral_finsetSum _ (fun k _ => by fun_prop)]
  --> ⊢ ∫ (a : Space), ∑ i, (4 * t ^ 4 * a.ofLp i ^ 2 - 2 * t ^ 2) * gs (t ^ 2) 0 a * w a = …
  congr 1; ext x; rw [nsq, Fin.sum_univ_three]; /-> x : Space  ⊢ (4 * t ^ 4 * x.ofLp 0 ^ 2 - 2 * t ^ 2) * gs (t ^ 2) 0 x * w x + (4 * t ^ 4 * x.ofLp 1 ^ 2 - 2 * t ^ 2) * gs (t ^ 2) 0 x * w x + (4 * t ^ 4 * x.ofLp 2 ^ 2 - 2 * t ^ 2) * gs (t ^ 2) 0 x * w x = (4 * t ^ 4 * (x.ofLp 0 ^ 2 + x.ofLp 1 ^ 2 + x.ofLp 2 ^ 2) - 6 * t ^ 2) * gs (t ^ 2) 0 x * w x -/ ring

theorem poisson0 {w : Fn} (hw : Test w) : ∫ x, 1 / ‖x‖ * lap w x = -4 * π * w 0 := by
  obtain ⟨hi, he⟩ := ir_fub 0 hw.lap.trial.rapid
  --> hi : IntegrableOn (fun t => ∫ (x : Space), rexp (-t ^ 2 * ‖x - 0‖ ^ 2) * lap w x) (Set.Ioi 0) volume
  --> he : ∫ (x : Space), 1 / ‖x - 0‖ * lap w x = 2 / √π * ∫ (t : ℝ) in Set.Ioi 0, ∫ (x : Space), rexp (-t ^ 2 * ‖x - 0‖ ^ 2) * lap w x
  simp only [lap_gauss hw] at hi he
  --> hi : IntegrableOn (fun t => ∫ (x : Space), (4 * t ^ 4 * ‖x‖ ^ 2 - 6 * t ^ 2) * rexp (-t ^ 2 * ‖x‖ ^ 2) * w x) (Set.Ioi 0) volume
  --> he : … = 2 / √π * ∫ (t : ℝ) in Set.Ioi 0, ∫ (x : Space), (4 * t ^ 4 * ‖x‖ ^ 2 - 6 * t ^ 2) * rexp (-t ^ 2 * ‖x‖ ^ 2) * w x
  simp only [sub_zero] at he
  --> he : ∫ (x : Space), 1 / ‖x‖ * lap w x = …
  have hc : Continuous w := hw.smooth.continuous
  have h1 := intervalIntegral_tendsto_integral_Ioi 0 hi tendsto_id
  --> h1 : Tendsto (fun i => ∫ (x : ℝ) in 0..id i, ∫ (x_1 : Space), (4 * x ^ 4 * ‖x_1‖ ^ 2 - 6 * x ^ 2) * rexp (-x ^ 2 * ‖x_1‖ ^ 2) * w x_1) atTop (𝓝 (∫ (x : ℝ) in Set.Ioi 0, ∫ (x_1 : Space), (4 * x ^ 4 * ‖x_1‖ ^ 2 - 6 * x ^ 2) * rexp (-x ^ 2 * ‖x_1‖ ^ 2) * w x_1 ∂volume))
  have h2 : ∀ T : ℝ, 0 < T → ∫ t in (0:ℝ)..T, ∫ x : Space, (4 * t^4 * ‖x‖^2 - 6 * t^2) * exp (-t^2 * ‖x‖^2) * w x
      = -2 * ∫ x : Space, exp (-1 * ‖x‖^2) * w (T⁻¹ • x) := fun T hT => by
    --> T : ℝ;  hT : 0 < T
    --> ⊢ ∫ (t : ℝ) in 0..T, ∫ (x : Space), (4 * t ^ 4 * ‖x‖ ^ 2 - 6 * t ^ 2) * rexp (-t ^ 2 * ‖x‖ ^ 2) * w x = -2 * ∫ (x : Space), rexp (-1 * ‖x‖ ^ 2) * w (T⁻¹ • x)
    rw [intervalIntegral.integral_of_le hT.le, integral_integral_swap]
    --> ⊢ ∫ (y : Space), ∫ (x : ℝ) in Set.Ioc 0 T, (4 * x ^ 4 * ‖y‖ ^ 2 - 6 * x ^ 2) * rexp (-x ^ 2 * ‖y‖ ^ 2) * w y ∂volume = …
    · have : ∀ x : Space, ∫ t in Set.Ioc 0 T, (4 * t^4 * ‖x‖^2 - 6 * t^2) * exp (-t^2 * ‖x‖^2) * w x
          = -2 * T^3 * (exp (-1 * ‖T • x‖^2) * w (T⁻¹ • T • x)) := fun x => by
        --> x : Space
        --> ⊢ ∫ (t : ℝ) in Set.Ioc 0 T, (4 * t ^ 4 * ‖x‖ ^ 2 - 6 * t ^ 2) * rexp (-t ^ 2 * ‖x‖ ^ 2) * w x = -2 * T ^ 3 * (rexp (-1 * ‖T • x‖ ^ 2) * w (T⁻¹ • T • x))
        rw [← intervalIntegral.integral_of_le hT.le,
          intervalIntegral.integral_eq_sub_of_hasDerivAt (f := fun t => -2 * t^3 * exp (-t^2 * ‖x‖^2) * w x)]
        --> ⊢ -2 * T ^ 3 * rexp (-T ^ 2 * ‖x‖ ^ 2) * w x - -2 * 0 ^ 3 * rexp (-0 ^ 2 * ‖x‖ ^ 2) * w x = …
        · simp [norm_smul, mul_pow, hT.ne']; /-> ⊢ 2 * T ^ 3 * rexp (-(T ^ 2 * ‖x‖ ^ 2)) * w x = 2 * T ^ 3 * (rexp (-(T ^ 2 * ‖x‖ ^ 2)) * w x) -/ ring
        --> ⊢ ∀ x_1 ∈ Set.uIcc 0 T, HasDerivAt (fun t => -2 * t ^ 3 * rexp (-t ^ 2 * ‖x‖ ^ 2) * w x) ((4 * x_1 ^ 4 * ‖x‖ ^ 2 - 6 * x_1 ^ 2) * rexp (-x_1 ^ 2 * ‖x‖ ^ 2) * w x) x_1
        · intro t _
          --> t : ℝ;  a✝ : t ∈ Set.uIcc 0 T
          --> ⊢ HasDerivAt … ((4 * t ^ 4 * ‖x‖ ^ 2 - 6 * t ^ 2) * rexp (-t ^ 2 * ‖x‖ ^ 2) * w x) t
          refine ((((hasDerivAt_pow 3 t).const_mul (-2)).mul (((hasDerivAt_pow 2 t).neg.mul_const (‖x‖^2)).exp)).mul_const (w x)).congr_deriv ?_
          --> ⊢ (-2 * (↑3 * t ^ (3 - 1)) * rexp ((-fun x => x ^ 2) t * ‖x‖ ^ 2) + -2 * t ^ 3 * (rexp ((-fun x => x ^ 2) t * ‖x‖ ^ 2) * (-(↑2 * t ^ (2 - 1)) * ‖x‖ ^ 2))) * w x = … * w x
          simp only [Pi.neg_apply]; push_cast; /-> ⊢ (-2 * (3 * t ^ 2) * rexp (-t ^ 2 * ‖x‖ ^ 2) + -2 * t ^ 3 * (rexp (-t ^ 2 * ‖x‖ ^ 2) * (-(2 * t ^ 1) * ‖x‖ ^ 2))) * w x = … -/ ring
        --> ⊢ IntervalIntegrable (fun x_1 => (4 * x_1 ^ 4 * ‖x‖ ^ 2 - 6 * x_1 ^ 2) * rexp (-x_1 ^ 2 * ‖x‖ ^ 2) * w x) volume 0 T
        · exact Continuous.intervalIntegrable (by fun_prop) _ _
      simp only [this]
      --> ⊢ ∫ (y : Space), -2 * T ^ 3 * (rexp (-1 * ‖T • y‖ ^ 2) * w (T⁻¹ • T • y)) = …
      rw [integral_const_mul, Measure.integral_comp_smul_of_nonneg volume (fun x : Space => exp (-1 * ‖x‖^2) * w (T⁻¹ • x)) T (hR := hT.le)]
      --> ⊢ -2 * T ^ 3 * (T ^ Module.finrank ℝ Space)⁻¹ • … = -2 * ∫ (x : Space), rexp (-1 * ‖x‖ ^ 2) * w (T⁻¹ • x)
      simp only [finrank_euclideanSpace_fin, smul_eq_mul]
      --> ⊢ -2 * T ^ 3 * ((T ^ 3)⁻¹ * …) = …
      field_simp
    --> ⊢ Integrable (Function.uncurry fun x x_1 => (4 * x ^ 4 * ‖x_1‖ ^ 2 - 6 * x ^ 2) * rexp (-x ^ 2 * ‖x_1‖ ^ 2) * w x_1) ((volume.restrict (Set.Ioc 0 T)).prod volume)
    · rw [Measure.restrict_prod_eq_prod_univ]
      --> ⊢ Integrable … ((volume.prod volume).restrict (Set.Ioc 0 T ×ˢ Set.univ))
      refine IntegrableOn.of_forall_diff_eq_zero (s := Set.Icc 0 T ×ˢ tsupport w) ?_ (measurableSet_Ioc.prod .univ) ?_
      --> ⊢ IntegrableOn … (Set.Icc 0 T ×ˢ tsupport w) (volume.prod volume)
      · exact ContinuousOn.integrableOn_compact (isCompact_Icc.prod hw.compact) (Continuous.continuousOn (by unfold Function.uncurry; /-> ⊢ Continuous fun a => (fun x x_1 => …) a.1 a.2 -/ fun_prop))
      --> ⊢ ∀ x ∈ Set.Ioc 0 T ×ˢ Set.univ \ Set.Icc 0 T ×ˢ tsupport w, Function.uncurry (fun x x_1 => …) x = 0
      · rintro ⟨t, x⟩ ⟨⟨h, -⟩, h'⟩
        --> t : ℝ;  x : Space;  h' : (t, x) ∉ Set.Icc 0 T ×ˢ tsupport w;  h : (t, x).1 ∈ Set.Ioc 0 T
        --> ⊢ Function.uncurry … (t, x) = 0
        have : w x = 0 := image_eq_zero_of_notMem_tsupport fun hx => h' ⟨⟨h.1.le, h.2⟩, hx⟩
        simp [this]
  obtain ⟨B, hB⟩ := hc.bounded_above_of_compact_support hw.compact
  --> B : ℝ;  hB : ∀ (x : Space), ‖w x‖ ≤ B
  have hG := GaussianFourier.integral_rexp_neg_mul_sq_norm (V := Space) one_pos
  --> hG : ∫ (v : Space), rexp (-1 * ‖v‖ ^ 2) = (π / 1) ^ (↑(Module.finrank ℝ Space) / 2)
  have h3 : Tendsto (fun T : ℝ => ∫ x : Space, exp (-1 * ‖x‖^2) * w (T⁻¹ • x)) atTop (𝓝 (∫ x : Space, exp (-1 * ‖x‖^2) * w 0)) := by
    refine tendsto_integral_filter_of_dominated_convergence (fun x : Space => exp (-1 * ‖x‖^2) * B)
      (.of_forall fun T => Continuous.aestronglyMeasurable (by fun_prop)) (.of_forall fun T => .of_forall fun x => ?_) ?_ (.of_forall fun x => ?_)
    --> T : ℝ;  x : Space  ⊢ ‖rexp (-1 * ‖x‖ ^ 2) * w (T⁻¹ • x)‖ ≤ rexp (-1 * ‖x‖ ^ 2) * B
    · rw [norm_mul, norm_of_nonneg (exp_pos _).le]; gcongr; /-> ⊢ ‖w (T⁻¹ • x)‖ ≤ B -/ exact hB _
    --> ⊢ Integrable (fun x => rexp (-1 * ‖x‖ ^ 2) * B) volume
    · exact (Integrable.of_integral_ne_zero (by rw [hG]; positivity)).mul_const _
    --> x : Space
    --> ⊢ Tendsto (fun n => rexp (-1 * ‖x‖ ^ 2) * w (n⁻¹ • x)) atTop (𝓝 (rexp (-1 * ‖x‖ ^ 2) * w 0))
    · refine ((hc.tendsto 0).comp ?_).const_mul _
      --> ⊢ Tendsto (fun n => n⁻¹ • x) atTop (𝓝 0)
      simpa using (tendsto_inv_atTop_zero (𝕜 := ℝ)).smul_const x
  have h4 := tendsto_nhds_unique h1 ((h3.const_mul (-2)).congr' ((eventually_gt_atTop 0).mono fun T hT => (h2 T hT).symm))
  --> h4 : ∫ (x : ℝ) in Set.Ioi 0, ∫ (x_1 : Space), (4 * x ^ 4 * ‖x_1‖ ^ 2 - 6 * x ^ 2) * rexp (-x ^ 2 * ‖x_1‖ ^ 2) * w x_1 ∂volume = -2 * ∫ (x : Space), rexp (-1 * ‖x‖ ^ 2) * w 0
  rw [he, h4, integral_mul_const, hG]
  --> ⊢ 2 / √π * (-2 * ((π / 1) ^ (↑(Module.finrank ℝ Space) / 2) * w 0)) = -4 * π * w 0
  have : (π / 1) ^ ((Module.finrank ℝ Space : ℝ) / 2) = π * √π := by
    rw [finrank_euclideanSpace_fin, div_one, show ((3:ℕ):ℝ) / 2 = 1 + 1/2 by norm_num, rpow_add pi_pos, rpow_one, sqrt_eq_rpow]
  rw [this]; field_simp; /-> ⊢ -(2 ^ 2 * w 0) = -(w 0 * 4) -/ ring

theorem poisson {w : Fn} (hw : Test w) (x : Space) : ∫ y, lap w y / ‖x - y‖ = -4 * π * w x := …  -- left out, as it's proved elsewhere

theorem tf_eq {f g : Fn} (hf : Trial f) (hg : Trial g) : tf f g = ∑ k, (∫ x, pd (unit k) f x * pd (unit k) g x) / 2 := by
  rw [tf, form₁_eq (by fun_prop) hf hg]; simp

theorem form₁_tf {V f g : Fn} (hV : Weight V) (hf : Trial f) (hg : Trial g) : form₁ V f g = tf f g + wf V f g := by
  rw [tf_eq hf hg, form₁_eq hV hf hg, wf]

theorem tf_nonneg {f : Fn} (hf : Trial f) : 0 ≤ tf f f := by
  rw [tf_eq hf hf]; exact sum_nonneg fun k _ => div_nonneg (integral_nonneg fun x => mul_self_nonneg _) zero_le_two

theorem dualT {g w : Fn} (hg : Trial g) (hw : Trial w) : 2 * ip g w ≤ tf w w + cf g g / (2 * π) := by
  have key : ∀ w, Test w → ∀ s : ℝ, 2 * s * ip g w ≤ s^2 * tf w w + cf g g / (2 * π) := fun w hw s => by
    --> hw✝ : Trial w✝;  hw : Test w;  s : ℝ  ⊢ 2 * s * ip g w ≤ s ^ 2 * tf w w + cf g g / (2 * π)
    have hl := hw.lap
    --> hl : Test (lap w)
    have h := coulomb_tangent_le (g := fun x => -s / 2 * lap w x) hg.rapid (by fun_prop)
    --> h : (2 * ∫ (x : Space) (y : Space), g x * (-s / 2 * lap w y) / ‖x - y‖) - ∫ (x : Space) (y : Space), -s / 2 * lap w x * (-s / 2 * lap w y) / ‖x - y‖ ≤ ∫ (x : Space) (y : Space), g x * g y / ‖x - y‖
    have e : ∀ (c : ℝ) x, ∫ y, c * (-s / 2 * lap w y) / ‖x - y‖ = 2 * π * s * (c * w x) := fun c x => by
      --> c : ℝ;  x : Space  ⊢ ∫ (y : Space), c * (-s / 2 * lap w y) / ‖x - y‖ = 2 * π * s * (c * w x)
      simp only [mul_div_assoc, integral_const_mul, poisson hw]; /-> ⊢ c * (-s / 2 * (-4 * π * w x)) = 2 * π * s * (c * w x) -/ ring
    simp only [e] at h
    --> h : (2 * ∫ (x : Space), 2 * π * s * (g x * w x)) - ∫ (x : Space), 2 * π * s * (-s / 2 * lap w x * w x) ≤ …
    have e2 : ∫ x, -s / 2 * lap w x * w x = s * tf w w := by
      simp only [mul_assoc, integral_const_mul, lap, sum_mul]
      --> ⊢ -s / 2 * ∫ (a : Space), ∑ i, pd (unit i) (pd (unit i) w) a * w a = s * tf w w
      rw [tf_eq hw.trial hw.trial, integral_finsetSum _ (fun k _ => by fun_prop), mul_sum, mul_sum]
      --> ⊢ ∑ i, -s / 2 * ∫ (a : Space), pd (unit i) (pd (unit i) w) a * w a = ∑ i, s * ((∫ (x : Space), pd (unit i) w x * pd (unit i) w x) / 2)
      refine sum_congr rfl fun k _ => ?_
      --> k : Fin 3;  x✝ : k ∈ univ
      --> ⊢ -s / 2 * ∫ (a : Space), pd (unit k) (pd (unit k) w) a * w a = s * ((∫ (x : Space), pd (unit k) w x * pd (unit k) w x) / 2)
      rw [by_parts (f := pd (unit k) w) (by fun_prop) hw.trial]; /-> ⊢ … = s * ((-∫ (x : Space), pd (unit k) (pd (unit k) w) x * w x) / 2) -/ ring
    rw [integral_const_mul, integral_const_mul, e2] at h
    --> h : 2 * (2 * π * s * ∫ (a : Space), g a * w a) - 2 * π * s * (s * tf w w) ≤ …
    have e3 : cf g g = ∫ x, ∫ y, g x * g y / ‖x - y‖ := by simp only [cf, inter, mul_one_div]
    rw [← e3] at h
    --> h : 2 * (2 * π * s * ∫ (a : Space), g a * w a) - 2 * π * s * (s * tf w w) ≤ cf g g
    rw [← sub_le_iff_le_add', le_div_iff₀ (by positivity), ip]; /-> ⊢ ((2 * s * ∫ (x : Space), g x * w x) - s ^ 2 * tf w w) * (2 * π) ≤ cf g g -/ linarith
  refine le_of_forall_pos_le_add fun ε hε => ?_
  --> ε : ℝ;  hε : 0 < ε  ⊢ 2 * ip g w ≤ tf w w + cf g g / (2 * π) + ε
  have c0 : 0 ≤ cf g g / (2 * π) := by simpa using key (fun _ => 0) ⟨contDiff_const, HasCompactSupport.zero⟩ 0
  obtain ⟨C, hC⟩ : ∃ C, C = cf g g / (2 * π) + ε := ⟨_, rfl⟩
  have Cp : 0 < C := by linarith
  have := hw.le_form₁ (v := fun _ => 0) (s := {()}) (u := fun _ => g) (c := fun _ => -(1 / C)) (e := 0) (by fun_prop) (fun _ _ => by fun_prop) (fun w hw => by
    --> hw✝ : Trial w✝;  hw : Test w
    --> ⊢ (0 * ∫ (x : Space), w x ^ 2) - ∑ a ∈ {()}, -(1 / C) * (∫ (x : Space), g x * w x) ^ 2 ≤ form₁ (fun x => 0) w w
    simp only [zero_mul, sum_singleton, neg_mul, zero_sub, neg_neg]
    --> ⊢ 1 / C * (∫ (x : Space), g x * w x) ^ 2 ≤ form₁ (fun x => 0) w w
    have := discrim_le_zero (a := tf w w) (b := -2 * ip g w) (c := C) fun s => by have := key w hw s; /-> s : ℝ;  this : 2 * s * ip g w ≤ s ^ 2 * tf w w + cf g g / (2 * π)  ⊢ 0 ≤ tf w w * (s * s) + -2 * ip g w * s + C -/ nlinarith
    --> this : discrim (tf w w) (-2 * ip g w) C ≤ 0
    rw [one_div, inv_mul_le_iff₀ Cp]; unfold discrim tf ip at this; /-> this : (-2 * ∫ (x : Space), g x * w x) ^ 2 - 4 * form₁ (fun x => 0) w w * C ≤ 0  ⊢ (∫ (x : Space), g x * w x) ^ 2 ≤ C * form₁ (fun x => 0) w w -/ nlinarith)
  --> this : (0 * ∫ (x : Space), w x ^ 2) - ∑ a ∈ {()}, -(1 / C) * (∫ (x : Space), g x * w x) ^ 2 ≤ form₁ (fun x => 0) w w
  simp only [zero_mul, sum_singleton, neg_mul, zero_sub, neg_neg] at this
  --> this : 1 / C * (∫ (x : Space), g x * w x) ^ 2 ≤ form₁ (fun x => 0) w w
  rw [one_div, inv_mul_le_iff₀ Cp] at this
  --> this : (∫ (x : Space), g x * w x) ^ 2 ≤ C * form₁ (fun x => 0) w w
  rw [add_assoc, ← hC]
  --> ⊢ 2 * ip g w ≤ tf w w + C
  refine le_of_mul_le_mul_left ?_ Cp
  --> ⊢ C * (2 * ip g w) ≤ C * (tf w w + C)
  have h2 := sq_nonneg (ip g w - C)
  --> h2 : 0 ≤ (ip g w - C) ^ 2
  unfold tf ip at *; /-> key : ∀ (w : Space → ℝ), Test w → ∀ (s : ℝ), 2 * s * ∫ (x : Space), g x * w x ≤ s ^ 2 * form₁ (fun x => 0) w w + cf g g / (2 * π);  h2 : 0 ≤ ((∫ (x : Space), g x * w x) - C) ^ 2  ⊢ C * (2 * ∫ (x : Space), g x * w x) ≤ C * (form₁ (fun x => 0) w w + C) -/ nlinarith

theorem dualV {g w : Fn} (X : ℝ) (hg : Trial g) (hw : Trial w) : 2 * ip g w ≤ wf (ir X) w w + wf (rr X) g g := by
  have h1 := weight_ir X; have h2 := weight_rr X
  --> h1 : Weight (ir X);  h2 : Weight (rr X)
  unfold ip wf
  --> ⊢ 2 * ∫ (x : Space), g x * w x ≤ (∫ (x : Space), ir X x * (w x * w x)) + ∫ (x : Space), rr X x * (g x * g x)
  rw [← integral_const_mul, ← integral_add (by fun_prop) (by fun_prop)]
  --> ⊢ ∫ (a : Space), 2 * (g a * w a) ≤ ∫ (a : Space), ir X a * (w a * w a) + rr X a * (g a * g a)
  refine integral_mono_ae (by fun_prop) (by fun_prop) ?_
  --> ⊢ (fun a => 2 * (g a * w a)) ≤ᵐ[volume] fun a => ir X a * (w a * w a) + rr X a * (g a * g a)
  filter_upwards [Measure.ae_ne volume (ax X)] with x hx
  --> x : Space;  hx : x ≠ ax X  ⊢ 2 * (g x * w x) ≤ ir X x * (w x * w x) + rr X x * (g x * g x)
  have : 0 < ‖x - ax X‖ := norm_pos_iff.2 (sub_ne_zero.2 hx)
  unfold ir rr; field_simp; /-> ⊢ 2 * g x * w x * ‖x - ax X‖ ≤ w x ^ 2 + g x ^ 2 * ‖x - ax X‖ ^ 2 -/ nlinarith [sq_nonneg (w x - ‖x - ax X‖ * g x)]

theorem dualU {U u w : Fn} (hU : Trial U) (hu : Trial u) (hw : Trial w) : 2 * wf U u w ≤ wf (fun x => U x * U x) u u + ip w w := by
  unfold ip wf
  --> ⊢ 2 * ∫ (x : Space), U x * (u x * w x) ≤ (∫ (x : Space), (fun x => U x * U x) x * (u x * u x)) + ∫ (x : Space), w x * w x
  rw [← integral_const_mul, ← integral_add (by fun_prop) (by fun_prop)]
  --> ⊢ ∫ (a : Space), 2 * (U a * (u a * w a)) ≤ ∫ (a : Space), (fun x => U x * U x) a * (u a * u a) + w a * w a
  refine integral_mono (by fun_prop) (by fun_prop) fun x => ?_
  --> x : Space  ⊢ 2 * (U x * (u x * w x)) ≤ (fun x => U x * U x) x * (u x * u x) + w x * w x
  dsimp only; /-> ⊢ 2 * (U x * (u x * w x)) ≤ U x * U x * (u x * u x) + w x * w x -/ nlinarith [sq_nonneg (w x - U x * u x)]

theorem ims {v : Fn} (hv : Trial v) {l : ℝ} (hl : 0 < l) (X : ℝ) :
    tf (fun x => gs l X x * v x) (fun x => gs l X x * v x) ≤ tf v v + 3 * l * ip (fun x => gs l X x * v x) (fun x => gs l X x * v x) := by
  have hJ := trial_gs X hl
  --> hJ : Trial (gs l X)
  obtain ⟨w, e⟩ : ∃ w : Fn, w = fun x => gs l X x * v x := ⟨_, rfl⟩
  have hw : Trial w := by rw [e]; /-> ⊢ Trial fun x => gs l X x * v x -/ fun_prop
  rw [← e, tf_eq hw hw, tf_eq hv hv]
  --> ⊢ ∑ k, (∫ (x : Space), pd (unit k) w x * pd (unit k) w x) / 2 ≤ ∑ k, (∫ (x : Space), pd (unit k) v x * pd (unit k) v x) / 2 + 3 * l * ip w w
  have : ∀ k : Fin 3, (∫ x, pd (unit k) w x * pd (unit k) w x) ≤ (∫ x, pd (unit k) v x * pd (unit k) v x) + 2 * l * ip w w := fun k => by
    --> k : Fin 3  ⊢ ∫ (x : Space), pd (unit k) w x * pd (unit k) w x ≤ … + 2 * l * ip w w
    obtain ⟨w2, e2⟩ : ∃ w2 : Fn, w2 = fun x => w x * w x := ⟨_, rfl⟩
    have hw2 : Trial w2 := by rw [e2]; /-> ⊢ Trial fun x => w x * w x -/ fun_prop
    have b := by_parts (f := fun x : Space => 2 * l * (x k - ax X k)) (by fun_prop) hw2 (unit k)
    --> b : ∫ (x : Space), 2 * l * (x.ofLp k - (ax X).ofLp k) * pd (unit k) w2 x = -∫ (x : Space), pd (unit k) (fun x => 2 * l * (x.ofLp k - (ax X).ofLp k)) x * w2 x
    simp only [pd_lin] at b
    --> b : ∫ (x : Space), 2 * l * (x.ofLp k - (ax X).ofLp k) * pd (unit k) w2 x = -∫ (x : Space), 2 * l * w2 x
    rw [integral_const_mul] at b
    --> b : ∫ (x : Space), 2 * l * (x.ofLp k - (ax X).ofLp k) * pd (unit k) w2 x = -(2 * l * ∫ (a : Space), w2 a)
    have m : ∫ x, (pd (unit k) w x * pd (unit k) w x + 2 * l * (x k - ax X k) * pd (unit k) w2 x) ≤ ∫ x, pd (unit k) v x * pd (unit k) v x := by
      refine integral_mono_ae (by fun_prop) (by fun_prop) ?_
      --> ⊢ (fun x => …) ≤ᵐ[volume] fun x => pd (unit k) v x * pd (unit k) v x
      filter_upwards [hv.ae_differentiableAt, hw.ae_differentiableAt] with x dv dw
      --> x : Space;  dv : DifferentiableAt ℝ v x;  dw : DifferentiableAt ℝ w x
      --> ⊢ … ≤ pd (unit k) v x * pd (unit k) v x
      rw [e2, pd_mul dw dw, e, pd_mul (diff_gs l X x) dv, pd_gs]
      have j1 : gs l X x ≤ 1 := exp_le_one_iff.2 (by nlinarith [sq_nonneg ‖x - ax X‖])
      have j0 : 0 < gs l X x := exp_pos _
      have j2 : 0 ≤ (1 - gs l X x ^ 2) * pd (unit k) v x ^ 2 := mul_nonneg (by nlinarith) (sq_nonneg _)
      dsimp only
      linarith [sq_nonneg (2 * l * (x k - ax X k) * gs l X x * v x)]
    rw [integral_add (by fun_prop) (by fun_prop), b, e2] at m
    --> m : (∫ (a : Space), pd (unit k) w a * pd (unit k) w a) + -(2 * l * ∫ (a : Space), (fun x => w x * w x) a) ≤ …
    unfold ip; /-> ⊢ … ≤ … + 2 * l * ∫ (x : Space), w x * w x -/ linarith
  simp only [Fin.sum_univ_three]; /-> ⊢ (∫ (x : Space), pd (unit 0) w x * pd (unit 0) w x) / 2 + (∫ (x : Space), pd (unit 1) w x * pd (unit 1) w x) / 2 + (∫ (x : Space), pd (unit 2) w x * pd (unit 2) w x) / 2 ≤ (∫ (x : Space), pd (unit 0) v x * pd (unit 0) v x) / 2 + (∫ (x : Space), pd (unit 1) v x * pd (unit 1) v x) / 2 + (∫ (x : Space), pd (unit 2) v x * pd (unit 2) v x) / 2 + 3 * l * ip w w -/ linarith [this 0, this 1, this 2]

theorem _root_.QM.IsForm.addl {B : Fn → Fn → ℝ} (h : IsForm Trial B) (t : ℝ) {f g w : Fn} (hf : Trial f) (hg : Trial g) (hw : Trial w) :
    B (t • f + g) w = t * B f w + B g w := by
  rw [h.symm _ _ (h.closed t f g hf hg) hw, h.linear w hw t f g hf hg, h.symm _ _ hw hf, h.symm _ _ hw hg]

theorem _root_.QM.IsForm.sq2 {B : Fn → Fn → ℝ} (h : IsForm Trial B) (t : ℝ) {f g : Fn} (hf : Trial f) (hg : Trial g) :
    B (t • f + g) (t • f + g) = t^2 * B f f + 2 * t * B g f + B g g := by
  rw [h.addl t hf hg (h.closed t f g hf hg), h.linear _ hf t f g hf hg, h.linear _ hg t f g hf hg, h.symm _ _ hf hg]; /-> ⊢ t * (t * B f f + B g f) + (t * B g f + B g g) = t ^ 2 * B f f + 2 * t * B g f + B g g -/ ring

def hyA (X : ℝ) (f g : Fn) : ℝ := tf f g + -14 * wf (ir X) f g + 98 / 81 * ip f g

theorem trace_trick {ι : Type} (s : Finset ι) (u : ι → Fn) (hu : ∀ i, Trial (u i)) (X : ℝ)
    (gram : ∀ c : ι → ℝ, ∑ i ∈ s, ∑ j ∈ s, c i * ip (u i) (u j) * c j ≤ ∑ i ∈ s, c i ^ 2)
    {w : Fn} (hw : Trial w) (o : ∀ i ∈ s, ip (u i) w = 0) :
    0 ≤ hyA X w w + (14504 / 27 + ∑ i ∈ s, hyA X (u i) (u i)) * ip w w := by
  have z : (0:ℝ) < 14 := by norm_num
  let h := fun q (x : Space) => hydrogenState 14 q (x - ax X)
  let k := fun q : ℕ × ℤ × ℕ => bohrLevel 14 8 - bohrLevel 14 (q.2.2 + q.1)
  have hh : ∀ q ∈ hydrogenShells 8, Trial (h q) := fun q hq => by
    --> q : ℕ × ℤ × ℕ;  hq : q ∈ hydrogenShells 8  ⊢ Trial (h q)
    have := trial_hydrogenState z hq
    --> this : Trial (hydrogenState 14 q)
    simp only [h]; /-> ⊢ Trial fun x => hydrogenState 14 q (x - ax X) -/ fun_prop
  have hy : ∀ f, Trial f → 0 ≤ hyA X f f + ∑ q ∈ hydrogenShells 8, k q * ip (h q) f ^ 2 := fun f hf => by
    --> f : Space → ℝ;  hf : Trial f  ⊢ 0 ≤ hyA X f f + ∑ q ∈ hydrogenShells 8, k q * ip (h q) f ^ 2
    have := hf.le_form₁ (u := h) (by fun_prop) (fun q hq => by have := hh q hq; fun_prop) (fun g hg => hydrogen_shells z (ax X) 8 hg)
    --> this : (bohrLevel 14 8 * ∫ (x : Space), f x ^ 2) - ∑ a ∈ hydrogenShells 8, (bohrLevel 14 8 - bohrLevel 14 (a.2.2 + a.1)) * (∫ (x : Space), h a x * f x) ^ 2 ≤ form₁ (fun x => -14 / ‖x - ax X‖) f f
    rw [form₁_tf (by fun_prop) hf hf] at this
    --> this : … ≤ tf f f + wf (fun x => -14 / ‖x - ax X‖) f f
    have e : wf (fun x => -14 / ‖x - ax X‖) f f = -14 * wf (ir X) f f := by
      unfold wf ir; rw [← integral_const_mul]; congr 1; ext x; /-> x : Space  ⊢ (fun x => -14 / ‖x - ax X‖) x * (f x * f x) = -14 * (1 / ‖x - ax X‖ * (f x * f x)) -/ ring
    have e2 : bohrLevel 14 8 * ∫ x, f x ^ 2 = -(98/81) * ip f f := by simp only [ip, sq, bohrLevel]; /-> ⊢ -(14 / (↑8 + 1) * (14 / (↑8 + 1))) / 2 * ∫ (x : Space), f x * f x = -(98 / 81) * ∫ (x : Space), f x * f x -/ norm_num
    rw [e, e2] at this
    --> this : -(98 / 81) * ip f f - … ≤ tf f f + -14 * wf (ir X) f f
    simp only [hyA, k, ip] at this ⊢; /-> this : (-(98 / 81) * ∫ (x : Space), f x * f x) - … ≤ tf f f + -14 * wf (ir X) f f  ⊢ 0 ≤ (tf f f + -14 * wf (ir X) f f + 98 / 81 * ∫ (x : Space), f x * f x) + ∑ q ∈ hydrogenShells 8, (bohrLevel 14 8 - bohrLevel 14 (q.2.2 + q.1)) * (∫ (x : Space), h q x * f x) ^ 2 -/ linarith
  have tr : ∑ q ∈ hydrogenShells 8, k q = 14504 / 27 := by
    rw [sum_hydrogenShells]; simp only [k, sum_const, card_range]
    --> ⊢ ∑ x ∈ range 8, (2 * x + 1) • ∑ x_1 ∈ range (8 - x), (bohrLevel 14 8 - bohrLevel 14 (x_1 + x)) = 14504 / 27
    norm_num [sum_range_succ, bohrLevel]
  have b : ∀ q ∈ hydrogenShells 8, k q * ip (h q) w ^ 2 ≤ (k q - ∑ i ∈ s, k q * ip (h q) (u i) ^ 2) * ip w w := fun q hq => by
    --> q : ℕ × ℤ × ℕ;  hq : q ∈ hydrogenShells 8
    --> ⊢ k q * ip (h q) w ^ 2 ≤ (k q - ∑ i ∈ s, k q * ip (h q) (u i) ^ 2) * ip w w
    have k0 : 0 ≤ k q := by
      have : ((q.2.2 + q.1 : ℕ) : ℝ) ≤ (8:ℕ) := Nat.cast_le.2 (mem_filter.1 hq).2.2.le
      simp only [k, bohrLevel, sub_nonneg]; /-> ⊢ -(14 / (↑(q.2.2 + q.1) + 1)) ^ 2 / 2 ≤ -(14 / (↑8 + 1)) ^ 2 / 2 -/ gcongr
    have n : ip (h q) (h q) = 1 := by
      have := hydrogenState_orthonormal z hq hq
      --> this : ∫ (x : Space), hydrogenState 14 q x * hydrogenState 14 q x = if q = q then 1 else 0
      rw [if_pos rfl] at this
      --> this : ∫ (x : Space), hydrogenState 14 q x * hydrogenState 14 q x = 1
      rw [← this]; /-> ⊢ ip (h q) (h q) = ∫ (x : Space), hydrogenState 14 q x * hydrogenState 14 q x -/ exact integral_sub_right_eq_self (fun x => hydrogenState 14 q x * hydrogenState 14 q x) _
    have := discrim_le_zero (a := ip w w) (b := 2 * ip (h q) w) (c := 1 - ∑ i ∈ s, ip (h q) (u i) ^ 2) fun t => by
      --> t : ℝ  ⊢ 0 ≤ ip w w * (t * t) + 2 * ip (h q) w * t + (1 - ∑ i ∈ s, ip (h q) (u i) ^ 2)
      have ht := sub_trial.closed t w (h q) hw (hh q hq)
      --> ht : Trial (t • w + h q)
      have := bessel_of_gram_le s (fun i _ => (hu i).rapid.memLp) gram (ht.rapid.memLp)
      --> this : ∑ i ∈ s, (∫ (x : Space), u i x * (t • w + h q) x) ^ 2 ≤ ∫ (x : Space), (t • w + h q) x ^ 2
      have e : ∀ i ∈ s, (∫ x, u i x * (t • w + h q) x) ^ 2 = ip (h q) (u i) ^ 2 := fun i hi => by
        --> i : ι;  hi : i ∈ s  ⊢ (∫ (x : Space), u i x * (t • w + h q) x) ^ 2 = ip (h q) (u i) ^ 2
        rw [← ip, form_ip.linear _ (hu i) t _ _ hw (hh q hq), o i hi, form_ip.symm _ _ (hu i) (hh q hq)]; /-> ⊢ (t * 0 + ip (h q) (u i)) ^ 2 = ip (h q) (u i) ^ 2 -/ simp
      rw [sum_congr rfl e] at this
      --> this : ∑ x ∈ s, ip (h q) (u x) ^ 2 ≤ ∫ (x : Space), (t • w + h q) x ^ 2
      have e2 := form_ip.sq2 t hw (hh q hq)
      --> e2 : ip (t • w + h q) (t • w + h q) = t ^ 2 * ip w w + 2 * t * ip (h q) w + ip (h q) (h q)
      rw [n, ip] at e2
      --> e2 : ∫ (x : Space), (t • w + h q) x * (t • w + h q) x = t ^ 2 * ip w w + 2 * t * ip (h q) w + 1
      simp only [← sq] at e2
      --> e2 : ∫ (x : Space), (t • w + h q) x ^ 2 = t ^ 2 * ip w w + 2 * t * ip (h q) w + 1
      linarith
    --> this : discrim (ip w w) (2 * ip (h q) w) (1 - ∑ i ∈ s, ip (h q) (u i) ^ 2) ≤ 0
    rw [← mul_sum]; unfold discrim at this
    --> this : (2 * ip (h q) w) ^ 2 - 4 * ip w w * (1 - ∑ i ∈ s, ip (h q) (u i) ^ 2) ≤ 0
    --> ⊢ k q * ip (h q) w ^ 2 ≤ (k q - k q * ∑ i ∈ s, ip (h q) (u i) ^ 2) * ip w w
    nlinarith
  have h1 := sum_le_sum b
  --> h1 : ∑ i ∈ hydrogenShells 8, k i * ip (h i) w ^ 2 ≤ ∑ i ∈ hydrogenShells 8, (k i - ∑ i_1 ∈ s, k i * ip (h i) (u i_1) ^ 2) * ip w w
  rw [← sum_mul, sum_sub_distrib, tr, sum_comm] at h1
  --> h1 : … ≤ (14504 / 27 - ∑ y ∈ s, ∑ x ∈ hydrogenShells 8, k x * ip (h x) (u y) ^ 2) * ip w w
  have h2 := sum_nonneg fun i (_ : i ∈ s) => hy _ (hu i)
  --> h2 : 0 ≤ ∑ i ∈ s, (hyA X (u i) (u i) + ∑ q ∈ hydrogenShells 8, k q * ip (h q) (u i) ^ 2)
  rw [sum_add_distrib] at h2
  --> h2 : 0 ≤ ∑ x ∈ s, hyA X (u x) (u x) + ∑ x ∈ s, ∑ q ∈ hydrogenShells 8, k q * ip (h q) (u x) ^ 2
  have w0 : 0 ≤ ip w w := integral_nonneg fun x => mul_self_nonneg _
  linarith [hy w hw, mul_nonneg h2 w0]

theorem solve_lin {n : ℕ} {A : ℕ → ℕ → ℝ} {e : ℝ} (he : 0 < e)
    (h : ∀ x, 0 ≤ quad n (fun k l => ∑ j ∈ range n, A j k * A j l - if k = l then e else 0) x) (b : ℕ → ℝ) :
    ∃ x : ℕ → ℝ, ∀ k < n, ∑ l ∈ range n, A k l * x l = b k := by
  let M : Matrix (Fin n) (Fin n) ℝ := fun i j => A i j
  have inj : Function.Injective M.mulVecLin := by
    refine (injective_iff_map_eq_zero _).2 fun y hy => ?_
    --> y : Fin n → ℝ;  hy : M.mulVecLin y = 0  ⊢ y = 0
    have := h fun k => if h : k < n then y ⟨k, h⟩ else 0
    --> this : 0 ≤ quad n (fun k l => ∑ j ∈ range n, A j k * A j l - if k = l then e else 0) fun k => if h : k < n then y ⟨k, h⟩ else 0
    have z : ∀ j : Fin n, ∑ l : Fin n, A j l * y l = 0 := fun j => congrFun hy j
    rw [quad_sub, quad_sum, quad_diagonal] at this
    --> this : 0 ≤ (∑ a ∈ range n, quad n (fun k l => A a k * A a l) …) - ∑ i ∈ range n, e * (if h : i < n then y ⟨i, h⟩ else 0) ^ 2
    simp only [quad_outer, sum_range, Fin.is_lt, dite_true, Fin.eta, z] at this
    --> this : 0 ≤ ∑ x, 0 * 0 - ∑ x, e * y x ^ 2
    simp [← mul_sum] at this
    --> this : e * ∑ i, y i ^ 2 ≤ 0
    have s0 : ∑ i, y i ^ 2 = 0 := le_antisymm (by nlinarith) (by positivity)
    ext i; /-> i : Fin n  ⊢ y i = 0 i -/ simpa using (sum_eq_zero_iff_of_nonneg (fun i _ => sq_nonneg (y i))).1 s0 i
  obtain ⟨y, hy⟩ := LinearMap.injective_iff_surjective.1 inj fun k => b k
  --> y : Fin n → ℝ;  hy : M.mulVecLin y = fun k => b ↑k
  refine ⟨fun k => if h : k < n then y ⟨k, h⟩ else 0, fun k hk => ?_⟩
  --> k : ℕ;  hk : k < n  ⊢ ∑ l ∈ range n, A k l * (fun k => if h : k < n then y ⟨k, h⟩ else 0) l = b k
  simp only [sum_range, Fin.is_lt, dite_true, Fin.eta]
  --> ⊢ ∑ x, A k ↑x * y x = b k
  exact congrFun hy ⟨k, hk⟩
end BH
end
end

-- Module One
def One.Facts : Prop :=
  (((0 : ℝ) < (Numerics.«eta1»)) ∧ (((0 : ℝ) < (Numerics.«tau1»)) ∧ (((0 : ℝ) < (Numerics.«dd1»)) ∧ ((((((12 : ℝ) * ((1 : ℝ) + (Numerics.«eta1»))) / (14 : ℝ)) + (Numerics.«tau1»)) ≤ (1 : ℝ)) ∧ ((((∑ «A» ∈ Finset.range (4 : ℕ), (Numerics.«kap» «A»)) + (Numerics.«dd1»)) + … (the rest restates the numerics in Lean)
section
noncomputable section
namespace BH
open Real Finset QM Numerics

theorem ite_same {α} {p : Prop} [Decidable p] {a b c : α} (h : p → a = c) (h' : b = c) : (if p then a else b) = c := by
  split_ifs with k; /-> k : p  ⊢ a = c -/ exacts [h k, h']
theorem oM1_eq (m a b) : oM1_d m a b = oM1_g m a b := by
  unfold oM1_d
  --> ⊢ (if m = 0 then oM1_0 a b else if m = 1 then oM1_1 a b else if m = 2 then oM1_2 a b else if m = 3 then oM1_3 a b else if m = 4 then oM1_4 a b else if m = 5 then oM1_5 a b else if m = 6 then oM1_6 a b else if m = 7 then oM1_7 a b else oM1_g m a b) = oM1_g m a b
  iterate 8 refine ite_same (by rintro rfl; rfl) ?_
  --> ⊢ oM1_g m a b = oM1_g m a b
  rfl
theorem oM2_eq (m a b) : oM2_d m a b = oM2_g m a b := by
  unfold oM2_d
  iterate 8 refine ite_same (by rintro rfl; rfl) ?_
  rfl
theorem oM3_eq (m A a b) : oM3_d m A a b = oM3_g m A a b := by
  unfold oM3_d
  --> ⊢ (if m = 0 then oM3_0 A a b else if m = 1 then oM3_1 A a b else if m = 2 then oM3_2 A a b else if m = 3 then oM3_3 A a b else if m = 4 then oM3_4 A a b else if m = 5 then oM3_5 A a b else if m = 6 then oM3_6 A a b else if m = 7 then oM3_7 A a b else oM3_g m A a b) = oM3_g m A a b
  iterate 8 refine ite_same (by rintro rfl; rfl) ?_
  --> ⊢ oM3_g m A a b = oM3_g m A a b
  rfl
theorem oM4_eq (m A) : oM4_d m A = oM4_g m A := by
  unfold oM4_d
  --> ⊢ (if m = 0 then oM4_0 A else if m = 1 then oM4_1 A else if m = 2 then oM4_2 A else if m = 3 then oM4_3 A else if m = 4 then oM4_4 A else if m = 5 then oM4_5 A else if m = 6 then oM4_6 A else if m = 7 then oM4_7 A else oM4_g m A) = oM4_g m A
  iterate 8 refine ite_same (by rintro rfl; rfl) ?_
  --> ⊢ oM4_g m A = oM4_g m A
  rfl


theorem aw_UA (A) : AW (UA A) (fun m a z b y => ∑ l ∈ range 2, ua A l * kG (lg l) (Xn A) m a z b y) := AW.sum 2 fun l => (aw_gs (lg_pos l) (Xn A)).mul (ua A l)
theorem aw_U : AW UU kU := AW.sum 4 aw_UA

theorem aw_UU : AW (fun x => UU x * UU x) kUU := by
  have := AW.sum 4 fun A => AW.sum 2 fun l => AW.sum 4 fun B => AW.sum 2 fun j =>
    (aw_gs (add_pos (lg_pos l) (lg_pos j)) (uuz A l B j)).mul (uuc A l B j)
  --> this : AW (fun x => ∑ i ∈ range 4, ∑ i_1 ∈ range 2, ∑ i_2 ∈ range 4, ∑ i_3 ∈ range 2, uuc i i_1 i_2 i_3 * gs (lg i_1 + lg i_3) (uuz i i_1 i_2 i_3) x) fun m a z b y => ∑ i ∈ range 4, ∑ i_1 ∈ range 2, ∑ i_2 ∈ range 4, ∑ i_3 ∈ range 2, uuc i i_1 i_2 i_3 * kG (lg i_1 + lg i_3) (uuz i i_1 i_2 i_3) m a z b y
  convert this using 1
  --> ⊢ (fun x => UU x * UU x) = fun x => ∑ i ∈ range 4, ∑ i_1 ∈ range 2, ∑ i_2 ∈ range 4, ∑ i_3 ∈ range 2, uuc i i_1 i_2 i_3 * gs (lg i_1 + lg i_3) (uuz i i_1 i_2 i_3) x
  · funext x
    --> x : Space  ⊢ UU x * UU x = …
    simp only [UU, UA, sum_mul]
    --> ⊢ ∑ x_1 ∈ range 4, ∑ i ∈ range 2, ua x_1 i * gs (lg i) (Xn x_1) x * ∑ A ∈ range 4, ∑ l ∈ range 2, ua A l * gs (lg l) (Xn A) x = …
    simp only [mul_sum]
    --> ⊢ ∑ x_1 ∈ range 4, ∑ x_2 ∈ range 2, ∑ x_3 ∈ range 4, ∑ i ∈ range 2, ua x_1 x_2 * gs (lg x_2) (Xn x_1) x * (ua x_3 i * gs (lg i) (Xn x_3) x) = …
    refine sum_congr rfl fun A _ => sum_congr rfl fun l _ => sum_congr rfl fun B _ => sum_congr rfl fun j _ => ?_
    --> A : ℕ;  x✝³ : A ∈ range 4;  l : ℕ;  x✝² : l ∈ range 2;  B : ℕ;  x✝¹ : B ∈ range 4;  j : ℕ
    --> x✝ : j ∈ range 2
    --> ⊢ ua A l * gs (lg l) (Xn A) x * (ua B j * gs (lg j) (Xn B) x) = uuc A l B j * gs (lg l + lg j) (uuz A l B j) x
    unfold uuc uuz
    --> ⊢ … = ua A l * ua B j * gk (lg l) (Xn A) (lg j) (Xn B) * gs (lg l + lg j) (gc (lg l) (Xn A) (lg j) (Xn B)) x
    linear_combination ua A l * ua B j * gs_mul (add_pos (lg_pos l) (lg_pos j)) (Xn A) (Xn B) x
  --> ⊢ kUU = fun m a z b y => ∑ i ∈ range 4, ∑ i_1 ∈ range 2, ∑ i_2 ∈ range 4, ∑ i_3 ∈ range 2, uuc i i_1 i_2 i_3 * kG (lg i_1 + lg i_3) (uuz i i_1 i_2 i_3) m a z b y
  · funext m a z b y
    --> m : ℕ;  a z b y : ℝ  ⊢ kUU m a z b y = …
    simp only [kUU, kG, mul_sum]
    --> ⊢ ∑ x ∈ range 4, ∑ x_1 ∈ range 2, ∑ x_2 ∈ range 4, ∑ i ∈ range 2, gk a z b y * (uuc x x_1 x_2 i * (gk (a + b) (gc a z b y) (lg x_1 + lg i) (uuz x x_1 x_2 i) * ov m (a + b + (lg x_1 + lg i)))) = ∑ i ∈ range 4, ∑ i_1 ∈ range 2, ∑ i_2 ∈ range 4, ∑ i_3 ∈ range 2, uuc i i_1 i_2 i_3 * (gk a z b y * (gk (a + b) (gc a z b y) (lg i_1 + lg i_3) (uuz i i_1 i_2 i_3) * ov m (a + b + (lg i_1 + lg i_3))))
    refine sum_congr rfl fun A _ => sum_congr rfl fun l _ => sum_congr rfl fun B _ => sum_congr rfl fun j _ => ?_
    --> A : ℕ;  x✝³ : A ∈ range 4;  l : ℕ;  x✝² : l ∈ range 2;  B : ℕ;  x✝¹ : B ∈ range 4;  j : ℕ
    --> x✝ : j ∈ range 2
    --> ⊢ gk a z b y * (uuc A l B j * (gk (a + b) (gc a z b y) (lg l + lg j) (uuz A l B j) * ov m (a + b + (lg l + lg j)))) = uuc A l B j * (gk a z b y * (gk (a + b) (gc a z b y) (lg l + lg j) (uuz A l B j) * ov m (a + b + (lg l + lg j))))
    ring

def VZ (f g : Fn) : ℝ := ∑ A ∈ range 4, Zn A * wf (ir (Xn A)) f g
def H1 (f g : Fn) : ℝ := tf f g - VZ f g + wf UU f g - mu1 * ip f g

def lc (co : ℕ → ℕ → ℕ → ℝ) (x : ℕ → ℕ → ℝ) : Fn :=
  ∑ p ∈ (range 15).sigma fun c => range (nF (chm c)), x p.1 p.2 • O1 co p.1 p.2

theorem trial_lc (co x) : Trial (lc co x) := sub_trial.sum (fun _ _ => trial_O1 ..) _

theorem lc_add (co co' : ℕ → ℕ → ℕ → ℝ) (x) : lc (fun m k i => co m k i + co' m k i) x = lc co x + lc co' x := by
  simp only [lc, O1, orb, add_smul, sum_add_distrib, smul_add]
theorem lc_mul (t : ℝ) (co : ℕ → ℕ → ℕ → ℝ) (x) : lc (fun m k i => t * co m k i) x = t • lc co x := by
  simp only [lc, O1, orb, smul_sum, smul_smul, mul_left_comm]

def bil (k : ℕ → ℝ → ℝ → ℝ → ℝ → ℝ) (co co' : ℕ → ℕ → ℕ → ℝ) (m a b : ℕ) : ℝ :=
  ∑ i ∈ range (n1 m), co m a i * ∑ j ∈ range (n1 m), k m (a1 m i) (z1 m i) (a1 m j) (z1 m j) * co' m b j

theorem Axial.O1lc {B k} (h : Axial B k) (co co' x) {c : ℕ} (hc : c < 15) (a) :
    B (O1 co c a) (lc co' x) = ∑ b ∈ range (nF (chm c)), bil k co co' (chm c) a b * x c b := by
  have := form_sums h.form (range 1) ((range 15).sigma fun c => range (nF (chm c))) (u := fun _ => O1 co c a)
    (v := fun p => O1 co' p.1 p.2) (fun _ => trial_O1 ..) (fun _ => trial_O1 ..) (fun _ => 1) (fun p => x p.1 p.2)
  --> this : B (∑ i ∈ range 1, 1 • O1 co c a) (∑ j ∈ (range 15).sigma fun c => range (nF (chm c)), x j.fst j.snd • O1 co' j.fst j.snd) = ∑ i ∈ range 1, 1 * ∑ j ∈ (range 15).sigma fun c => range (nF (chm c)), B (O1 co c a) (O1 co' j.fst j.snd) * x j.fst j.snd
  simp only [sum_range_one, one_smul, one_mul] at this
  --> this : B (O1 co c a) … = …
  rw [lc, this, sum_sigma, sum_eq_single_of_mem c (mem_range.2 hc)]
  --> ⊢ ∑ s ∈ range (nF (chm c)), B (O1 co c a) (O1 co' ⟨c, s⟩.fst ⟨c, s⟩.snd) * x ⟨c, s⟩.fst ⟨c, s⟩.snd = …
  · simp only [O1, h.orb (a1_pos _) (a1_pos _), if_true, bil]
  --> ⊢ ∀ b ∈ range 15, b ≠ c → ∑ s ∈ range (nF (chm b)), B (O1 co c a) (O1 co' ⟨b, s⟩.fst ⟨b, s⟩.snd) * x ⟨b, s⟩.fst ⟨b, s⟩.snd = 0
  · intro d _ hd
    --> d : ℕ;  a✝ : d ∈ range 15;  hd : d ≠ c
    --> ⊢ ∑ s ∈ range (nF (chm d)), B (O1 co c a) (O1 co' ⟨d, s⟩.fst ⟨d, s⟩.snd) * x ⟨d, s⟩.fst ⟨d, s⟩.snd = 0
    simp [O1, h.orb (a1_pos _) (a1_pos _), hd.symm]

theorem Axial.lc {B k} (h : Axial B k) (co co' x) :
    B (lc co x) (lc co' x) = ∑ c ∈ range 15, quad (nF (chm c)) (bil k co co' (chm c)) (x c) := by
  rw [BH.lc, h.form.sum_left (fun _ _ => trial_O1 ..) (trial_lc ..), sum_sigma]
  --> ⊢ ∑ a ∈ range 15, ∑ s ∈ range (nF (chm a)), x ⟨a, s⟩.fst ⟨a, s⟩.snd * B (O1 co ⟨a, s⟩.fst ⟨a, s⟩.snd) (BH.lc co' x) = …
  refine sum_congr rfl fun c hc => sum_congr rfl fun a _ => ?_
  --> c : ℕ;  hc : c ∈ range 15;  a : ℕ;  x✝ : a ∈ range (nF (chm c))
  --> ⊢ x ⟨c, a⟩.fst ⟨c, a⟩.snd * B (O1 co ⟨c, a⟩.fst ⟨c, a⟩.snd) (BH.lc co' x) = ∑ j ∈ range (nF (chm c)), x c a * bil k co co' (chm c) a j * x c j
  simp only [h.O1lc _ _ _ (mem_range.1 hc), mul_sum, mul_assoc]

def B1 (t : ℕ) (f g : Fn) : ℝ := if t < 4 then wf (rr (Xn t)) f g else if t = 4 then
  (1 - 1 / tau1) * tf f g + (-1 - 1 / eta1) * VZ f g + wf UU f g + -mu1 * ip f g + (-1 / dd1) * wf (fun x => UU x * UU x) f g
  else if t = 5 then cf f g else if t = 6 then wf UU f g else ip f g

theorem axial_B1 (t) : Axial (B1 t) (ker1 t) := by
  unfold B1 ker1
  split_ifs
  --> h✝ : t < 4  ⊢ Axial (fun f g => wf (rr (Xn t)) f g) fun m a z b y => kR (Xn t) m a z b y
  · exact axial_R _
  --> h✝¹ : ¬t < 4;  h✝ : t = 4
  --> ⊢ Axial (fun f g => (1 - 1 / tau1) * tf f g + (-1 - 1 / eta1) * VZ f g + wf UU f g + -mu1 * ip f g + -1 / dd1 * wf (fun x => UU x * UU x) f g) fun m a z b y => kUu m a z b y
  · exact ((((axial_T.mul _).add ((Axial.sum 4 fun A => (axial_V (Xn A)).mul (Zn A)).mul _)).add aw_U.2).add
      (axial_S.mul _)).add (aw_UU.2.mul _)
  --> h✝² : ¬t < 4;  h✝¹ : ¬t = 4;  h✝ : t = 5  ⊢ Axial (fun f g => cf f g) fun m a z b y => kC m a z b y
  · exact axial_C
  --> h✝³ : ¬t < 4;  h✝² : ¬t = 4;  h✝¹ : ¬t = 5;  h✝ : t = 6
  --> ⊢ Axial (fun f g => wf UU f g) fun m a z b y => kU m a z b y
  · exact aw_U.2
  --> h✝³ : ¬t < 4;  h✝² : ¬t = 4;  h✝¹ : ¬t = 5;  h✝ : ¬t = 6
  --> ⊢ Axial (fun f g => ip f g) fun m a z b y => kS m a z b y
  · exact axial_S

theorem Axial.symm {B k} (h : Axial B k) (m) {a b : ℝ} (ha : 0 < a) (hb : 0 < b) (z y) : k m a z b y = k m b y a z := by
  have e : chm (2 * m) = m := by unfold chm; /-> ⊢ (2 * m + 1) / 2 = m -/ omega
  simpa [h.val _ _ _ _ _ _ ha hb, h.val _ _ _ _ _ _ hb ha, e] using
    h.form.symm _ _ (trial_prim (2 * m) z ha) (trial_prim (2 * m) y hb)

def BB (m t : ℕ) := bil (ker1 t) (cl1 t) (cr1 t) m

theorem chk1_spec (h : One.Facts) {m : ℕ} (hm : m < 8) :
    psd (nF m) (fun a b => ∑ t ∈ range 9, wt1 t * BB m t a b -
      ∑ k ∈ range (nF m), BB m 9 k a * ∑ l ∈ range (nF m), hM m k l * BB m 9 l b) ∧
    psd (nF m) fun a b => ∑ k ∈ range (nF m), BB m 9 k a * BB m 9 k b - if a = b then 1 / ((10:ℕ):ℝ) ^ 24 else 0 := by
  have e (t i j) : (if j ≤ i then (if j ≤ i then ker1 t m (a1 m i) (z1 m i) (a1 m j) (z1 m j) else 0) else
      (if i ≤ j then ker1 t m (a1 m j) (z1 m j) (a1 m i) (z1 m i) else 0)) = ker1 t m (a1 m i) (z1 m i) (a1 m j) (z1 m j) := by
    split_ifs
    --> h✝ : j ≤ i
    --> ⊢ ker1 t m (a1 m i) (z1 m i) (a1 m j) (z1 m j) = ker1 t m (a1 m i) (z1 m i) (a1 m j) (z1 m j)
    · rfl
    --> h✝¹ : ¬j ≤ i;  h✝ : i ≤ j
    --> ⊢ ker1 t m (a1 m j) (z1 m j) (a1 m i) (z1 m i) = ker1 t m (a1 m i) (z1 m i) (a1 m j) (z1 m j)
    · exact (axial_B1 t).symm m (a1_pos ..) (a1_pos ..) _ _
    --> h✝¹ : ¬j ≤ i;  h✝ : ¬i ≤ j  ⊢ 0 = ker1 t m (a1 m i) (z1 m i) (a1 m j) (z1 m j)
    · omega
  have := And.intro (h.2.2.1 m hm).1 (h.2.2.1 m hm).2.1
  --> this : (psd (nF m) fun a b => oM1_d m a b) ∧ psd (nF m) fun a b => oM2_d m a b
  simp only [oM1_eq, oM2_eq, oM1_g, oM2_g, ohO_g, oB_g, oKC_g, oL_g, oR_g, oK2_g, oK_g, e] at this
  exact this

theorem ip_add {f g w : Fn} (hf : Trial f) (hg : Trial g) (hw : Trial w) : ip (f + g) w = ip f w + ip g w := by
  simpa using IsForm.addl form_ip 1 hf hg hw
theorem ip_smul (t : ℝ) (f w : Fn) : ip (t • f) w = t * ip f w := by
  simp [ip, mul_assoc, integral_const_mul]

theorem stage2 (he : 0 < eta1) (ht : 0 < tau1) (hd : 0 < dd1) (x) {v : Fn} (hv : Trial v) (h0 : ip (lc cF x) v = 0)
    (h1 : tau1 * tf v v + eta1 * VZ v v + dd1 * ip v v ≤ H1 v v) :
    ∑ t ∈ range 9, wt1 t * B1 t (lc (cl1 t) x) (lc (cr1 t) x) ≤ H1 ((1:ℝ) • v + lc (c1 1) x) ((1:ℝ) • v + lc (c1 1) x) := by
  have T := fun co => trial_lc co x
  --> T : ∀ (co : ℕ → ℕ → ℕ → ℝ), Trial (lc co x)
  have la (co co' : ℕ → ℕ → ℕ → ℝ) {w} (hw : Trial w) : ip (lc (fun m k i => co m k i + co' m k i) x) w = ip (lc co x) w + ip (lc co' x) w := by
    rw [lc_add, ip_add (T _) (T _) hw]
  have lm (t : ℝ) (co : ℕ → ℕ → ℕ → ℝ) (w) : ip (lc (fun m k i => t * co m k i) x) w = t * ip (lc co x) w := by
    rw [lc_mul, ip_smul]
  have eZ {w} (hw : Trial w) : ip (lc cZ x) w = ∑ A ∈ range 4, Zn A * ip (lc (c1 (3 + A)) x) w := by
    unfold cZ; /-> ⊢ ip (lc (fun m k i => ∑ A ∈ range 4, Zn A * c1 (3 + A) m k i) x) w = … -/ simp only [sum_range_succ, sum_range_zero, zero_add, la _ _ hw, lm]
  have e0 {w} (hw : Trial w) : ip (lc cg0 x) w = ip (lc cF x) w + ip (lc cZ x) w + mu1 * ip (lc (c1 1) x) w + -1 * ip (lc (c1 2) x) w := by
    unfold cg0; /-> ⊢ ip (lc (fun m k i => cF m k i + cZ m k i + mu1 * c1 1 m k i + -1 * c1 2 m k i) x) w = … -/ simp only [la _ _ hw, lm]
  have e1 {w} (hw : Trial w) : ip w (lc cg1 x) = 2 / tau1 * ip (lc cg0 x) w + 2 / eta1 * ip (lc cZ x) w := by
    rw [form_ip.symm _ _ hw (T _)]; unfold cg1; /-> ⊢ ip (lc (fun m k i => 2 / tau1 * cg0 m k i + 2 / eta1 * cZ m k i) x) w = … -/ simp only [la _ _ hw, lm]
  have hu := T (c1 1)
  --> hu : Trial (lc (c1 1) x)
  have ar (t : ℝ) {g w : Fn} (hg : Trial g) (hw : Trial w) : ip g (t • v + w) = t * ip g v + ip g w :=
    form_ip.linear g hg t v w hv hw
  have dT := dualT (T cg0) (sub_trial.closed tau1 _ _ hv hu)
  --> dT : 2 * ip (lc cg0 x) (tau1 • v + lc (c1 1) x) ≤ tf (tau1 • v + lc (c1 1) x) (tau1 • v + lc (c1 1) x) + cf (lc cg0 x) (lc cg0 x) / (2 * π)
  rw [ar _ (T _) hu, IsForm.sq2 form_tf _ hv hu] at dT
  --> dT : 2 * (tau1 * ip (lc cg0 x) v + ip (lc cg0 x) (lc (c1 1) x)) ≤ tau1 ^ 2 * tf v v + 2 * tau1 * tf (lc (c1 1) x) v + tf (lc (c1 1) x) (lc (c1 1) x) + cf (lc cg0 x) (lc cg0 x) / (2 * π)
  have dV (A : ℕ) := dualV (Xn A) (T (c1 (3 + A))) (sub_trial.closed (-eta1) _ _ hv hu)
  --> dV : ∀ (A : ℕ), 2 * ip (lc (c1 (3 + A)) x) (-eta1 • v + lc (c1 1) x) ≤ wf (ir (Xn A)) (-eta1 • v + lc (c1 1) x) (-eta1 • v + lc (c1 1) x) + wf (rr (Xn A)) (lc (c1 (3 + A)) x) (lc (c1 (3 + A)) x)
  simp only [ar _ (T _) hu, IsForm.sq2 (form_wf (weight_ir _)) _ hv hu] at dV
  --> dV : ∀ (A : ℕ), 2 * (-eta1 * ip (lc (c1 (3 + A)) x) v + ip (lc (c1 (3 + A)) x) (lc (c1 1) x)) ≤ (-eta1) ^ 2 * wf (ir (Xn A)) v v + 2 * -eta1 * wf (ir (Xn A)) (lc (c1 1) x) v + wf (ir (Xn A)) (lc (c1 1) x) (lc (c1 1) x) + …
  have tU : Trial UU := by
    have := fun l A => trial_gs (Xn A) (lg_pos l)
    --> this : ∀ (l A : ℕ), Trial (gs (lg l) (Xn A))
    unfold UU UA; /-> ⊢ Trial fun x => ∑ A ∈ range 4, ∑ l ∈ range 2, ua A l * gs (lg l) (Xn A) x -/ fun_prop
  have dU := dualU tU hu (sub_trial.closed (-dd1) _ _ hv (T (c1 2)))
  --> dU : 2 * wf UU (lc (c1 1) x) (-dd1 • v + lc (c1 2) x) ≤ wf (fun x => UU x * UU x) (lc (c1 1) x) (lc (c1 1) x) + ip (-dd1 • v + lc (c1 2) x) (-dd1 • v + lc (c1 2) x)
  rw [IsForm.sq2 form_ip _ hv (T _), (form_wf aw_U.1).linear _ hu _ _ _ hv (T _)] at dU
  --> dU : 2 * (-dd1 * wf UU (lc (c1 1) x) v + wf UU (lc (c1 1) x) (lc (c1 2) x)) ≤ … + ((-dd1) ^ 2 * ip v v + 2 * -dd1 * ip (lc (c1 2) x) v + ip (lc (c1 2) x) (lc (c1 2) x))
  have E := e0 hv
  --> E : ip (lc cg0 x) v = ip (lc cF x) v + ip (lc cZ x) v + mu1 * ip (lc (c1 1) x) v + -1 * ip (lc (c1 2) x) v
  rw [eZ hv, h0] at E
  --> E : ip (lc cg0 x) v = 0 + ∑ A ∈ range 4, Zn A * ip (lc (c1 (3 + A)) x) v + mu1 * ip (lc (c1 1) x) v + -1 * ip (lc (c1 2) x) v
  unfold cl1 cr1
  --> ⊢ ∑ t ∈ range 9, wt1 t * B1 t (lc (fun m k i => if t < 4 then c1 (3 + t) m k i else if t = 5 then cg0 m k i else if t = 8 then c1 2 m k i else if t = 9 then cF m k i else c1 1 m k i) x) (lc (fun m k i => if t < 4 then c1 (3 + t) m k i else if t = 5 then cg0 m k i else if t = 6 ∨ t = 8 then c1 2 m k i else if t = 7 then cg1 m k i else c1 1 m k i) x) ≤ …
  simp only [H1, VZ, IsForm.sq2 form_ip _ hv hu, IsForm.sq2 form_tf _ hv hu, IsForm.sq2 (form_wf (weight_ir _)) _ hv hu,
    IsForm.sq2 (form_wf aw_U.1) _ hv hu] at h1 ⊢
  --> h1 : tau1 * tf v v + eta1 * ∑ A ∈ range 4, Zn A * wf (ir (Xn A)) v v + dd1 * ip v v ≤ tf v v - ∑ A ∈ range 4, Zn A * wf (ir (Xn A)) v v + wf UU v v - mu1 * ip v v
  --> ⊢ … ≤ 1 ^ 2 * tf v v + 2 * 1 * tf (lc (c1 1) x) v + tf (lc (c1 1) x) (lc (c1 1) x) - ∑ x_1 ∈ range 4, Zn x_1 * (1 ^ 2 * wf (ir (Xn x_1)) v v + 2 * 1 * wf (ir (Xn x_1)) (lc (c1 1) x) v + wf (ir (Xn x_1)) (lc (c1 1) x) (lc (c1 1) x)) + (1 ^ 2 * wf UU v v + 2 * 1 * wf UU (lc (c1 1) x) v + wf UU (lc (c1 1) x) (lc (c1 1) x)) - mu1 * (1 ^ 2 * ip v v + 2 * 1 * ip (lc (c1 1) x) v + ip (lc (c1 1) x) (lc (c1 1) x))
  have d0 := dV 0; have d1 := dV 1; have d2 := dV 2; have d3 := dV 3
  --> d0 : 2 * (-eta1 * ip (lc (c1 (3 + 0)) x) v + ip (lc (c1 (3 + 0)) x) (lc (c1 1) x)) ≤ (-eta1) ^ 2 * wf (ir (Xn 0)) v v + 2 * -eta1 * wf (ir (Xn 0)) (lc (c1 1) x) v + wf (ir (Xn 0)) (lc (c1 1) x) (lc (c1 1) x) + wf (rr (Xn 0)) (lc (c1 (3 + 0)) x) (lc (c1 (3 + 0)) x)
  --> d1 : 2 * (-eta1 * ip (lc (c1 (3 + 1)) x) v + ip (lc (c1 (3 + 1)) x) (lc (c1 1) x)) ≤ (-eta1) ^ 2 * wf (ir (Xn 1)) v v + 2 * -eta1 * wf (ir (Xn 1)) (lc (c1 1) x) v + wf (ir (Xn 1)) (lc (c1 1) x) (lc (c1 1) x) + wf (rr (Xn 1)) (lc (c1 (3 + 1)) x) (lc (c1 (3 + 1)) x)
  --> d2 : 2 * (-eta1 * ip (lc (c1 (3 + 2)) x) v + ip (lc (c1 (3 + 2)) x) (lc (c1 1) x)) ≤ (-eta1) ^ 2 * wf (ir (Xn 2)) v v + 2 * -eta1 * wf (ir (Xn 2)) (lc (c1 1) x) v + wf (ir (Xn 2)) (lc (c1 1) x) (lc (c1 1) x) + wf (rr (Xn 2)) (lc (c1 (3 + 2)) x) (lc (c1 (3 + 2)) x)
  --> d3 : 2 * (-eta1 * ip (lc (c1 (3 + 3)) x) v + ip (lc (c1 (3 + 3)) x) (lc (c1 1) x)) ≤ (-eta1) ^ 2 * wf (ir (Xn 3)) v v + 2 * -eta1 * wf (ir (Xn 3)) (lc (c1 1) x) v + wf (ir (Xn 3)) (lc (c1 1) x) (lc (c1 1) x) + wf (rr (Xn 3)) (lc (c1 (3 + 3)) x) (lc (c1 (3 + 3)) x)
  simp only [sum_range_succ, sum_range_zero, wt1, B1, VZ, Zn, Nat.reduceLT, Nat.reduceEqDiff, Nat.reduceAdd, ↓reduceIte, or_false, false_or, or_true, true_or,
    Nat.cast_ofNat, Nat.cast_one, e1 hu, eZ hu] at h1 E d0 d1 d2 d3 ⊢
  --> d0 : 2 * (-eta1 * ip (lc (c1 3) x) v + ip (lc (c1 3) x) (lc (c1 1) x)) ≤ … + wf (rr (Xn 0)) (lc (c1 3) x) (lc (c1 3) x)
  --> d1 : 2 * (-eta1 * ip (lc (c1 4) x) v + ip (lc (c1 4) x) (lc (c1 1) x)) ≤ … + wf (rr (Xn 1)) (lc (c1 4) x) (lc (c1 4) x)
  --> d2 : 2 * (-eta1 * ip (lc (c1 5) x) v + ip (lc (c1 5) x) (lc (c1 1) x)) ≤ … + wf (rr (Xn 2)) (lc (c1 5) x) (lc (c1 5) x)
  --> d3 : 2 * (-eta1 * ip (lc (c1 6) x) v + ip (lc (c1 6) x) (lc (c1 1) x)) ≤ … + wf (rr (Xn 3)) (lc (c1 6) x) (lc (c1 6) x)
  --> h1 : tau1 * tf v v + eta1 * (0 + 5 * wf (ir (Xn 0)) v v + 5 * wf (ir (Xn 1)) v v + 1 * wf (ir (Xn 2)) v v + 1 * wf (ir (Xn 3)) v v) + dd1 * ip v v ≤ tf v v - (0 + 5 * wf (ir (Xn 0)) v v + 5 * wf (ir (Xn 1)) v v + 1 * wf (ir (Xn 2)) v v + 1 * wf (ir (Xn 3)) v v) + wf UU v v - mu1 * ip v v
  --> E : ip (lc cg0 x) v = 0 + (0 + 5 * ip (lc (c1 3) x) v + 5 * ip (lc (c1 4) x) v + 1 * ip (lc (c1 5) x) v + 1 * ip (lc (c1 6) x) v) + mu1 * ip (lc (c1 1) x) v + -1 * ip (lc (c1 2) x) v
  --> ⊢ (long)
  linear_combination (norm := skip) h1 + (1 / tau1) * dT + (1 / dd1) * dU + (5 / eta1) * d0 + (5 / eta1) * d1 + (1 / eta1) * d2 + (1 / eta1) * d3 - 2 * E
  apply le_of_eq
  field_simp
  ring

theorem Zn_pos (A) : 0 < Zn A := by unfold Zn; /-> ⊢ 0 < ↑(if A < 2 then 5 else 1) -/ split_ifs <;> norm_num

theorem radial1 (h : One.Facts) {A : ℕ} (hA : A < 4) {r : ℝ} (hr : 0 < r) :
    cell1 A ((1 - exp (-(1 / 32) * r ^ 2)) / r) r r ≤ kap A := by
  obtain ⟨hb, ht, hc⟩ := h.2.1 A hA
  --> hb : 0 ≤ brad A;  ht : Zn A * (1 + eta1) * (1 / 100) + brad A * rexp (-(1 / 32) * ↑(100 ^ 2)) ≤ kap A
  --> hc : ∀ i < 50000, cell1 A (if i = 0 then ↑(i + 1) / 500 / 32 else (1 - rexp (-(1 / 32) * (↑(i + 1) / 500) ^ 2)) / (↑i / 500)) (↑i / 500) (↑(i + 1) / 500) ≤ kap A
  have he := h.1.1
  --> he : 0 < eta1
  have hZ := Zn_pos A
  --> hZ : 0 < Zn A
  by_cases h100 : r ≤ 100
  --> h100 : r ≤ 100
  · obtain ⟨i, hi, l, u⟩ := exists_mesh_cell (m := 50000) (x := r) (fun i => (i:ℝ) / 500) (by norm_num) ⟨by simpa using hr.le, by norm_num; /-> ⊢ r ≤ 100 -/ exact h100⟩
    --> i : ℕ;  hi : i < 50000;  l : ↑i / 500 ≤ r;  u : r ≤ ↑(i + 1) / 500
    refine le_trans ?_ (hc i hi)
    --> ⊢ … ≤ cell1 A (if i = 0 then ↑(i + 1) / 500 / 32 else (1 - rexp (-(1 / 32) * (↑(i + 1) / 500) ^ 2)) / (↑i / 500)) (↑i / 500) (↑(i + 1) / 500)
    have q : (1 - exp (-(1 / 32) * r ^ 2)) / r ≤ if i = 0 then ((i + 1 : ℕ) : ℝ) / 500 / 32 else (1 - exp (-(1 / 32) * (((i + 1 : ℕ) : ℝ) / 500) ^ 2)) / (i / 500) := by
      split_ifs with h0
      --> h0 : i = 0  ⊢ (1 - rexp (-(1 / 32) * r ^ 2)) / r ≤ ↑(i + 1) / 500 / 32
      · rw [div_le_iff₀ hr]; /-> ⊢ 1 - rexp (-(1 / 32) * r ^ 2) ≤ ↑(i + 1) / 500 / 32 * r -/ nlinarith [add_one_le_exp (-(1 / 32) * r ^ 2)]
      --> h0 : ¬i = 0
      --> ⊢ (1 - rexp (-(1 / 32) * r ^ 2)) / r ≤ (1 - rexp (-(1 / 32) * (↑(i + 1) / 500) ^ 2)) / (↑i / 500)
      · have : 0 < i := by omega
        simp only [neg_mul]
        --> ⊢ (1 - rexp (-(1 / 32 * r ^ 2))) / r ≤ (1 - rexp (-(1 / 32 * (↑(i + 1) / 500) ^ 2))) / (↑i / 500)
        gcongr
        --> ⊢ 0 ≤ 1 - rexp (-(1 / 32 * (↑(i + 1) / 500) ^ 2))
        rw [sub_nonneg, exp_le_one_iff, neg_nonpos]; /-> ⊢ 0 ≤ 1 / 32 * (↑(i + 1) / 500) ^ 2 -/ positivity
    unfold cell1
    --> ⊢ Zn A * (1 + eta1) * … + brad A * rexp (-(1 / 32) * r ^ 2) - ∑ l ∈ range 2, ua A l * rexp (-lg l * r ^ 2) ≤ (Zn A * (1 + eta1) * if i = 0 then ↑(i + 1) / 500 / 32 else …) + brad A * rexp (-(1 / 32) * (↑i / 500) ^ 2) - ∑ l ∈ range 2, ua A l * rexp (-lg l * (↑(i + 1) / 500) ^ 2)
    refine sub_le_sub (add_le_add (mul_le_mul_of_nonneg_left q (by positivity)) ?_) (sum_le_sum fun j _ => ?_)
    --> ⊢ brad A * rexp (-(1 / 32) * r ^ 2) ≤ brad A * rexp (-(1 / 32) * (↑i / 500) ^ 2)
    · simp only [neg_mul]; /-> ⊢ brad A * rexp (-(1 / 32 * r ^ 2)) ≤ brad A * rexp (-(1 / 32 * (↑i / 500) ^ 2)) -/ gcongr
    --> j : ℕ;  x✝ : j ∈ range 2
    --> ⊢ ua A j * rexp (-lg j * (↑(i + 1) / 500) ^ 2) ≤ ua A j * rexp (-lg j * r ^ 2)
    · have := ua_nonneg A j; have := lg_pos j
      --> this✝ : 0 ≤ ua A j;  this : 0 < lg j
      simp only [neg_mul]; /-> ⊢ ua A j * rexp (-(lg j * (↑(i + 1) / 500) ^ 2)) ≤ ua A j * rexp (-(lg j * r ^ 2)) -/ gcongr
  --> h100 : ¬r ≤ 100
  · refine le_trans ?_ ht
    --> ⊢ … ≤ Zn A * (1 + eta1) * (1 / 100) + brad A * rexp (-(1 / 32) * ↑(100 ^ 2))
    have h100 := (not_le.1 h100).le
    --> h100 : 100 ≤ r
    refine (sub_le_self _ (sum_nonneg fun j _ => mul_nonneg (ua_nonneg A j) (exp_pos _).le)).trans ?_
    --> ⊢ Zn A * (1 + eta1) * … + brad A * rexp (-(1 / 32) * r ^ 2) ≤ …
    simp only [neg_mul]
    --> ⊢ Zn A * (1 + eta1) * ((1 - rexp (-(1 / 32 * r ^ 2))) / r) + brad A * rexp (-(1 / 32 * r ^ 2)) ≤ Zn A * (1 + eta1) * (1 / 100) + brad A * rexp (-(1 / 32 * ↑(100 ^ 2)))
    gcongr
    --> ⊢ 1 - rexp (-(1 / 32 * r ^ 2)) ≤ 1
    exact sub_le_self _ (exp_pos _).le
    --> ⊢ ↑(100 ^ 2) ≤ r ^ 2
    push_cast; /-> ⊢ 10000 ≤ r ^ 2 -/ nlinarith

def cRi (A m r i : ℕ) : ℝ := gk (a1 m i) (z1 m i) (-1 / 64) (Xn A) * ∑ k ∈ range (nF m), cR A m r k * cF m k i
def ritz (A c r : ℕ) : Fn := orb (n1 (chm c)) (aR (chm c)) (zR A (chm c)) (cRi A (chm c) r) c
theorem aR_pos (m i) : 0 < aR m i := by unfold aR; /-> ⊢ 0 < a1 m i + -1 / 64 -/ linarith [a1_gt m i]

theorem ritz_mul (A c r x) : ritz A c r x * gs (1 / 64) (Xn A) x = (∑ k ∈ range (nF (chm c)), cR A (chm c) r k • O1 cF c k) x := by
  simp only [O1, ← orb_sum, ritz]
  --> ⊢ orb (n1 (chm c)) (aR (chm c)) (zR A (chm c)) (cRi A (chm c) r) c x * gs (1 / 64) (Xn A) x = orb (n1 (chm c)) (a1 (chm c)) (z1 (chm c)) (fun i => ∑ k ∈ range (nF (chm c)), cR A (chm c) r k * cF (chm c) k i) c x
  rw [orb_apply, orb_apply, sum_mul]
  --> ⊢ ∑ i ∈ range (n1 (chm c)), cRi A (chm c) r i * prim c (aR (chm c) i) (zR A (chm c) i) x * gs (1 / 64) (Xn A) x = ∑ i ∈ range (n1 (chm c)), (∑ k ∈ range (nF (chm c)), cR A (chm c) r k * cF (chm c) k i) * prim c (a1 (chm c) i) (z1 (chm c) i) x
  refine sum_congr rfl fun i _ => ?_
  --> i : ℕ;  x✝ : i ∈ range (n1 (chm c))
  --> ⊢ cRi A (chm c) r i * prim c (aR (chm c) i) (zR A (chm c) i) x * gs (1 / 64) (Xn A) x = (∑ k ∈ range (nF (chm c)), cR A (chm c) r k * cF (chm c) k i) * prim c (a1 (chm c) i) (z1 (chm c) i) x
  have h := gs_mul (aR_pos (chm c) i) (z1 (chm c) i) (Xn A) x
  --> h : gs (a1 (chm c) i) (z1 (chm c) i) x * gs (-1 / 64) (Xn A) x = gk (a1 (chm c) i) (z1 (chm c) i) (-1 / 64) (Xn A) * gs (a1 (chm c) i + -1 / 64) (gc (a1 (chm c) i) (z1 (chm c) i) (-1 / 64) (Xn A)) x
  have e : gs (-1 / 64) (Xn A) x * gs (1 / 64) (Xn A) x = 1 := by
    unfold gs; rw [← exp_add, ← exp_zero]; congr 1; simp only [exp_zero]; /-> ⊢ -(-1 / 64) * ‖x - ax (Xn A)‖ ^ 2 + -(1 / 64) * ‖x - ax (Xn A)‖ ^ 2 = 0 -/ ring
  unfold cRi prim aR zR
  --> ⊢ (gk (a1 (chm c) i) (z1 (chm c) i) (-1 / 64) (Xn A) * ∑ k ∈ range (nF (chm c)), cR A (chm c) r k * cF (chm c) k i) * (Y c x * gs (a1 (chm c) i + -1 / 64) (gc (a1 (chm c) i) (z1 (chm c) i) (-1 / 64) (Xn A)) x) * gs (1 / 64) (Xn A) x = … * (Y c x * gs (a1 (chm c) i) (z1 (chm c) i) x)
  generalize ∑ k ∈ range (nF (chm c)), cR A (chm c) r k * cF (chm c) k i = s
  --> s : ℝ  ⊢ … * s * … * gs (1 / 64) (Xn A) x = s * …
  linear_combination (-(s * Y c x * gs (1 / 64) (Xn A) x)) * h + s * Y c x * gs (a1 (chm c) i) (z1 (chm c) i) x * e

theorem chm_lt {c : ℕ} (hc : c < 15) : chm c < 8 := by unfold chm; omega
theorem oC_eq (m i A r) : oC_g m i A r = cRi A m r i := rfl

theorem stage1A (h : One.Facts) {v : Fn} (hv : Trial v) (h0 : ∀ c < 15, ∀ k < nF (chm c), ip (O1 cF c k) v = 0) {A : ℕ} (hA : A < 4) :
    Zn A * (1 + eta1) * wf (ir (Xn A)) v v ≤ Zn A * (1 + eta1) / 14 * tf v v + wf (UA A) v v + kap A * ip v v := by
  have he := h.1.1
  --> he : 0 < eta1
  have hZ := Zn_pos A
  --> hZ : 0 < Zn A
  have hJ := trial_gs (Xn A) (a := 1 / 64) (by norm_num)
  --> hJ : Trial (gs (1 / 64) (Xn A))
  set w : Fn := fun x => gs (1 / 64) (Xn A) x * v x with ew
  have hw : Trial w := by rw [ew]; /-> ⊢ Trial fun x => gs (1 / 64) (Xn A) x * v x -/ fun_prop
  have tr (c r) : Trial (ritz A c r) := trial_orb (aR_pos _) ..
  have K := fun c (hc : c ∈ range 15) => (h.2.2.1 _ (chm_lt (mem_range.1 hc))).2.2 A hA
  --> K : ∀ c ∈ range 15, (psd (nR (chm c)) fun r s => oM3_d (chm c) A r s) ∧ oM4_d (chm c) A ≤ trb A (chm c)
  simp only [oM3_eq, oM4_eq, oM3_g, oM4_g, oSC_g, oSS_g, oH_g, oC_eq, cRi, Nat.cast_one] at K
  have t := trace_trick ((range 15).sigma fun c => range (nR (chm c))) (fun p => ritz A p.1 p.2) (fun _ => tr ..) (Xn A) (fun y => by
    --> y : (_ : ℕ) × ℕ → ℝ
    --> ⊢ ∑ i ∈ (range 15).sigma fun c => range (nR (chm c)), ∑ j ∈ (range 15).sigma fun c => range (nR (chm c)), y i * ip (ritz A i.fst i.snd) (ritz A j.fst j.snd) * y j ≤ ∑ i ∈ (range 15).sigma fun c => range (nR (chm c)), y i ^ 2
    simp only [sum_sigma]
    --> ⊢ ∑ x ∈ range 15, ∑ x_1 ∈ range (nR (chm x)), ∑ x_2 ∈ range 15, ∑ x_3 ∈ range (nR (chm x_2)), y ⟨x, x_1⟩ * ip (ritz A x x_1) (ritz A x_2 x_3) * y ⟨x_2, x_3⟩ ≤ ∑ a ∈ range 15, ∑ s ∈ range (nR (chm a)), y ⟨a, s⟩ ^ 2
    refine sum_le_sum fun c hc => ?_
    --> c : ℕ;  hc : c ∈ range 15
    --> ⊢ ∑ x ∈ range (nR (chm c)), ∑ x_1 ∈ range 15, ∑ x_2 ∈ range (nR (chm x_1)), y ⟨c, x⟩ * ip (ritz A c x) (ritz A x_1 x_2) * y ⟨x_1, x_2⟩ ≤ ∑ s ∈ range (nR (chm c)), y ⟨c, s⟩ ^ 2
    have := (K c hc).1 fun r => y ⟨c, r⟩
    simp only [mul_sub, sub_mul, sum_sub_distrib, sub_nonneg] at this
    refine le_trans (le_of_eq (sum_congr rfl fun r _ => ?_)) (this.trans (le_of_eq (sum_congr rfl fun r hr => ?_)))
    --> r : ℕ;  x✝ : r ∈ range (nR (chm c))  ⊢ (long)
    · rw [sum_eq_single_of_mem c hc]
      · simp only [ritz, axial_S.orb (aR_pos _) (aR_pos _), if_true, cRi]
      --> ⊢ ∀ b ∈ range 15, b ≠ c → ∑ x ∈ range (nR (chm b)), y ⟨c, r⟩ * ip (ritz A c r) (ritz A b x) * y ⟨b, x⟩ = 0
      · intro d _ hd; /-> d : ℕ;  a✝ : d ∈ range 15;  hd : d ≠ c  ⊢ ∑ x ∈ range (nR (chm d)), y ⟨c, r⟩ * ip (ritz A c r) (ritz A d x) * y ⟨d, x⟩ = 0 -/ simp [ritz, axial_S.orb (aR_pos _) (aR_pos _), hd.symm]
    --> r : ℕ;  hr : r ∈ range (nR (chm c))
    --> ⊢ ∑ x ∈ range (nR (chm c)), (y ⟨c, r⟩ * if r = x then 1 else 0) * y ⟨c, x⟩ = y ⟨c, r⟩ ^ 2
    · simp [mem_range.1 hr, sq]) hw (fun p hp => by
    --> p : (_ : ℕ) × ℕ;  hp : p ∈ (range 15).sigma fun c => range (nR (chm c))
    --> ⊢ ip (ritz A p.fst p.snd) w = 0
    have : ip (ritz A p.1 p.2) w = ip (∑ k ∈ range (nF (chm p.1)), cR A (chm p.1) p.2 k • O1 cF p.1 k) v := by
      simp only [ip, ew, ← mul_assoc, ritz_mul]
    rw [this, form_ip.sum_left (fun _ _ => trial_O1 ..) hv]
    --> ⊢ ∑ a ∈ range (nF (chm p.fst)), cR A (chm p.fst) p.snd a * ip (O1 cF p.fst a) v = 0
    exact sum_eq_zero fun k hk => by rw [h0 _ (mem_range.1 (mem_sigma.1 hp).1) k (mem_range.1 hk), mul_zero])
  --> t : 0 ≤ hyA (Xn A) w w + (14504 / 27 + ∑ i ∈ (range 15).sigma fun c => range (nR (chm c)), hyA (Xn A) (ritz A i.fst i.snd) (ritz A i.fst i.snd)) * ip w w
  have aH : Axial (hyA (Xn A)) (kH (Xn A)) := (axial_T.add ((axial_V _).mul _)).add (axial_S.mul _)
  have s : ∑ p ∈ (range 15).sigma fun c => range (nR (chm c)), hyA (Xn A) (ritz A p.1 p.2) (ritz A p.1 p.2) ≤ ∑ c ∈ range 15, trb A (chm c) := by
    rw [sum_sigma]
    --> ⊢ ∑ a ∈ range 15, ∑ s ∈ range (nR (chm a)), hyA (Xn A) (ritz A ⟨a, s⟩.fst ⟨a, s⟩.snd) (ritz A ⟨a, s⟩.fst ⟨a, s⟩.snd) ≤ ∑ c ∈ range 15, trb A (chm c)
    refine sum_le_sum fun c hc => ?_
    --> c : ℕ;  hc : c ∈ range 15
    --> ⊢ ∑ s ∈ range (nR (chm c)), hyA (Xn A) (ritz A ⟨c, s⟩.fst ⟨c, s⟩.snd) (ritz A ⟨c, s⟩.fst ⟨c, s⟩.snd) ≤ trb A (chm c)
    simpa only [ritz, aH.orb (aR_pos _) (aR_pos _), if_true, cRi] using (K c hc).2
  have i := ims hv (l := 1 / 64) (by norm_num) (Xn A)
  --> i : (tf (fun x => gs (1 / 64) (Xn A) x * v x) fun x => gs (1 / 64) (Xn A) x * v x) ≤ tf v v + 3 * (1 / 64) * ip (fun x => gs (1 / 64) (Xn A) x * v x) fun x => gs (1 / 64) (Xn A) x * v x
  have p : 0 ≤ ip w w := integral_nonneg fun _ => mul_self_nonneg _
  have s' := mul_le_mul_of_nonneg_right s p
  --> s' : (∑ p ∈ (range 15).sigma fun c => range (nR (chm c)), hyA (Xn A) (ritz A p.fst p.snd) (ritz A p.fst p.snd)) * ip w w ≤ (∑ c ∈ range 15, trb A (chm c)) * ip w w
  have b : 14 * wf (ir (Xn A)) w w ≤ tf v v + (98 / 81 + 14504 / 27 + ∑ c ∈ range 15, trb A (chm c) + 3 / 64) * ip w w := by
    rw [hyA] at t; rw [← ew] at i; /-> t : 0 ≤ tf w w + -14 * wf (ir (Xn A)) w w + 98 / 81 * ip w w + …;  i : tf w w ≤ tf v v + 3 * (1 / 64) * ip w w -/ linarith
  have W1 := weight_ir (Xn A)
  --> W1 : Weight (ir (Xn A))
  have W2 := (aw_UA A).1
  --> W2 : Weight (UA A)
  have r : ∫ x, (Zn A * (1 + eta1) * (ir (Xn A) x * (v x * v x)) + brad A * (w x * w x)) ≤
      ∫ x, (Zn A * (1 + eta1) * (ir (Xn A) x * (w x * w x)) + UA A x * (v x * v x) + kap A * (v x * v x)) := by
    clear_value w
    refine integral_mono_ae (by fun_prop) (by fun_prop) ?_
    --> ⊢ (fun x => …) ≤ᵐ[volume] fun x => …
    filter_upwards [Measure.ae_ne volume (ax (Xn A))] with x hx
    --> x : Space;  hx : x ≠ ax (Xn A)
    --> ⊢ Zn A * (1 + eta1) * (ir (Xn A) x * (v x * v x)) + brad A * (w x * w x) ≤ Zn A * (1 + eta1) * (ir (Xn A) x * (w x * w x)) + UA A x * (v x * v x) + kap A * (v x * v x)
    have := mul_le_mul_of_nonneg_right (radial1 h hA (norm_pos_iff.2 (sub_ne_zero.2 hx))) (mul_self_nonneg (v x))
    --> this : cell1 A ((1 - rexp (-(1 / 32) * ‖x - ax (Xn A)‖ ^ 2)) / ‖x - ax (Xn A)‖) ‖x - ax (Xn A)‖ ‖x - ax (Xn A)‖ * (v x * v x) ≤ kap A * (v x * v x)
    have e : exp (-(1 / 32) * ‖x - ax (Xn A)‖ ^ 2) = gs (1 / 64) (Xn A) x * gs (1 / 64) (Xn A) x := by
      unfold gs; rw [← exp_add]; congr 1; /-> ⊢ -(1 / 32) * ‖x - ax (Xn A)‖ ^ 2 = -(1 / 64) * ‖x - ax (Xn A)‖ ^ 2 + -(1 / 64) * ‖x - ax (Xn A)‖ ^ 2 -/ ring
    have e2 : ∑ l ∈ range 2, ua A l * exp (-lg l * ‖x - ax (Xn A)‖ ^ 2) = UA A x := rfl
    rw [cell1, e, e2] at this
    --> this : (Zn A * (1 + eta1) * ((1 - gs (1 / 64) (Xn A) x * gs (1 / 64) (Xn A) x) / ‖x - ax (Xn A)‖) + brad A * (gs (1 / 64) (Xn A) x * gs (1 / 64) (Xn A) x) - UA A x) * (v x * v x) ≤ kap A * (v x * v x)
    simp only [ew, ir]
    --> ⊢ Zn A * (1 + eta1) * (1 / ‖x - ax (Xn A)‖ * (v x * v x)) + brad A * (gs (1 / 64) (Xn A) x * v x * (gs (1 / 64) (Xn A) x * v x)) ≤ Zn A * (1 + eta1) * (1 / ‖x - ax (Xn A)‖ * (gs (1 / 64) (Xn A) x * v x * (gs (1 / 64) (Xn A) x * v x))) + UA A x * (v x * v x) + kap A * (v x * v x)
    linear_combination this
  clear_value w
  simp (disch := fun_prop) only [integral_add, integral_const_mul] at r
  --> r : (Zn A * (1 + eta1) * ∫ (a : Space), ir (Xn A) a * (v a * v a)) + brad A * ∫ (a : Space), w a * w a ≤ ((Zn A * (1 + eta1) * ∫ (a : Space), ir (Xn A) a * (w a * w a)) + ∫ (a : Space), UA A a * (v a * v a)) + kap A * ∫ (a : Space), v a * v a
  have b := mul_le_mul_of_nonneg_left b (show 0 ≤ Zn A * (1 + eta1) / 14 by positivity)
  --> b : Zn A * (1 + eta1) / 14 * (14 * wf (ir (Xn A)) w w) ≤ Zn A * (1 + eta1) / 14 * (tf v v + …)
  simp only [wf, ip, brad] at r b ⊢
  --> r : … + Zn A * (1 + eta1) / 14 * (98 / 81 + 14504 / 27 + ∑ c ∈ range 15, trb A (chm c) + 3 / 64) * ∫ (a : Space), w a * w a ≤ …
  --> b : Zn A * (1 + eta1) / 14 * (14 * ∫ (x : Space), ir (Xn A) x * (w x * w x)) ≤ Zn A * (1 + eta1) / 14 * (tf v v + … * ∫ (x : Space), w x * w x)
  --> ⊢ Zn A * (1 + eta1) * ∫ (x : Space), ir (Xn A) x * (v x * v x) ≤ (Zn A * (1 + eta1) / 14 * tf v v + ∫ (x : Space), UA A x * (v x * v x)) + kap A * ∫ (x : Space), v x * v x
  linarith

theorem one_body (h : One.Facts) {f : Fn} (hf : Trial f) :
    ∑ c ∈ range 15, quad (nF (chm c)) (hM (chm c)) (fun k => ip (O1 cF c k) f) ≤ H1 f f := by
  obtain ⟨he, ht, hd, s1, s2⟩ := h.1
  --> he : 0 < eta1;  ht : 0 < tau1;  hd : 0 < dd1;  s1 : 12 * (1 + eta1) / 14 + tau1 ≤ 1
  --> s2 : ∑ A ∈ range 4, kap A + dd1 + mu1 ≤ 0
  have K := fun c (hc : c < 15) => chk1_spec h (chm_lt hc)
  --> K : ∀ c < 15, (psd (nF (chm c)) fun a b => ∑ t ∈ range 9, wt1 t * BB (chm c) t a b - ∑ k ∈ range (nF (chm c)), BB (chm c) 9 k a * ∑ l ∈ range (nF (chm c)), hM (chm c) k l * BB (chm c) 9 l b) ∧ psd (nF (chm c)) fun a b => ∑ k ∈ range (nF (chm c)), BB (chm c) 9 k a * BB (chm c) 9 k b - if a = b then 1 / ↑10 ^ 24 else 0
  choose! x hx using fun c (hc : c < 15) => solve_lin (by positivity) (K c hc).2 fun k => ip (O1 cF c k) f
  --> x : ℕ → ℕ → ℝ
  --> hx : ∀ c < 15, ∀ k < nF (chm c), ∑ l ∈ range (nF (chm c)), BB (chm c) 9 k l * x c l = ip (O1 cF c k) f
  have hu := trial_lc (c1 1) x
  --> hu : Trial (lc (c1 1) x)
  have hv := sub_trial.closed (-1) _ _ hu hf
  --> hv : Trial (-1 • lc (c1 1) x + f)
  have h0 : ∀ c < 15, ∀ k < nF (chm c), ip (O1 cF c k) ((-1:ℝ) • lc (c1 1) x + f) = 0 := fun c hc k hk => by
    --> c : ℕ;  hc : c < 15;  k : ℕ;  hk : k < nF (chm c)  ⊢ ip (O1 cF c k) (-1 • lc (c1 1) x + f) = 0
    rw [form_ip.linear _ (trial_O1 ..) _ _ _ hu hf, axial_S.O1lc _ _ _ hc, ← hx c hc k hk]
    --> ⊢ -1 * ∑ b ∈ range (nF (chm c)), bil kS cF (c1 1) (chm c) k b * x c b + ∑ l ∈ range (nF (chm c)), BB (chm c) 9 k l * x c l = 0
    have : BB (chm c) 9 = bil kS cF (c1 1) (chm c) := by
      unfold BB ker1 cl1 cr1; simp
    rw [this]; /-> ⊢ … + ∑ l ∈ range (nF (chm c)), bil kS cF (c1 1) (chm c) k l * x c l = 0 -/ ring
  have ef : f = (1:ℝ) • ((-1:ℝ) • lc (c1 1) x + f) + lc (c1 1) x := by module
  generalize (-1:ℝ) • lc (c1 1) x + f = v at hv h0 ef
  --> v : Space → ℝ;  hv : Trial v;  h0 : ∀ c < 15, ∀ k < nF (chm c), ip (O1 cF c k) v = 0
  --> ef : f = 1 • v + lc (c1 1) x
  have S := stage2 he ht hd x hv (by
    --> ⊢ ip (lc cF x) v = 0
    rw [lc, form_ip.sum_left (fun _ _ => trial_O1 ..) hv]
    --> ⊢ ∑ a ∈ (range 15).sigma fun c => range (nF (chm c)), x a.fst a.snd * ip (O1 cF a.fst a.snd) v = 0
    exact sum_eq_zero fun p hp => by
      --> p : (_ : ℕ) × ℕ;  hp : p ∈ (range 15).sigma fun c => range (nF (chm c))
      --> ⊢ x p.fst p.snd * ip (O1 cF p.fst p.snd) v = 0
      rw [h0 _ (mem_range.1 (mem_sigma.1 hp).1) _ (mem_range.1 (mem_sigma.1 hp).2), mul_zero]) (by
    --> ⊢ tau1 * tf v v + eta1 * VZ v v + dd1 * ip v v ≤ H1 v v
    have := sum_le_sum (s := range 4) fun A hA => stage1A h hv h0 (mem_range.1 hA)
    --> this : ∑ i ∈ range 4, Zn i * (1 + eta1) * wf (ir (Xn i)) v v ≤ ∑ i ∈ range 4, (Zn i * (1 + eta1) / 14 * tf v v + wf (UA i) v v + kap i * ip v v)
    have p : 0 ≤ ip v v := integral_nonneg fun _ => mul_self_nonneg _
    have a := mul_le_mul_of_nonneg_right s1 (tf_nonneg hv)
    --> a : (12 * (1 + eta1) / 14 + tau1) * tf v v ≤ 1 * tf v v
    have b := mul_le_mul_of_nonneg_right s2 p
    --> b : (∑ A ∈ range 4, kap A + dd1 + mu1) * ip v v ≤ 0 * ip v v
    unfold H1 VZ UU
    --> ⊢ tau1 * tf v v + eta1 * ∑ A ∈ range 4, Zn A * wf (ir (Xn A)) v v + dd1 * ip v v ≤ tf v v - ∑ A ∈ range 4, Zn A * wf (ir (Xn A)) v v + wf (fun x => ∑ A ∈ range 4, UA A x) v v - mu1 * ip v v
    rw [wf_sum 4 (fun A => (aw_UA A).1) hv hv]
    --> ⊢ … ≤ … + ∑ i ∈ range 4, wf (UA i) v v - mu1 * ip v v
    simp only [sum_range_succ, sum_range_zero, Zn, Nat.reduceLT, ↓reduceIte, Nat.cast_ofNat, Nat.cast_one] at this b ⊢
    --> b : (0 + kap 0 + kap 1 + kap 2 + kap 3 + dd1 + mu1) * ip v v ≤ 0 * ip v v
    --> ⊢ tau1 * tf v v + eta1 * (0 + 5 * wf (ir (Xn 0)) v v + 5 * wf (ir (Xn 1)) v v + 1 * wf (ir (Xn 2)) v v + 1 * wf (ir (Xn 3)) v v) + dd1 * ip v v ≤ tf v v - (0 + 5 * wf (ir (Xn 0)) v v + 5 * wf (ir (Xn 1)) v v + 1 * wf (ir (Xn 2)) v v + 1 * wf (ir (Xn 3)) v v) + (0 + wf (UA 0) v v + wf (UA 1) v v + wf (UA 2) v v + wf (UA 3) v v) - mu1 * ip v v
    linarith)
  --> S : ∑ t ∈ range 9, wt1 t * B1 t (lc (cl1 t) x) (lc (cr1 t) x) ≤ H1 (1 • v + lc (c1 1) x) (1 • v + lc (c1 1) x)
  rw [← ef] at S
  --> S : ∑ t ∈ range 9, wt1 t * B1 t (lc (cl1 t) x) (lc (cr1 t) x) ≤ H1 f f
  refine le_trans ?_ S
  --> ⊢ … ≤ ∑ t ∈ range 9, wt1 t * B1 t (lc (cl1 t) x) (lc (cr1 t) x)
  simp only [(axial_B1 _).lc, mul_sum]
  --> ⊢ … ≤ ∑ x_1 ∈ range 9, ∑ i ∈ range 15, wt1 x_1 * quad (nF (chm i)) (bil (ker1 x_1) (cl1 x_1) (cr1 x_1) (chm i)) (x i)
  rw [sum_comm]
  --> ⊢ … ≤ ∑ y ∈ range 15, ∑ x_1 ∈ range 9, wt1 x_1 * quad (nF (chm y)) (bil (ker1 x_1) (cl1 x_1) (cr1 x_1) (chm y)) (x y)
  refine sum_le_sum fun c hc => ?_
  --> c : ℕ;  hc : c ∈ range 15
  --> ⊢ (quad (nF (chm c)) (hM (chm c)) fun k => ip (O1 cF c k) f) ≤ ∑ x_1 ∈ range 9, wt1 x_1 * quad (nF (chm c)) (bil (ker1 x_1) (cl1 x_1) (cr1 x_1) (chm c)) (x c)
  have hc := mem_range.1 hc
  --> hc : c < 15
  have P : 0 ≤ quad _ _ (x c) := (K c hc).1 (x c)
  --> P : 0 ≤ quad (nF (chm c)) (fun a b => ∑ t ∈ range 9, wt1 t * BB (chm c) t a b - ∑ k ∈ range (nF (chm c)), BB (chm c) 9 k a * ∑ l ∈ range (nF (chm c)), hM (chm c) k l * BB (chm c) 9 l b) (x c)
  rw [quad_sub, quad_sum, sub_nonneg] at P
  --> P : quad (nF (chm c)) (fun a b => …) (x c) ≤ ∑ a ∈ range 9, quad (nF (chm c)) (fun a_1 b => wt1 a * BB (chm c) a a_1 b) (x c)
  simp only [quad_mul] at P
  --> P : … ≤ ∑ x_1 ∈ range 9, wt1 x_1 * quad (nF (chm c)) (BB (chm c) x_1) (x c)
  refine le_trans (le_of_eq ?_) P
  --> ⊢ … = quad (nF (chm c)) (fun a b => ∑ k ∈ range (nF (chm c)), BB (chm c) 9 k a * ∑ l ∈ range (nF (chm c)), hM (chm c) k l * BB (chm c) 9 l b) (x c)
  have := quad_conj (n := nF (chm c)) (A := hM (chm c)) (range (nF (chm c))) (fun a k => BB (chm c) 9 k a) (x c)
  --> this : (quad (nF (chm c)) (hM (chm c)) fun i => ∑ a ∈ range (nF (chm c)), x c a * BB (chm c) 9 i a) = ∑ a ∈ range (nF (chm c)), ∑ b ∈ range (nF (chm c)), (x c a * ∑ i ∈ range (nF (chm c)), ∑ j ∈ range (nF (chm c)), BB (chm c) 9 i a * hM (chm c) i j * BB (chm c) 9 j b) * x c b
  convert this using 1
  --> ⊢ … = quad (nF (chm c)) (hM (chm c)) fun i => ∑ a ∈ range (nF (chm c)), x c a * BB (chm c) 9 i a
  · refine sum_congr rfl fun k hk => sum_congr rfl fun l hl => ?_
    --> k : ℕ;  hk : k ∈ range (nF (chm c));  l : ℕ;  hl : l ∈ range (nF (chm c))
    --> ⊢ (fun k => ip (O1 cF c k) f) k * hM (chm c) k l * (fun k => ip (O1 cF c k) f) l = (fun i => …) k * hM (chm c) k l * (fun i => ∑ a ∈ range (nF (chm c)), x c a * BB (chm c) 9 i a) l
    simp only [← hx c hc k (mem_range.1 hk), ← hx c hc l (mem_range.1 hl), mul_comm (x c _)]
  --> ⊢ … = ∑ a ∈ range (nF (chm c)), ∑ b ∈ range (nF (chm c)), (x c a * ∑ i ∈ range (nF (chm c)), ∑ j ∈ range (nF (chm c)), BB (chm c) 9 i a * hM (chm c) i j * BB (chm c) 9 j b) * x c b
  · simp only [quad, mul_sum, mul_assoc]

end BH
end
end

-- Module Eri
def Eri.Facts : Prop :=
  (∀ «s» : ℕ, «s» < (2 : ℕ) → (∀ «M» : ℕ, «M» < (9 : ℕ) → (∀ «w» : ℕ, «w» < (Numerics.«enW» «s» «M») → (((Numerics.«ejp» «M» (Numerics.«ewm» «s» «M» (Numerics.«ecw» «s» «M» (Numerics.«ewc» «s» «M» «w»)))) = (Numerics.«ejp» «M» (Numerics.«ewm» «s» «M» «w»))) ∧ … (the rest restates the numerics in Lean)
section
noncomputable section
namespace BH
open Real Finset QM Numerics MeasureTheory

theorem sg_mod {a b : ℕ} (h : a % 2 = b % 2) : sg a = sg b := by unfold sg; rw [h]
theorem sg_add' (a b : ℕ) : sg (a + b) = sg a * sg b := by simp [sg_eq, pow_add]
theorem sg_sq' (a : ℕ) : sg a * sg a = 1 := by unfold sg; split_ifs <;> simp
theorem sg_even {a : ℕ} (h : a % 2 = 0) : sg a = 1 := by simp [sg, h]
theorem sg_odd {a : ℕ} (h : a % 2 = 1) : sg a = -1 := by simp [sg, h]
theorem sg_cases (a : ℕ) : sg a = 1 ∨ sg a = -1 := by unfold sg; split_ifs <;> simp

def KK (s : ℕ) : Fn := fun x => ∑ l ∈ range (eng s), ewt s l * exp (-ega s l * ‖x‖ ^ 2)
theorem ega_nonneg (s l : ℕ) : 0 ≤ ega s l := abs_nonneg _
theorem weight_ga {g : ℝ} (h : 0 ≤ g) : Weight fun x : Space => exp (-g * ‖x‖ ^ 2) := by
  have e : ax 0 = 0 := by ext i; fin_cases i <;> simp [ax]
  have := weight_gs h 0
  unfold gs at this; simpa [e] using this
@[fun_prop] theorem weight_KK (s : ℕ) : Weight (KK s) := by
  have := fun l => weight_ga (ega_nonneg s l)
  --> this : ∀ (l : ℕ), Weight fun x => rexp (-ega s l * ‖x‖ ^ 2)
  unfold KK; /-> ⊢ Weight fun x => ∑ l ∈ range (eng s), ewt s l * rexp (-ega s l * ‖x‖ ^ 2) -/ fun_prop
theorem KK_symm (s : ℕ) (x y : Space) : KK s (x - y) = KK s (y - x) := by
  unfold KK; /-> ⊢ ∑ l ∈ range (eng s), ewt s l * rexp (-ega s l * ‖x - y‖ ^ 2) = ∑ l ∈ range (eng s), ewt s l * rexp (-ega s l * ‖y - x‖ ^ 2) -/ rw [norm_sub_rev]
theorem inter_eq_prod {K f g : Fn} (hK : Weight K) (hf : Rapid f) (hg : Rapid g) :
    inter K f g = ∫ p : Space × Space, f p.1 * g p.2 * K (p.1 - p.2) :=
  (integral_prod _ (inter_prod hK hf hg)).symm
theorem inter_KK (s : ℕ) {f g : Fn} (hf : Rapid f) (hg : Rapid g) :
    inter (KK s) f g = ∑ l ∈ range (eng s), ewt s l * inter (fun x => exp (-ega s l * ‖x‖ ^ 2)) f g := by
  have w := fun l => weight_ga (ega_nonneg s l)
  --> w : ∀ (l : ℕ), Weight fun x => rexp (-ega s l * ‖x‖ ^ 2)
  rw [inter_eq_prod (weight_KK s) hf hg]
  --> ⊢ ∫ (p : Space × Space), f p.1 * g p.2 * KK s (p.1 - p.2) = …
  simp only [inter_eq_prod (w _) hf hg, ← integral_const_mul]
  --> ⊢ … = ∑ x ∈ range (eng s), ∫ (a : Space × Space), ewt s x * (f a.1 * g a.2 * rexp (-ega s x * ‖a.1 - a.2‖ ^ 2))
  rw [← integral_finsetSum _ fun l _ => (inter_prod (w l) hf hg).const_mul _]
  --> ⊢ … = ∫ (a : Space × Space), ∑ i ∈ range (eng s), ewt s i * (f a.1 * g a.2 * rexp (-ega s i * ‖a.1 - a.2‖ ^ 2))
  congr 1; ext p; unfold KK; rw [mul_sum]; /-> p : Space × Space  ⊢ ∑ i ∈ range (eng s), f p.1 * g p.2 * (ewt s i * rexp (-ega s i * ‖p.1 - p.2‖ ^ 2)) = ∑ i ∈ range (eng s), ewt s i * (f p.1 * g p.2 * rexp (-ega s i * ‖p.1 - p.2‖ ^ 2)) -/ exact sum_congr rfl fun l _ => by ring

def Ip (s j k M : ℕ) (p q r : ℝ) : ℝ :=
  ∑ l ∈ range (eng s), ewt s l * epre j k M p q (ega s l) * exp (ebeta p q (ega s l) * r)
theorem den_KK (s : ℕ) (α β : ℂ) (j k m n : ℕ) {p q : ℝ} (hp : 0 < p) (hq : 0 < q) (P Q : ℝ) :
    inter (KK s) (den α j m p P) (den β k n q Q) = (if m = n then nu m α β else 0) * Ip s j k m p q ((P - Q) ^ 2) := by
  rw [inter_KK s (trial_den _ _ _ _ hp).rapid (trial_den _ _ _ _ hq).rapid, Ip, mul_sum]
  --> ⊢ ∑ l ∈ range (eng s), ewt s l * inter (fun x => rexp (-ega s l * ‖x‖ ^ 2)) (den α j m p P) (den β k n q Q) = ∑ i ∈ range (eng s), (if m = n then nu m α β else 0) * (ewt s i * epre j k m p q (ega s i) * rexp (ebeta p q (ega s i) * (P - Q) ^ 2))
  refine sum_congr rfl fun l _ => ?_
  --> l : ℕ;  x✝ : l ∈ range (eng s)
  --> ⊢ … = (if m = n then nu m α β else 0) * (ewt s l * epre j k m p q (ega s l) * rexp (ebeta p q (ega s l) * (P - Q) ^ 2))
  rw [den_inter _ _ _ _ _ _ hp hq (ega_nonneg s l)]; /-> ⊢ (ewt s l * if m = n then nu m α β * (epre j k m p q (ega s l) * …) else 0) = (if m = n then nu m α β else 0) * (ewt s l * epre j k m p q (ega s l) * rexp (ebeta p q (ega s l) * (P - Q) ^ 2)) -/ split_ifs <;> ring
theorem Ip_comm (s j k M : ℕ) {p q : ℝ} (hp : 0 < p) (hq : 0 < q) (r : ℝ) :
    Ip s j k M p q (r ^ 2) = Ip s k j M q p (r ^ 2) := by
  have := inter_comm (weight_KK s) (KK_symm s) (trial_den 1 j M r hp).rapid (trial_den 1 k M 0 hq).rapid
  --> this : inter (KK s) (den 1 j M p r) (den 1 k M q 0) = inter (KK s) (den 1 k M q 0) (den 1 j M p r)
  rw [den_KK _ _ _ _ _ _ _ hp hq, den_KK _ _ _ _ _ _ _ hq hp] at this
  --> this : (if M = M then nu M 1 1 else 0) * Ip s j k M p q ((r - 0) ^ 2) = (if M = M then nu M 1 1 else 0) * Ip s k j M q p ((0 - r) ^ 2)
  have n : nu M 1 1 ≠ 0 := by unfold nu; /-> ⊢ (if M = 0 then Complex.re 1 * Complex.re 1 else (Complex.re 1 * Complex.re 1 + Complex.im 1 * Complex.im 1) / 2) ≠ 0 -/ split_ifs <;> simp
  simpa [n] using this
def Is (s M e j k : ℕ) (p P q Q : ℝ) : ℝ := Ip s j k M p q ((P - Q) ^ 2) + sg e * Ip s j k M p q ((P + Q) ^ 2)
theorem Is_right (s M e j k : ℕ) (p P q Q : ℝ) : Is s M e j k p P q (-Q) = sg e * Is s M e j k p P q Q := by
  unfold Is; rw [sub_neg_eq_add, ← sub_eq_add_neg]; /-> ⊢ Ip s j k M p q ((P + Q) ^ 2) + sg e * Ip s j k M p q ((P - Q) ^ 2) = sg e * (Ip s j k M p q ((P - Q) ^ 2) + sg e * Ip s j k M p q ((P + Q) ^ 2)) -/ rcases sg_cases e with h | h <;> rw [h] <;> ring
theorem Is_left (s M e j k : ℕ) (p P q Q : ℝ) : Is s M e j k p (-P) q Q = sg e * Is s M e j k p P q Q := by
  rw [← Is_right]; unfold Is; /-> ⊢ Ip s j k M p q ((-P - Q) ^ 2) + sg e * Ip s j k M p q ((-P + Q) ^ 2) = Ip s j k M p q ((P - -Q) ^ 2) + sg e * Ip s j k M p q ((P + -Q) ^ 2) -/ ring_nf

def pp (β : ℕ) (a z b y : ℝ) (F : ℝ → ℝ → ℝ) : ℝ :=
  gk a z b y * F (a + b) (Numerics.gc a z b y) + sg β * (gk a z b (-y) * F (a + b) (Numerics.gc a z b (-y)))
theorem gk_comm (a z b y : ℝ) : gk a z b y = gk b y a z := by unfold gk; congr 1; rw [add_comm]; ring
theorem gk_neg (a z b y : ℝ) : gk a (-z) b y = gk a z b (-y) := by unfold gk; congr 1; /-> ⊢ -(a * b / (a + b)) * (-z - y) ^ 2 = -(a * b / (a + b)) * (z - -y) ^ 2 -/ ring
theorem gc_comm (a z b y : ℝ) : Numerics.gc a z b y = Numerics.gc b y a z := by unfold Numerics.gc; rw [add_comm a]; ring
theorem gc_neg (a z b y : ℝ) : Numerics.gc a (-z) b y = -Numerics.gc a z b (-y) := by unfold Numerics.gc; ring
theorem pp_swap {α β e : ℕ} (he : (α + β) % 2 = e % 2) {F : ℝ → ℝ → ℝ} (hF : ∀ p P, F p (-P) = sg e * F p P) (a z b y : ℝ) :
    pp β a z b y F = pp α b y a z F := by
  have : sg β = sg α * sg e := by rw [← sg_add']; /-> ⊢ sg β = sg (α + e) -/ exact sg_mod (by omega)
  unfold pp
  --> ⊢ gk a z b y * F (a + b) (gc a z b y) + sg β * (gk a z b (-y) * F (a + b) (gc a z b (-y))) = gk b y a z * F (b + a) (gc b y a z) + sg α * (gk b y a (-z) * F (b + a) (gc b y a (-z)))
  rw [gk_comm b, gk_comm b, gc_comm b, gc_comm b, gk_neg, gc_neg, hF, add_comm b, this]; /-> ⊢ gk a z b y * F (a + b) (gc a z b y) + sg α * sg e * … = gk a z b y * F (a + b) (gc a z b y) + sg α * (gk a z b (-y) * (sg e * F (a + b) (gc a z b (-y)))) -/ ring
def PF (s m a n b : ℕ) (F : ℝ → ℝ → ℝ) : ℝ :=
  ∑ i ∈ range (eoh s m), eoC s m a i * ∑ j ∈ range (eoh s n), eoC s n b j * pp b (eoa s m i) (eoz s m i) (eoa s n j) (eoz s n j) F
theorem PF_swap {a b e : ℕ} (he : (a + b) % 2 = e % 2) {F : ℝ → ℝ → ℝ} (hF : ∀ p P, F p (-P) = sg e * F p P) (s m n : ℕ) :
    PF s m a n b F = PF s n b m a F := by
  unfold PF; simp only [mul_sum]; rw [sum_comm]
  --> ⊢ ∑ y ∈ range (eoh s n), ∑ x ∈ range (eoh s m), eoC s m a x * (eoC s n b y * pp b (eoa s m x) (eoz s m x) (eoa s n y) (eoz s n y) F) = ∑ x ∈ range (eoh s n), ∑ i ∈ range (eoh s m), eoC s n b x * (eoC s m a i * pp a (eoa s n x) (eoz s n x) (eoa s m i) (eoz s m i) F)
  refine sum_congr rfl fun i _ => sum_congr rfl fun j _ => ?_
  --> i : ℕ;  x✝¹ : i ∈ range (eoh s n);  j : ℕ;  x✝ : j ∈ range (eoh s m)
  --> ⊢ eoC s m a j * (eoC s n b i * pp b (eoa s m j) (eoz s m j) (eoa s n i) (eoz s n i) F) = eoC s n b i * (eoC s m a j * pp a (eoa s n i) (eoz s n i) (eoa s m j) (eoz s m j) F)
  rw [pp_swap he hF]; /-> ⊢ eoC s m a j * (eoC s n b i * …) = eoC s n b i * (eoC s m a j * pp a (eoa s n i) (eoz s n i) (eoa s m j) (eoz s m j) F) -/ ring
theorem PF_mul (s m a n b : ℕ) (t : ℝ) (F : ℝ → ℝ → ℝ) : PF s m a n b (fun p P => t * F p P) = t * PF s m a n b F := by
  unfold PF pp; simp only [mul_sum]
  exact sum_congr rfl fun i _ => sum_congr rfl fun j _ => by ring
theorem PF_add (s m a n b : ℕ) (F G : ℝ → ℝ → ℝ) : PF s m a n b (fun p P => F p P + G p P) = PF s m a n b F + PF s m a n b G := by
  unfold PF pp; simp only [mul_sum, ← sum_add_distrib]
  exact sum_congr rfl fun i _ => sum_congr rfl fun j _ => by ring
theorem eoa_pos (s m i : ℕ) : 0 < eoa s m i := by
  unfold eoa; split_ifs
  --> h✝ : s = 0  ⊢ 0 < a1 m (2 * i)
  · exact a1_pos _ _
  --> h✝ : ¬s = 0  ⊢ 0 < max (upa m i) (1 / 1024)
  · exact lt_max_of_lt_right (by norm_num)
theorem PF_congr (s m a n b : ℕ) {F G : ℝ → ℝ → ℝ} (h : ∀ p, 0 < p → ∀ P, F p P = G p P) : PF s m a n b F = PF s m a n b G := by
  unfold PF pp; simp only [h _ (add_pos (eoa_pos _ _ _) (eoa_pos _ _ _))]

def TrG (s M : ℕ) (E : ℕ → ℝ) (v : ℕ) : ℝ :=
  euK s M (v / 2 * 2) * E (v / 2 * 2) + sg v * (euK s M (v / 2 * 2 + 1) * E (v / 2 * 2 + 1))
def Tr (s M e : ℕ) (E : ℕ → ℝ) (y : ℕ) : ℝ :=
  ∑ i ∈ range (eoh s (eym s M e y)), eoC s (eym s M e y) (eya s M e y) i *
    ∑ j ∈ range (eoh s (em2 M (exm s M (eyo s M e y + i)))), eoC s (em2 M (exm s M (eyo s M e y + i))) (exb s M (eyo s M e y + i)) j * TrG s M E (egi s M e (eyo s M e y + i) j)
theorem eT4_eq (s M z e y : ℕ) : eT4_d s M z e y = Tr s M e (fun u => Tr s M e (eE_g s M (sg e) u) z) y := by
  have k : ∀ {p : Prop} [Decidable p] {a b c : ℝ}, (p → a = c) → b = c → (if p then a else b) = c := by
    intro p _ a b c h h'; split_ifs with q; /-> p : Prop;  a b c : ℝ;  h : p → a = c;  h' : b = c;  q : p  ⊢ a = c -/ exacts [h q, h']
  unfold eT4_d
  iterate 16 refine k (by rintro ⟨rfl, rfl⟩; rfl) ?_
  --> ⊢ eT4_g s M z e y = Tr s M e (fun u => Tr s M e (eE_g s M (sg e) u) z) y
  rfl

theorem Tr_eq (h : Eri.Facts) {s M e y : ℕ} (hs : s < 2) (hM : M < 9) (he : e < 2) (hy : y < enY s M) {E : ℕ → ℝ} (F : ℕ → ℝ → ℝ → ℝ)
    (hF : ∀ j p P, F j p (-P) = sg e * F j p P) (hE : ∀ u < 2 * enW s M, E u = F (ejp M (ewm s M (u / 2))) (ewp s M (u / 2)) (euP s M u)) :
    Tr s M e E y = PF s (eym s M e y) (eya s M e y) (em2 M (eym s M e y)) (eyb s M e y) (F (ejp M (eym s M e y))) := by
  refine sum_congr rfl fun i hi => ?_
  --> i : ℕ;  hi : i ∈ range (eoh s (eym s M e y))  ⊢ (long)
  obtain ⟨x0, x1, x2, x3⟩ := h.2.2.1 s hs M hM e he y hy i (mem_range.1 hi)
  --> x0 : eyo s M e y + i < enX s M;  x1 : exm s M (eyo s M e y + i) = eym s M e y
  --> x2 : exi s M (eyo s M e y + i) = i;  x3 : exb s M (eyo s M e y + i) = eyb s M e y  ⊢ (long)
  have B := h.2.1 s hs M hM e he _ x0
  rw [x1, x3] at B ⊢; rw [x2] at B
  congr 1
  --> ⊢ ∑ j ∈ range (eoh s (em2 M (eym s M e y))), eoC s (em2 M (eym s M e y)) (eyb s M e y) j * TrG s M E (egi s M e (eyo s M e y + i) j) = ∑ j ∈ range (eoh s (em2 M (eym s M e y))), eoC s (em2 M (eym s M e y)) (eyb s M e y) j * pp (eyb s M e y) (eoa s (eym s M e y) i) (eoz s (eym s M e y) i) (eoa s (em2 M (eym s M e y)) j) (eoz s (em2 M (eym s M e y)) j) (F (ejp M (eym s M e y)))
  refine sum_congr rfl fun j hj => ?_
  --> j : ℕ;  hj : j ∈ range (eoh s (em2 M (eym s M e y)))
  --> ⊢ eoC s (em2 M (eym s M e y)) (eyb s M e y) j * TrG s M E (egi s M e (eyo s M e y + i) j) = eoC s (em2 M (eym s M e y)) (eyb s M e y) j * pp (eyb s M e y) (eoa s (eym s M e y) i) (eoz s (eym s M e y) i) (eoa s (em2 M (eym s M e y)) j) (eoz s (em2 M (eym s M e y)) j) (F (ejp M (eym s M e y)))
  congr 1
  --> ⊢ TrG s M E (egi s M e (eyo s M e y + i) j) = pp (eyb s M e y) (eoa s (eym s M e y) i) (eoz s (eym s M e y) i) (eoa s (em2 M (eym s M e y)) j) (eoz s (em2 M (eym s M e y)) j) (F (ejp M (eym s M e y)))
  obtain ⟨g0, g1, g2⟩ := B j (mem_range.1 hj)
  --> g0 : egi s M e (eyo s M e y + i) j < 2 * enW s M
  --> g1 : ewm s M (egi s M e (eyo s M e y + i) j / 2) = eym s M e y
  --> g2 : ewi s M (egi s M e (eyo s M e y + i) j / 2) = i ∧ ewj s M (egi s M e (eyo s M e y + i) j / 2) = j ∧ egi s M e (eyo s M e y + i) j % 2 = eyb s M e y % 2 ∨ em2 M (eym s M e y) = eym s M e y ∧ ewi s M (egi s M e (eyo s M e y + i) j / 2) = j ∧ ewj s M (egi s M e (eyo s M e y + i) j / 2) = i ∧ egi s M e (eyo s M e y + i) j % 2 = (eyb s M e y + e) % 2
  clear B
  generalize egi s M e _ j = v at *
  --> v : ℕ;  g0 : v < 2 * enW s M;  g1 : ewm s M (v / 2) = eym s M e y
  --> g2 : ewi s M (v / 2) = i ∧ ewj s M (v / 2) = j ∧ v % 2 = eyb s M e y % 2 ∨ em2 M (eym s M e y) = eym s M e y ∧ ewi s M (v / 2) = j ∧ ewj s M (v / 2) = i ∧ v % 2 = (eyb s M e y + e) % 2
  --> ⊢ TrG s M E v = …
  rw [TrG, hE _ (by omega), hE _ (by omega)]
  --> ⊢ euK s M (v / 2 * 2) * F (ejp M (ewm s M (v / 2 * 2 / 2))) (ewp s M (v / 2 * 2 / 2)) (euP s M (v / 2 * 2)) + sg v * (euK s M (v / 2 * 2 + 1) * F (ejp M (ewm s M ((v / 2 * 2 + 1) / 2))) (ewp s M ((v / 2 * 2 + 1) / 2)) (euP s M (v / 2 * 2 + 1))) = …
  simp only [euK, euP, ewp, show v / 2 * 2 / 2 = v / 2 by omega, show (v / 2 * 2 + 1) / 2 = v / 2 by omega,
    sg_even (show v / 2 * 2 % 2 = 0 by omega), sg_odd (show (v / 2 * 2 + 1) % 2 = 1 by omega), one_mul, neg_one_mul, g1]
  rcases g2 with ⟨a, b, c⟩ | ⟨m, a, b, c⟩
  --> a : ewi s M (v / 2) = i;  b : ewj s M (v / 2) = j;  c : v % 2 = eyb s M e y % 2  ⊢ (long)
  · rw [a, b, sg_mod c]; rfl
  --> m : em2 M (eym s M e y) = eym s M e y;  a : ewi s M (v / 2) = j;  b : ewj s M (v / 2) = i
  --> c : v % 2 = (eyb s M e y + e) % 2  ⊢ (long)
  · rw [a, b, m, pp_swap (α := v) (e := e) (by omega) (hF _)]; rfl

theorem Tr_pair (h : Eri.Facts) {s t m n a b M e : ℕ} (hs : s < 2) (ht : t < 2) (hm : m < 5) (hn : n < 5) (ha : a < eon s m) (hb : b < eon s n)
    (hM : M = pMn t m n) (he : e = (a + b) % 2) {E : ℕ → ℝ} (F : ℕ → ℝ → ℝ → ℝ)
    (hF : ∀ j p P, F j p (-P) = sg e * F j p P) (hE : ∀ u < 2 * enW s M, E u = F (ejp M (ewm s M (u / 2))) (ewp s M (u / 2)) (euP s M u)) :
    Tr s M e E (eyr s t m n a b) = PF s m a n b (F ((m + n - M) / 2)) := by
  have D := h.2.2.2.1 s hs t ht m hm n hn a ha b hb
  --> D : eyok s (pMn t m n) ((a + b) % 2) (eyr s t m n a b) m n a b = 1
  rw [← hM, ← he] at D
  --> D : eyok s M e (eyr s t m n a b) m n a b = 1
  unfold eyok at D
  --> D : (if eyr s t m n a b < enY s M ∧ (eym s M e (eyr s t m n a b) = m ∧ em2 M m = n ∧ eya s M e (eyr s t m n a b) = a ∧ eyb s M e (eyr s t m n a b) = b ∨ eym s M e (eyr s t m n a b) = n ∧ em2 M n = m ∧ eya s M e (eyr s t m n a b) = b ∧ eyb s M e (eyr s t m n a b) = a) then 1 else 0) = 1
  split_ifs at D with k
  --> k : eyr s t m n a b < enY s M ∧ (eym s M e (eyr s t m n a b) = m ∧ em2 M m = n ∧ eya s M e (eyr s t m n a b) = a ∧ eyb s M e (eyr s t m n a b) = b ∨ eym s M e (eyr s t m n a b) = n ∧ em2 M n = m ∧ eya s M e (eyr s t m n a b) = b ∧ eyb s M e (eyr s t m n a b) = a)
  --> D : 1 = 1
  rw [Tr_eq h hs (by rw [hM, pMn]; split_ifs <;> omega) (by omega) k.1 F hF hE, ejp]
  --> ⊢ PF s (eym s M e (eyr s t m n a b)) (eya s M e (eyr s t m n a b)) (em2 M (eym s M e (eyr s t m n a b))) (eyb s M e (eyr s t m n a b)) (F ((eym s M e (eyr s t m n a b) + em2 M (eym s M e (eyr s t m n a b)) - M) / 2)) = PF s m a n b (F ((m + n - M) / 2))
  rcases k.2 with ⟨p, q, r, t⟩ | ⟨p, q, r, t⟩ <;> rw [p, q, r, t]
  --> ht : t✝ < 2;  hM : M = pMn t✝ m n
  --> k : eyr s t✝ m n a b < enY s M ∧ (eym s M e (eyr s t✝ m n a b) = m ∧ em2 M m = n ∧ eya s M e (eyr s t✝ m n a b) = a ∧ eyb s M e (eyr s t✝ m n a b) = b ∨ eym s M e (eyr s t✝ m n a b) = n ∧ em2 M n = m ∧ eya s M e (eyr s t✝ m n a b) = b ∧ eyb s M e (eyr s t✝ m n a b) = a)
  --> p : eym s M e (eyr s t✝ m n a b) = n;  q : em2 M n = m;  r : eya s M e (eyr s t✝ m n a b) = b
  --> t : eyb s M e (eyr s t✝ m n a b) = a
  --> ⊢ PF s n b m a (F ((n + m - M) / 2)) = PF s m a n b (F ((m + n - M) / 2))
  rw [add_comm n]; /-> ⊢ PF s n b m a (F ((m + n - M) / 2)) = PF s m a n b (F ((m + n - M) / 2)) -/ exact PF_swap (e := e) (by omega) (hF _) _ _ _

theorem eE_eq (h : Eri.Facts) {s M u v : ℕ} (e : ℕ) (hs : s < 2) (hM : M < 9) (hu : u < 2 * enW s M) (hv : v < 2 * enW s M) :
    eE_g s M (sg e) u v = Is s M e (ejp M (ewm s M (u / 2))) (ejp M (ewm s M (v / 2))) (ewp s M (u / 2)) (euP s M u) (ewp s M (v / 2)) (euP s M v) := by
  have key : ∀ u v, u < 2 * enW s M → v ≤ u → eE0_g s M u v + sg e * eE0_g s M v (u + 1) = Is s M e (ejp M (ewm s M (u / 2))) (ejp M (ewm s M (v / 2))) (ewp s M (u / 2)) (euP s M u) (ewp s M (v / 2)) (euP s M v) := by
    intro u v hu l
    --> hu✝ : u✝ < 2 * enW s M;  hv : v✝ < 2 * enW s M;  l : v ≤ u
    obtain ⟨a, b, c⟩ := h.1 s hs M hM (u / 2) (by omega)
    --> a : ejp M (ewm s M (ecw s M (ewc s M (u / 2)))) = ejp M (ewm s M (u / 2))
    --> b : ewp s M (ecw s M (ewc s M (u / 2))) = ewp s M (u / 2)
    --> c : ∀ v < u / 2 + 1, ewc s M v ≤ ewc s M (u / 2)
    obtain ⟨a', b', -⟩ := h.1 s hs M hM (v / 2) (by omega)
    --> a' : ejp M (ewm s M (ecw s M (ewc s M (v / 2)))) = ejp M (ewm s M (v / 2))
    --> b' : ewp s M (ecw s M (ewc s M (v / 2))) = ewp s M (v / 2)
    simp only [eE0_g, l, show ¬ u + 1 ≤ v by omega, if_true, if_false, Nat.add_sub_cancel, eF_g, eA_g, eB_g, c (v / 2) (by omega), eJ_g, eQ_g, a, b, a', b', eP_g, Is, Ip]
  have pos : ∀ w, 0 < ewp s M w := fun w => add_pos (eoa_pos _ _ _) (eoa_pos _ _ _)
  unfold eE_g; split_ifs with l
  --> l : v ≤ u  ⊢ eE0_g s M u v + sg e * eE0_g s M v (u + 1) = …
  · exact key u v hu l
  --> l : ¬v ≤ u  ⊢ eE0_g s M v u + sg e * eE0_g s M u (v + 1) = …
  · rw [key v u hv (by omega), Is, Is, Ip_comm _ _ _ _ (pos _) (pos _), Ip_comm _ _ _ _ (pos (v / 2)) (pos _)]; ring_nf

theorem eT4_val (h : Eri.Facts) {s t m n a b u m' n' a' b' : ℕ} (hs : s < 2) (ht : t < 2) (hm : m < 5) (hn : n < 5) (ha : a < eon s m) (hb : b < eon s n)
    (hu : u < 2) (hm' : m' < 5) (hn' : n' < 5) (ha' : a' < eon s m') (hb' : b' < eon s n') (hM : pMn t m n = pMn u m' n') (he : (a + b) % 2 = (a' + b') % 2) :
    eT4_d s (pMn t m n) (eyr s u m' n' a' b') ((a + b) % 2) (eyr s t m n a b) =
      PF s m a n b fun p P => PF s m' a' n' b' (Is s (pMn t m n) ((a + b) % 2) ((m + n - pMn t m n) / 2) ((m' + n' - pMn t m n) / 2) p P) := by
  rw [eT4_eq]
  --> ⊢ Tr s (pMn t m n) ((a + b) % 2) (fun u_1 => Tr s (pMn t m n) ((a + b) % 2) (eE_g s (pMn t m n) (sg ((a + b) % 2)) u_1) (eyr s u m' n' a' b')) (eyr s t m n a b) = …
  refine Tr_pair h hs ht hm hn ha hb rfl rfl (fun j p P => PF s m' a' n' b' (Is s (pMn t m n) ((a + b) % 2) j ((m' + n' - pMn t m n) / 2) p P)) ?_ fun x hx => ?_
  --> ⊢ ∀ (j : ℕ) (p P : ℝ), PF s m' a' n' b' (Is s (pMn t m n) ((a + b) % 2) j ((m' + n' - pMn t m n) / 2) p (-P)) = sg ((a + b) % 2) * PF s m' a' n' b' (Is s (pMn t m n) ((a + b) % 2) j ((m' + n' - pMn t m n) / 2) p P)
  · intro j p P; rw [← PF_mul]; /-> j : ℕ;  p P : ℝ  ⊢ … = PF s m' a' n' b' fun p_1 P_1 => sg ((a + b) % 2) * Is s (pMn t m n) ((a + b) % 2) j ((m' + n' - pMn t m n) / 2) p P p_1 P_1 -/ exact PF_congr _ _ _ _ _ fun q _ Q => Is_left ..
  --> x : ℕ;  hx : x < 2 * enW s (pMn t m n)
  --> ⊢ Tr s (pMn t m n) ((a + b) % 2) (eE_g s (pMn t m n) (sg ((a + b) % 2)) x) (eyr s u m' n' a' b') = PF s m' a' n' b' (Is s (pMn t m n) ((a + b) % 2) (ejp (pMn t m n) (ewm s (pMn t m n) (x / 2))) ((m' + n' - pMn t m n) / 2) (ewp s (pMn t m n) (x / 2)) (euP s (pMn t m n) x))
  · exact Tr_pair h hs hu hm' hn' ha' hb' hM he (fun k => Is s _ _ _ k _ _) (fun _ _ _ => Is_right ..) fun v hv =>
      eE_eq h _ hs (by rw [pMn]; split_ifs <;> omega) hx hv

def OE (s c k : ℕ) : Fn := orb (2 * eoh s (chm c)) (fun i => eoa s (chm c) (i / 2)) (fun i => sg i * eoz s (chm c) (i / 2)) (fun i => sg (k * i) * eoC s (chm c) k (i / 2)) c
@[fun_prop] theorem trial_OE (s c k : ℕ) : Trial (OE s c k) := trial_orb (fun _ => eoa_pos _ _ _) _ _ _ _
theorem sum_two (n : ℕ) (f : ℕ → ℝ) : ∑ i ∈ range (2 * n), f i = ∑ i ∈ range n, (f (2 * i) + f (2 * i + 1)) := …  -- left out, as it's much like another proof
theorem sum_half (n k : ℕ) (f : ℕ → ℝ → ℝ → ℝ) : ∑ i ∈ range (2 * n), f (i / 2) (sg i) (sg (k * i)) = ∑ i ∈ range n, (f i 1 1 + f i (-1) (sg k)) := by
  rw [sum_two]; refine sum_congr rfl fun i _ => ?_
  --> i : ℕ;  x✝ : i ∈ range n
  --> ⊢ f (2 * i / 2) (sg (2 * i)) (sg (k * (2 * i))) + f ((2 * i + 1) / 2) (sg (2 * i + 1)) (sg (k * (2 * i + 1))) = f i 1 1 + f i (-1) (sg k)
  have : sg (k * (2 * i)) = 1 := sg_even (by rw [mul_left_comm]; /-> ⊢ 2 * (k * i) % 2 = 0 -/ omega)
  rw [show 2 * i / 2 = i by omega, show (2 * i + 1) / 2 = i by omega, sg_even (a := 2 * i) (by omega), sg_odd (a := 2 * i + 1) (by omega), mul_add, sg_add', this, one_mul, mul_one]
theorem OE_apply (s c k : ℕ) (x : Space) : OE s c k x = Y c x * ∑ i ∈ range (eoh s (chm c)), eoC s (chm c) k i * (gs (eoa s (chm c) i) (eoz s (chm c) i) x + sg k * gs (eoa s (chm c) i) (-eoz s (chm c) i) x) := by
  rw [OE, orb_apply, sum_half _ k fun i u v => v * eoC s (chm c) k i * prim c (eoa s (chm c) i) (u * eoz s (chm c) i) x, mul_sum]
  --> ⊢ ∑ i ∈ range (eoh s (chm c)), (1 * eoC s (chm c) k i * prim c (eoa s (chm c) i) (1 * eoz s (chm c) i) x + sg k * eoC s (chm c) k i * prim c (eoa s (chm c) i) (-1 * eoz s (chm c) i) x) = ∑ i ∈ range (eoh s (chm c)), Y c x * (eoC s (chm c) k i * …)
  refine sum_congr rfl fun i _ => ?_
  --> i : ℕ;  x✝ : i ∈ range (eoh s (chm c))
  --> ⊢ 1 * eoC s (chm c) k i * prim c (eoa s (chm c) i) (1 * eoz s (chm c) i) x + sg k * eoC s (chm c) k i * prim c (eoa s (chm c) i) (-1 * eoz s (chm c) i) x = Y c x * (eoC s (chm c) k i * (gs (eoa s (chm c) i) (eoz s (chm c) i) x + sg k * gs (eoa s (chm c) i) (-eoz s (chm c) i) x))
  simp only [prim, one_mul, neg_one_mul]; /-> ⊢ eoC s (chm c) k i * (Y c x * …) + sg k * eoC s (chm c) k i * (Y c x * …) = Y c x * (eoC s (chm c) k i * (gs (eoa s (chm c) i) (eoz s (chm c) i) x + sg k * gs (eoa s (chm c) i) (-eoz s (chm c) i) x)) -/ ring
def dn (c d : ℕ) (p P : ℝ) : Fn := fun x => Y c x * Y d x * gs p P x
theorem dn_eq (c d : ℕ) (p P : ℝ) : dn c d p P = fun x => ∑ t ∈ range 2, 1 * den (pA t (chm c) (chm d) (chA c) (chA d)) ((chm c + chm d - pMn t (chm c) (chm d)) / 2) (pMn t (chm c) (chm d)) p P x := by
  ext x; simp only [dn, Y, Yc_mul, sum_mul, one_mul]; /-> x : Space  ⊢ ∑ i ∈ range 2, rho x ^ ((chm c + chm d - pM i (chm c) (chm d)) / 2) * Yc (pA i (chm c) (chm d) (chA c) (chA d)) (pM i (chm c) (chm d)) x * gs p P x = ∑ x_1 ∈ range 2, den (pA x_1 (chm c) (chm d) (chA c) (chA d)) ((chm c + chm d - pMn x_1 (chm c) (chm d)) / 2) (pMn x_1 (chm c) (chm d)) p P x -/ rfl
theorem rapid_dn (c d : ℕ) {p : ℝ} (hp : 0 < p) (P : ℝ) : Rapid (dn c d p P) := by
  rw [dn_eq]; /-> ⊢ Rapid fun x => ∑ t ∈ range 2, 1 * den (pA t (chm c) (chm d) (chA c) (chA d)) ((chm c + chm d - pMn t (chm c) (chm d)) / 2) (pMn t (chm c) (chm d)) p P x -/ fun_prop (disch := assumption)
theorem eang_eq (t c d u e f : ℕ) : nu (pMn t (chm c) (chm d)) (pA t (chm c) (chm d) (chA c) (chA d)) (pA u (chm e) (chm f) (chA e) (chA f)) = eang t c d u e f := by
  have r : ∀ t c d, (pA t (chm c) (chm d) (chA c) (chA d)).re = pAr t c d := by
    intro t c d; unfold pA pAr chA; /-> ⊢ ((if t = 0 then { re := chre c, im := chim c } * { re := chre d, im := chim d } else if chm d ≤ chm c then { re := chre c, im := chim c } * (starRingEnd ℂ) { re := chre d, im := chim d } else (starRingEnd ℂ) { re := chre c, im := chim c } * { re := chre d, im := chim d }) / 2).re = (if t = 0 then chre c * chre d - chim c * chim d else chre c * chre d + chim c * chim d) / 2 -/ split_ifs <;> simp
  have i : ∀ t c d, (pA t (chm c) (chm d) (chA c) (chA d)).im = pAi t c d := by
    intro t c d; unfold pA pAi chA; split_ifs <;> simp <;> ring
  simp only [nu, eang, r, i]
def Id4 (s c d e f : ℕ) (p q r : ℝ) : ℝ := ∑ t ∈ range 2, ∑ u ∈ range 2, (if pMn t (chm c) (chm d) = pMn u (chm e) (chm f) then eang t c d u e f else 0) *
  Ip s ((chm c + chm d - pMn t (chm c) (chm d)) / 2) ((chm e + chm f - pMn u (chm e) (chm f)) / 2) (pMn t (chm c) (chm d)) p q r
theorem dn_KK (s c d e f : ℕ) {p q : ℝ} (hp : 0 < p) (hq : 0 < q) (P Q : ℝ) : inter (KK s) (dn c d p P) (dn e f q Q) = Id4 s c d e f p q ((P - Q) ^ 2) := by
  rw [dn_eq, dn_eq, inter, interaction_sum_sum (weight_KK s) _ _ _ _ (fun _ _ => (trial_den _ _ _ _ hp).rapid) (fun _ _ => (trial_den _ _ _ _ hq).rapid)]
  --> ⊢ ∑ i ∈ range 2, 1 * ∑ j ∈ range 2, 1 * ∫ (x : Space) (y : Space), den (pA i (chm c) (chm d) (chA c) (chA d)) ((chm c + chm d - pMn i (chm c) (chm d)) / 2) (pMn i (chm c) (chm d)) p P x * den (pA j (chm e) (chm f) (chA e) (chA f)) ((chm e + chm f - pMn j (chm e) (chm f)) / 2) (pMn j (chm e) (chm f)) q Q y * KK s (x - y) = Id4 s c d e f p q ((P - Q) ^ 2)
  simp only [one_mul]
  --> ⊢ ∑ x ∈ range 2, ∑ x_1 ∈ range 2, ∫ (x_2 : Space) (y : Space), den (pA x (chm c) (chm d) (chA c) (chA d)) ((chm c + chm d - pMn x (chm c) (chm d)) / 2) (pMn x (chm c) (chm d)) p P x_2 * den (pA x_1 (chm e) (chm f) (chA e) (chA f)) ((chm e + chm f - pMn x_1 (chm e) (chm f)) / 2) (pMn x_1 (chm e) (chm f)) q Q y * KK s (x_2 - y) = Id4 s c d e f p q ((P - Q) ^ 2)
  refine sum_congr rfl fun t _ => sum_congr rfl fun u _ => ?_
  --> t : ℕ;  x✝¹ : t ∈ range 2;  u : ℕ;  x✝ : u ∈ range 2  ⊢ (long)
  rw [← eang_eq]; exact den_KK s _ _ _ _ _ _ hp hq _ _
theorem OE_mul (s c a d b : ℕ) : OE s c a * OE s d b = fun x => PF s (chm c) a (chm d) b fun p P => dn c d p P x + sg (a + b) * dn c d p (-P) x := by
  ext x
  --> x : Space
  --> ⊢ (OE s c a * OE s d b) x = PF s (chm c) a (chm d) b fun p P => dn c d p P x + sg (a + b) * dn c d p (-P) x
  rw [Pi.mul_apply, OE_apply, OE_apply, mul_mul_mul_comm, sum_mul_sum]; unfold PF; simp only [mul_sum]
  refine sum_congr rfl fun i _ => sum_congr rfl fun j _ => ?_
  --> i : ℕ;  x✝¹ : i ∈ range (eoh s (chm c));  j : ℕ;  x✝ : j ∈ range (eoh s (chm d))
  --> ⊢ Y c x * Y d x * (eoC s (chm c) a i * (gs (eoa s (chm c) i) (eoz s (chm c) i) x + sg a * gs (eoa s (chm c) i) (-eoz s (chm c) i) x) * (eoC s (chm d) b j * (gs (eoa s (chm d) j) (eoz s (chm d) j) x + sg b * gs (eoa s (chm d) j) (-eoz s (chm d) j) x))) = eoC s (chm c) a i * (eoC s (chm d) b j * pp b (eoa s (chm c) i) (eoz s (chm c) i) (eoa s (chm d) j) (eoz s (chm d) j) …)
  have g := fun z y => gs_mul (add_pos (eoa_pos s (chm c) i) (eoa_pos s (chm d) j)) z y x
  --> g : ∀ (z y : ℝ), gs (eoa s (chm c) i) z x * gs (eoa s (chm d) j) y x = gk (eoa s (chm c) i) z (eoa s (chm d) j) y * gs (eoa s (chm c) i + eoa s (chm d) j) (gc (eoa s (chm c) i) z (eoa s (chm d) j) y) x
  generalize eoz s (chm c) i = z; generalize eoz s (chm d) j = y
  --> z y : ℝ
  --> ⊢ Y c x * Y d x * (eoC s (chm c) a i * (gs (eoa s (chm c) i) z x + sg a * gs (eoa s (chm c) i) (-z) x) * (eoC s (chm d) b j * (gs (eoa s (chm d) j) y x + sg b * gs (eoa s (chm d) j) (-y) x))) = eoC s (chm c) a i * (eoC s (chm d) b j * pp b (eoa s (chm c) i) z (eoa s (chm d) j) y …)
  have g3 := g (-z) y; have g4 := g (-z) (-y)
  --> g3 : gs (eoa s (chm c) i) (-z) x * gs (eoa s (chm d) j) y x = gk (eoa s (chm c) i) (-z) (eoa s (chm d) j) y * gs (eoa s (chm c) i + eoa s (chm d) j) (gc (eoa s (chm c) i) (-z) (eoa s (chm d) j) y) x
  --> g4 : gs (eoa s (chm c) i) (-z) x * gs (eoa s (chm d) j) (-y) x = gk (eoa s (chm c) i) (-z) (eoa s (chm d) j) (-y) * gs (eoa s (chm c) i + eoa s (chm d) j) (gc (eoa s (chm c) i) (-z) (eoa s (chm d) j) (-y)) x
  rw [gk_neg, gc_neg] at g3 g4; rw [neg_neg] at g4
  --> g3 : … = gk (eoa s (chm c) i) z (eoa s (chm d) j) (-y) * gs (eoa s (chm c) i + eoa s (chm d) j) (-gc (eoa s (chm c) i) z (eoa s (chm d) j) (-y)) x
  --> g4 : … = gk (eoa s (chm c) i) z (eoa s (chm d) j) y * gs (eoa s (chm c) i + eoa s (chm d) j) (-gc (eoa s (chm c) i) z (eoa s (chm d) j) y) x
  simp only [pp, dn, sg_add']
  rcases sg_cases b with hb | hb <;> rw [hb]
  --> hb : sg b = 1  ⊢ (long)
  · linear_combination (Y c x * Y d x * eoC s (chm c) a i * eoC s (chm d) b j) * (g z y + g z (-y) + sg a * (g3 + g4))
  --> hb : sg b = -1  ⊢ (long)
  · linear_combination (Y c x * Y d x * eoC s (chm c) a i * eoC s (chm d) b j) * (g z y - g z (-y) + sg a * (g3 - g4))

theorem inter_lin (s : ℕ) {f g k : Fn} (hf : Rapid f) (hg : Rapid g) (hk : Rapid k) (a b : ℝ) :
    inter (KK s) (fun x => a * f x + b * g x) k = a * inter (KK s) f k + b * inter (KK s) g k := by
  have w := weight_KK s
  --> w : Weight (KK s)
  rw [inter_eq_prod w (by fun_prop) hk, inter_eq_prod w hf hk, inter_eq_prod w hg hk, ← integral_const_mul, ← integral_const_mul,
    ← integral_add ((inter_prod w hf hk).const_mul _) ((inter_prod w hg hk).const_mul _)]
  --> ⊢ ∫ (p : Space × Space), (a * f p.1 + b * g p.1) * k p.2 * KK s (p.1 - p.2) = ∫ (a_1 : Space × Space), a * (f a_1.1 * k a_1.2 * KK s (a_1.1 - a_1.2)) + b * (g a_1.1 * k a_1.2 * KK s (a_1.1 - a_1.2))
  congr 1; ext p; /-> p : Space × Space  ⊢ … = a * (f p.1 * k p.2 * KK s (p.1 - p.2)) + b * (g p.1 * k p.2 * KK s (p.1 - p.2)) -/ ring
theorem inter_suml (s : ℕ) {ι : Type} (I : Finset ι) {f : ι → Fn} {k : Fn} (hf : ∀ i, Rapid (f i)) (hk : Rapid k) (c : ι → ℝ) :
    inter (KK s) (fun x => ∑ i ∈ I, c i * f i x) k = ∑ i ∈ I, c i * inter (KK s) (f i) k := by
  simpa [inter] using interaction_sum_sum (weight_KK s) I {()} c (fun _ => 1) (fun i _ => hf i) (fun _ _ => hk)
theorem inter_PF (s m a n b : ℕ) {F : ℝ → ℝ → Fn} {k : Fn} (hF : ∀ p, 0 < p → ∀ P, Rapid (F p P)) (hk : Rapid k) :
    inter (KK s) (fun x => PF s m a n b fun p P => F p P x) k = PF s m a n b fun p P => inter (KK s) (F p P) k := by
  have r := fun i j => hF _ (add_pos (eoa_pos s m i) (eoa_pos s n j))
  --> r : ∀ (i j : ℕ) (P : ℝ), Rapid (F (eoa s m i + eoa s n j) P)
  unfold PF pp; simp only [← mul_assoc (sg b)]
  rw [inter_suml s _ (fun i => by fun_prop) hk]; refine sum_congr rfl fun i _ => ?_
  --> i : ℕ;  x✝ : i ∈ range (eoh s m)  ⊢ (long)
  rw [inter_suml s _ (fun j => by fun_prop) hk]; congr 1; refine sum_congr rfl fun j _ => ?_
  --> j : ℕ;  x✝ : j ∈ range (eoh s n)  ⊢ (long)
  rw [inter_lin s (r _ _ _) (r _ _ _) hk]
theorem inter_OE (s c a d b : ℕ) {k : Fn} (hk : Rapid k) : inter (KK s) (OE s c a * OE s d b) k =
    PF s (chm c) a (chm d) b fun p P => inter (KK s) k (dn c d p P) + sg (a + b) * inter (KK s) k (dn c d p (-P)) := by
  rw [OE_mul, inter_PF (F := fun p P x => dn c d p P x + sg (a + b) * dn c d p (-P) x) _ _ _ _ _ (fun p hp P => by have := rapid_dn c d hp; fun_prop) hk]
  --> ⊢ (PF s (chm c) a (chm d) b fun p P => inter (KK s) (fun x => dn c d p P x + sg (a + b) * dn c d p (-P) x) k) = …
  refine PF_congr _ _ _ _ _ fun p hp P => ?_
  --> p : ℝ;  hp : 0 < p;  P : ℝ
  --> ⊢ inter (KK s) (fun x => dn c d p P x + sg (a + b) * dn c d p (-P) x) k = inter (KK s) k (dn c d p P) + sg (a + b) * inter (KK s) k (dn c d p (-P))
  have r := rapid_dn c d hp
  --> r : ∀ (P : ℝ), Rapid (dn c d p P)
  simpa only [one_mul, inter_comm (weight_KK s) (KK_symm s) (r _) hk] using inter_lin s (r P) (r (-P)) hk 1 (sg (a + b))

theorem eri_eq (h : Eri.Facts) {s c i d j e k f l : ℕ} (hs : s < 2) (hc : chm c < 5) (hd : chm d < 5) (he : chm e < 5) (hf : chm f < 5)
    (hi : i < eon s (chm c)) (hj : j < eon s (chm d)) (hk : k < eon s (chm e)) (hl : l < eon s (chm f)) :
    inter (KK s) (OE s c i * OE s d j) (OE s e k * OE s f l) = eri s c i d j e k f l := by
  have A : inter (KK s) (OE s c i * OE s d j) (OE s e k * OE s f l) = (1 + sg (i + j) * sg (k + l)) * ∑ t ∈ range 2, ∑ u ∈ range 2,
      (if pMn t (chm c) (chm d) = pMn u (chm e) (chm f) then eang t c d u e f else 0) * PF s (chm c) i (chm d) j fun p P => PF s (chm e) k (chm f) l
      (Is s (pMn t (chm c) (chm d)) ((i + j) % 2) ((chm c + chm d - pMn t (chm c) (chm d)) / 2) ((chm e + chm f - pMn u (chm e) (chm f)) / 2) p P) := by
    rw [inter_OE (k := OE s e k * OE s f l) _ _ _ _ _ (show Rapid fun x => OE s e k x * OE s f l x by fun_prop)]
    --> ⊢ (PF s (chm c) i (chm d) j fun p P => inter (KK s) (OE s e k * OE s f l) (dn c d p P) + sg (i + j) * inter (KK s) (OE s e k * OE s f l) (dn c d p (-P))) = …
    simp only [sum_range_succ, sum_range_zero, zero_add, ← PF_mul, ← PF_add]
    refine PF_congr _ _ _ _ _ fun p hp P => ?_
    --> p : ℝ;  hp : 0 < p;  P : ℝ  ⊢ (long)
    simp only [inter_OE _ _ _ _ _ (rapid_dn c d hp _), ← PF_mul, ← PF_add]
    refine PF_congr _ _ _ _ _ fun q hq Q => ?_
    --> q : ℝ;  hq : 0 < q;  Q : ℝ  ⊢ (long)
    simp only [dn_KK _ _ _ _ _ hp hq, show (-P - -Q) ^ 2 = (P - Q) ^ 2 by ring, show (-P - Q) ^ 2 = (P + Q) ^ 2 by ring]
    simp only [Id4, Is, sub_neg_eq_add, sum_range_succ, sum_range_zero, zero_add, sg_mod (Nat.mod_mod (i + j) 2)]
    rcases sg_cases (i + j) with a | a <;> rw [a] <;> ring
  rw [A, eri]; split_ifs with p
  --> p : (i + j) % 2 = (k + l) % 2  ⊢ (long)
  · rw [sg_mod p, sg_sq']; simp only [mul_sum]
    refine sum_congr rfl fun t ht => sum_congr rfl fun u hu => ?_
    --> t : ℕ;  ht : t ∈ range 2;  u : ℕ;  hu : u ∈ range 2  ⊢ (long)
    split_ifs with q
    --> q : pMn t (chm c) (chm d) = pMn u (chm e) (chm f)
    --> ⊢ (1 + 1) * (eang t c d u e f * PF s (chm c) i (chm d) j fun p P => PF s (chm e) k (chm f) l (Is s (pMn t (chm c) (chm d)) ((i + j) % 2) ((chm c + chm d - pMn t (chm c) (chm d)) / 2) ((chm e + chm f - pMn u (chm e) (chm f)) / 2) p P)) = 2 * eang t c d u e f * eT4_d s (pMn t (chm c) (chm d)) (eyr s u (chm e) (chm f) k l) ((i + j) % 2) (eyr s t (chm c) (chm d) i j)
    · rw [eT4_val h hs (mem_range.1 ht) hc hd hi hj (mem_range.1 hu) he hf hk hl q p, ← q]; /-> ⊢ (1 + 1) * (eang t c d u e f * PF s (chm c) i (chm d) j fun p P => PF s (chm e) k (chm f) l (Is s (pMn t (chm c) (chm d)) ((i + j) % 2) … ((chm e + chm f - pMn t (chm c) (chm d)) / 2) p P)) = 2 * eang t c d u e f * PF s (chm c) i (chm d) j fun p P => PF s (chm e) k (chm f) l (Is s (pMn t (chm c) (chm d)) ((i + j) % 2) ((chm c + chm d - pMn t (chm c) (chm d)) / 2) ((chm e + chm f - pMn t (chm c) (chm d)) / 2) p P) -/ ring
    --> q : ¬pMn t (chm c) (chm d) = pMn u (chm e) (chm f)
    --> ⊢ (1 + 1) * (0 * PF s (chm c) i (chm d) j fun p P => PF s (chm e) k (chm f) l (Is s (pMn t (chm c) (chm d)) ((i + j) % 2) ((chm c + chm d - pMn t (chm c) (chm d)) / 2) ((chm e + chm f - pMn u (chm e) (chm f)) / 2) p P)) = 0
    · simp
  --> p : ¬(i + j) % 2 = (k + l) % 2
  --> ⊢ ((1 + sg (i + j) * sg (k + l)) * ∑ t ∈ range 2, ∑ u ∈ range 2, (if pMn t (chm c) (chm d) = pMn u (chm e) (chm f) then eang t c d u e f else 0) * PF s (chm c) i (chm d) j fun p P => PF s (chm e) k (chm f) l (Is s (pMn t (chm c) (chm d)) ((i + j) % 2) ((chm c + chm d - pMn t (chm c) (chm d)) / 2) ((chm e + chm f - pMn u (chm e) (chm f)) / 2) p P)) = 0
  · rw [← sg_add', sg_odd (by omega)]; /-> ⊢ ((1 + -1) * …) = 0 -/ simp

def GO (s a : ℕ) : Fn := OE s (goc s a) (gok s a)
@[fun_prop] theorem trial_GO (s a : ℕ) : Trial (GO s a) := trial_OE _ _ _
theorem go_ok (h : Eri.Facts) {s a : ℕ} (hs : s < 2) (ha : a < gon s) : chm (goc s a) < 5 ∧ gok s a < eon s (chm (goc s a)) := by
  obtain ⟨p, q, -⟩ := h.2.2.2.2.1 s hs a ha
  --> p : goc s a < 9;  q : gok s a < eon s (chm (goc s a))
  exact ⟨by unfold chm; omega, q⟩
theorem geri_eq (h : Eri.Facts) {s a b c d : ℕ} (hs : s < 2) (ha : a < gon s) (hb : b < gon s) (hc : c < gon s) (hd : d < gon s) :
    inter (KK s) (GO s a * GO s b) (GO s c * GO s d) = geri s a b c d :=
  have g := @go_ok h s
  eri_eq h hs (g hs ha).1 (g hs hb).1 (g hs hc).1 (g hs hd).1 (g hs ha).2 (g hs hb).2 (g hs hc).2 (g hs hd).2

theorem OE_overlap (h : Eri.Facts) {c k l : ℕ} (d : ℕ) (hc : chm c < 5) (hk : k < eon 1 (chm c)) (hl : l < eon 1 (chm d)) :
    ip (OE 1 c k) (OE 1 d l) = if c = d ∧ k = l then 1 else 0 := by
  rw [OE, OE, axial_S.orb (fun _ => eoa_pos _ _ _) (fun _ => eoa_pos _ _ _)]
  --> ⊢ (if c = d then ∑ i ∈ range (2 * eoh 1 (chm c)), sg (k * i) * eoC 1 (chm c) k (i / 2) * ∑ j ∈ range (2 * eoh 1 (chm d)), kS (chm c) (eoa 1 (chm c) (i / 2)) (sg i * eoz 1 (chm c) (i / 2)) (eoa 1 (chm d) (j / 2)) (sg j * eoz 1 (chm d) (j / 2)) * (sg (l * j) * eoC 1 (chm d) l (j / 2)) else 0) = if c = d ∧ k = l then 1 else 0
  by_cases e : c = d
  swap; /-> e : ¬c = d -/ · simp [e]
  --> e : c = d
  subst e; simp only [if_true, true_and]
  --> hl : l < eon 1 (chm c)
  --> ⊢ ∑ i ∈ range (2 * eoh 1 (chm c)), … * ∑ j ∈ range (2 * eoh 1 (chm c)), kS (chm c) (eoa 1 (chm c) (i / 2)) (sg i * eoz 1 (chm c) (i / 2)) (eoa 1 (chm c) (j / 2)) (sg j * eoz 1 (chm c) (j / 2)) * (sg (l * j) * eoC 1 (chm c) l (j / 2)) = if k = l then 1 else 0
  generalize chm c = m at *
  --> m : ℕ;  hc : m < 5;  hk : k < eon 1 m;  hl : l < eon 1 m
  --> ⊢ ∑ i ∈ range (2 * eoh 1 m), sg (k * i) * eoC 1 m k (i / 2) * ∑ j ∈ range (2 * eoh 1 m), kS m (eoa 1 m (i / 2)) (sg i * eoz 1 m (i / 2)) (eoa 1 m (j / 2)) (sg j * eoz 1 m (j / 2)) * (sg (l * j) * eoC 1 m l (j / 2)) = if k = l then 1 else 0
  have n : ∀ a z b y, kS m a (-z) b y = kS m a z b (-y) := fun a z b y => by simp only [kS, gk_neg]
  have cm : ∀ a z b y, kS m a z b y = kS m b y a z := fun a z b y => by simp only [kS]; /-> a z b y : ℝ  ⊢ gk a z b y * ov m (a + b) = gk b y a z * ov m (b + a) -/ rw [gk_comm, add_comm]
  have hk' : k < 2 * upn m := hk
  have hl' : l < 2 * upn m := hl
  have G := Slater.gramSchmidt (M := uph m) (n := upn m) (S := upS m (l % 2)) (C := upC m (l % 2)) (W := fun i j => upW m (l % 2) j i) (U := upU m (l % 2))
    (fun p _ q _ => by unfold upS; rw [cm, cm _ _ _ (-_), n]) (fun i hi j hj => by rw [upW, upW0, if_pos ⟨hi, hj⟩]) (fun i p => by rw [upU])
    (h.2.2.2.2.2.1 m hc _ (by omega)) ⟨k / 2, by omega⟩ ⟨l / 2, by omega⟩
  --> G : ∑ p ∈ range (uph m), upU m (l % 2) (↑⟨k / 2, ⋯⟩) p * ∑ q ∈ range (uph m), upS m (l % 2) p q * upU m (l % 2) (↑⟨l / 2, ⋯⟩) q = if ⟨k / 2, ⋯⟩ = ⟨l / 2, ⋯⟩ then 1 else 0
  simp only [Fin.mk.injEq] at G
  --> G : ∑ x ∈ range (uph m), upU m (l % 2) (k / 2) x * ∑ x_1 ∈ range (uph m), upS m (l % 2) x x_1 * upU m (l % 2) (l / 2) x_1 = if k / 2 = l / 2 then 1 else 0
  trans (1 + sg (k + l)) / 2 * ∑ p ∈ range (uph m), upU m (k % 2) (k / 2) p * ∑ q ∈ range (uph m), upS m (l % 2) p q * upU m (l % 2) (l / 2) q
  --> ⊢ … = (1 + sg (k + l)) / 2 * ∑ p ∈ range (uph m), upU m (k % 2) (k / 2) p * ∑ q ∈ range (uph m), upS m (l % 2) p q * upU m (l % 2) (l / 2) q
  · have I := fun a z => sum_half (eoh 1 m) l fun j u v => kS m a z (eoa 1 m j) (u * eoz 1 m j) * (v * eoC 1 m l j)
    --> I : ∀ (a z : ℝ), ∑ i ∈ range (2 * eoh 1 m), kS m a z (eoa 1 m (i / 2)) (sg i * eoz 1 m (i / 2)) * (sg (l * i) * eoC 1 m l (i / 2)) = ∑ i ∈ range (eoh 1 m), (kS m a z (eoa 1 m i) (1 * eoz 1 m i) * (1 * eoC 1 m l i) + kS m a z (eoa 1 m i) (-1 * eoz 1 m i) * (sg l * eoC 1 m l i))
    simp only [I]
    --> ⊢ ∑ x ∈ range (2 * eoh 1 m), sg (k * x) * eoC 1 m k (x / 2) * ∑ i ∈ range (eoh 1 m), (kS m (eoa 1 m (x / 2)) (sg x * eoz 1 m (x / 2)) (eoa 1 m i) (1 * eoz 1 m i) * (1 * eoC 1 m l i) + kS m (eoa 1 m (x / 2)) (sg x * eoz 1 m (x / 2)) (eoa 1 m i) (-1 * eoz 1 m i) * (sg l * eoC 1 m l i)) = …
    rw [sum_half (eoh 1 m) k fun i u v => v * eoC 1 m k i * ∑ j ∈ range (eoh 1 m), (kS m (eoa 1 m i) (u * eoz 1 m i) (eoa 1 m j) (1 * eoz 1 m j) * (1 * eoC 1 m l j) + kS m (eoa 1 m i) (u * eoz 1 m i) (eoa 1 m j) (-1 * eoz 1 m j) * (sg l * eoC 1 m l j))]
    simp only [mul_sum, ← sum_add_distrib]
    refine sum_congr rfl fun i hi => sum_congr rfl fun j hj => ?_
    --> i : ℕ;  hi : i ∈ range (uph m);  j : ℕ;  hj : j ∈ range (uph m)  ⊢ (long)
    have hi' : i < eoh 1 m := mem_range.1 hi
    have hj' : j < eoh 1 m := mem_range.1 hj
    simp only [eoC, hk, hl, hi', hj', and_self, if_true, one_ne_zero, if_false, one_mul, neg_one_mul, n, neg_neg, upS, sg_add', sg_mod (Nat.mod_mod l 2)]
    rcases sg_cases l with a | a <;> rw [a] <;> ring
  --> ⊢ (1 + sg (k + l)) / 2 * ∑ p ∈ range (uph m), upU m (k % 2) (k / 2) p * ∑ q ∈ range (uph m), upS m (l % 2) p q * upU m (l % 2) (l / 2) q = if k = l then 1 else 0
  by_cases p : k % 2 = l % 2
  --> p : k % 2 = l % 2
  · rw [p, G, sg_even (by omega)]; simp only [show k / 2 = l / 2 ↔ k = l by omega]; /-> ⊢ ((1 + 1) / 2 * if k = l then 1 else 0) = if k = l then 1 else 0 -/ norm_num
  --> p : ¬k % 2 = l % 2
  · rw [sg_odd (by omega), if_neg (by omega)]; /-> ⊢ (1 + -1) / 2 * … = 0 -/ simp
theorem GO_orbitals (h : Eri.Facts) : Orbitals (gon 1) (GO 1) where
  trial i _ := trial_GO _ _
  overlap a ha b hb := by
    --> ⊢ ∫ (y : Space), GO 1 a y * GO 1 b y = if a = b then 1 else 0
    refine (OE_overlap h _ (go_ok h one_lt_two ha).1 (go_ok h one_lt_two ha).2 (go_ok h one_lt_two hb).2).trans (if_congr ⟨fun e => ?_, by rintro rfl; simp⟩ rfl rfl)
    --> e : goc 1 a = goc 1 b ∧ gok 1 a = gok 1 b  ⊢ a = b
    have := (h.2.2.2.2.1 1 one_lt_two a ha).2.2 b hb
    --> this : a = b ∨ goc 1 a ≠ goc 1 b ∨ gok 1 a ≠ gok 1 b
    omega
end BH
end
end

-- Module Pot
def Pot.Facts : Prop :=
  (∀ «l» : ℕ, «l» < (Numerics.«eng» (1 : ℕ)) → ((Numerics.«ewt» (1 : ℕ) «l») ≥ (0 : ℝ))) ∧
  (∀ «i» : ℕ, «i» < (1900000 : ℕ) → ((((Numerics.«pms» «i») * (Numerics.«pKr» (1 : ℕ) (Numerics.«pms» («i» + (1 : ℕ))))) + (((1 : ℝ) / (16777216 : ℝ)) / (Numerics.«pms» («i» + (1 : … (the rest restates the numerics in Lean)
section
noncomputable section
namespace BH
open Real Finset QM Numerics
def vN (x : Space) : ℝ := ∑ A ∈ range 4, Zn A * ir (Xn A) x
@[fun_prop] theorem weight_vN : Weight vN := by
  have := weight_ir; unfold vN; /-> this : ∀ (X : ℝ), Weight (ir X)  ⊢ Weight fun x => ∑ A ∈ range 4, Zn A * ir (Xn A) x -/ fun_prop
theorem wf_vN {f g : Fn} (hf : Trial f) (hg : Trial g) : wf vN f g = VZ f g := by
  have := weight_ir
  --> this : ∀ (X : ℝ), Weight (ir X)
  simp only [wf, vN, VZ, sum_mul, mul_assoc, ← integral_const_mul]
  --> ⊢ ∫ (x : Space), ∑ x_1 ∈ range 4, Zn x_1 * (ir (Xn x_1) x * (f x * g x)) = ∑ A ∈ range 4, ∫ (a : Space), Zn A * (ir (Xn A) a * (f a * g a))
  rw [integral_finsetSum]; intro i _; /-> i : ℕ;  a✝ : i ∈ range 4  ⊢ Integrable (fun x => Zn i * (ir (Xn i) x * (f x * g x))) volume -/ fun_prop
theorem ax_dist (a b : ℝ) : ‖ax a - ax b‖ = |a - b| := by
  rw [← sq_eq_sq₀ (norm_nonneg _) (abs_nonneg _), nsq]; simp [ax]
theorem pot_eq (x : Config 10) : (molecule 10 6 nuclei).potential x = enuc - ∑ i, vN (x i) + ∑ i, ∑ j ∈ Iio i, 1 / ‖x i - x j‖ := by
  have e : nuclei = [(5, ax (-1.717)), (5, ax 1.717), (1, ax 3.988), (1, ax (-3.988))] := rfl
  have a : nuclearRepulsion nuclei = enuc := by
    simp only [e, nuclearRepulsion, List.map, List.sum_cons, List.sum_nil, ax_dist, enuc]; /-> ⊢ 5 * 5 / |-1.717 - 1.717| + (5 * 1 / |-1.717 - 3.988| + (5 * 1 / |-1.717 - -3.988| + 0)) + (5 * 1 / |1.717 - 3.988| + (5 * 1 / |1.717 - -3.988| + 0) + (1 * 1 / |3.988 - -3.988| + 0 + (0 + 0))) = 25 / 3.434 + 10 / 5.705 + 10 / 2.271 + 1 / 7.976 -/ norm_num
  have b : ∀ y : Space, (nuclei.map fun n => n.1 / ‖y - n.2‖).sum = vN y := fun y => by
    --> y : Space  ⊢ (List.map (fun n => n.1 / ‖y - n.2‖) nuclei).sum = vN y
    simp [e, vN, sum_range_succ, Zn, Xn, ir]; /-> ⊢ 5 / ‖y - ax (-1.717)‖ + (5 / ‖y - ax 1.717‖ + (‖y - ax 3.988‖⁻¹ + ‖y - ax (-3.988)‖⁻¹)) = 5 * ‖y - ax (-1.717)‖⁻¹ + 5 * ‖y - ax 1.717‖⁻¹ + ‖y - ax 3.988‖⁻¹ + ‖y - ax (-3.988)‖⁻¹ -/ ring
  simp only [molecule, coulomb, a, b, sum_sub_distrib]; /-> ⊢ ∑ x_1, ∑ j < x_1, 1 / ‖x x_1 - x j‖ - ∑ x_1, vN (x x_1) + enuc = enuc - ∑ x_1, vN (x x_1) + ∑ x_1, ∑ j < x_1, 1 / ‖x x_1 - x j‖ -/ ring
theorem pms_nn (i : ℕ) : 0 ≤ pms i := by unfold pms; /-> ⊢ 0 ≤ (↑i / 600000) ^ 3 + ↑(i - 3000000) -/ positivity
theorem pms_cell {r : ℝ} (hr : 0 < r) {n : ℕ} (hn : 0 < n) : pms n ≤ r ∨ ∃ i < n, pms i ≤ r ∧ r ≤ pms (i + 1) := by
  rcases le_total (pms n) r with h | h
  --> h : pms n ≤ r
  · exact .inl h
  --> h : r ≤ pms n
  · exact .inr (exists_mesh_cell pms hn ⟨by simpa [pms] using hr.le, h⟩)
theorem gmono {g a b : ℝ} (hg : 0 ≤ g) (ha : 0 ≤ a) (h : a ≤ b) : exp (-g * b ^ 2) ≤ exp (-g * a ^ 2) := by
  simp only [neg_mul]; gcongr
theorem pw_upper (h : Pot.Facts) {r : ℝ} (hr : 0 < r) : 1 / r ≤ pKr 1 r + 1 / 16777216 * (1 / r ^ 2) := by
  obtain ⟨w, m, ⟨n0, g0, t⟩, -⟩ := h
  --> w : ∀ l < eng 1, ewt 1 l ≥ 0
  --> m : ∀ i < 1900000, pms i * pKr 1 (pms (i + 1)) + 1 / 16777216 / pms (i + 1) ≥ 1;  n0 : eng 1 > 0
  --> g0 : ega 1 0 = 0;  t : ewt 1 0 * pms 1900000 ≥ 1
  have nn : ∀ r, ∀ l ∈ range (eng 1), 0 ≤ ewt 1 l * exp (-ega 1 l * r ^ 2) := fun r l hl => mul_nonneg (w l (mem_range.1 hl)) (exp_pos _).le
  suffices 1 ≤ r * pKr 1 r + 1 / 16777216 / r by
    --> this : 1 ≤ r * pKr 1 r + 1 / 16777216 / r
    rw [div_le_iff₀ hr]; refine this.trans (le_of_eq ?_); /-> ⊢ r * pKr 1 r + 1 / 16777216 / r = (pKr 1 r + 1 / 16777216 * (1 / r ^ 2)) * r -/ field_simp
  rcases pms_cell hr (n := 1900000) (by norm_num) with c | ⟨i, hi, a, b⟩
  --> c : pms 1900000 ≤ r
  · have k : ewt 1 0 ≤ pKr 1 r := le_trans (by simp [g0]) (single_le_sum (nn r) (mem_range.2 n0))
    have := mul_le_mul k c (pms_nn _) ((w 0 n0).trans k)
    --> this : ewt 1 0 * pms 1900000 ≤ pKr 1 r * r
    have : 0 ≤ 1 / 16777216 / r := by positivity
    linarith
  --> i : ℕ;  hi : i < 1900000;  a : pms i ≤ r;  b : r ≤ pms (i + 1)
  · refine le_trans (m i hi) (add_le_add (mul_le_mul a ?_ (sum_nonneg (nn _)) hr.le) (by gcongr))
    --> ⊢ pKr 1 (pms (i + 1)) ≤ pKr 1 r
    exact sum_le_sum fun l hl => mul_le_mul_of_nonneg_left (gmono (ega_nonneg _ _) hr.le b) (w l (mem_range.1 hl))
theorem pw_lower (h : Pot.Facts) {r : ℝ} (hr : 0 < r) : 0 < pKr 0 r ∧ pVL r + 1 / pKr 0 r - 0.003 ≤ 1 / r := by
  obtain ⟨-, -, -, m, t, -⟩ := h
  --> m : ∀ i < 3015000, pmg (pRl (pms i) (pms (i + 1) ^ 2 - pms i ^ 2)) (1 / pms (i + 1) - pVL (pms i)) > 0
  --> t : pmg (pTl 0 (pms 3015000)) (-pVL (pms 3015000)) > 0
  have k : ∀ R v, pmg R v > 0 → R ≤ pKr 0 r → v ≤ 1 / r - pVL r → 0 < pKr 0 r ∧ pVL r + 1 / pKr 0 r - 0.003 ≤ 1 / r := fun R v a b c => by
    --> R v : ℝ;  a : pmg R v > 0;  b : R ≤ pKr 0 r;  c : v ≤ 1 / r - pVL r
    obtain ⟨a, a'⟩ := lt_min_iff.1 a
    --> a : 0 < R;  a' : 0 < v + 3e-3 - 1 / R
    have := one_div_le_one_div_of_le a b
    --> this : 1 / pKr 0 r ≤ 1 / R
    constructor <;> linarith
  have vl : ∀ i, pms i ≤ r → pVL r ≤ pVL (pms i) := fun i a => sum_le_sum fun l _ => mul_le_mul_of_nonneg_left (gmono (lg_pos l).le (pms_nn _) a) (abs_nonneg _)
  rcases pms_cell hr (n := 3015000) (by norm_num) with c | ⟨i, hi, a, b⟩
  --> c : pms 3015000 ≤ r
  · refine k _ _ t (sum_le_sum fun l _ => ?_) (by linarith [vl _ c, one_div_pos.2 hr])
    --> l : ℕ;  x✝ : l ∈ range (eng 0)
    --> ⊢ (if ega 0 l = 0 then ewt 0 l else -|ewt 0 l| * rexp (-ega 0 l * pms 3015000 ^ 2)) ≤ ewt 0 l * rexp (-ega 0 l * r ^ 2)
    split_ifs with e
    --> e : ega 0 l = 0  ⊢ ewt 0 l ≤ ewt 0 l * rexp (-ega 0 l * r ^ 2)
    · simp [e]
    --> e : ¬ega 0 l = 0
    --> ⊢ -|ewt 0 l| * rexp (-ega 0 l * pms 3015000 ^ 2) ≤ ewt 0 l * rexp (-ega 0 l * r ^ 2)
    · have := gmono (ega_nonneg 0 l) (pms_nn _) c
      --> this : rexp (-ega 0 l * r ^ 2) ≤ rexp (-ega 0 l * pms 3015000 ^ 2)
      nlinarith [abs_nonneg (ewt 0 l), neg_abs_le (ewt 0 l), exp_pos (-ega 0 l * r ^ 2)]
  --> i : ℕ;  hi : i < 3015000;  a : pms i ≤ r;  b : r ≤ pms (i + 1)
  · refine k _ _ (m i hi) ?_ (by linarith [vl _ a, one_div_le_one_div_of_le hr b])
    --> ⊢ pRl (pms i) (pms (i + 1) ^ 2 - pms i ^ 2) ≤ pKr 0 r
    have p0 := pms_nn i
    --> p0 : 0 ≤ pms i
    have d0 : 0 ≤ r ^ 2 - pms i ^ 2 := by nlinarith
    have d1 : r ^ 2 - pms i ^ 2 ≤ pms (i + 1) ^ 2 - pms i ^ 2 := by nlinarith
    generalize pms (i + 1) ^ 2 - pms i ^ 2 = D at *
    --> D : ℝ;  d1 : r ^ 2 - pms i ^ 2 ≤ D  ⊢ pRl (pms i) D ≤ pKr 0 r
    have er : r ^ 2 = pms i ^ 2 + (r ^ 2 - pms i ^ 2) := by ring
    generalize r ^ 2 - pms i ^ 2 = d at *
    --> d : ℝ;  d0 : 0 ≤ d;  d1 : d ≤ D;  er : r ^ 2 = pms i ^ 2 + d
    have q : ∀ e g : ℝ, 0 ≤ g → e - e * g * d - pex e (g * D) ≤ e * exp (-g * d) := fun e g hg => by
      --> e g : ℝ;  hg : 0 ≤ g  ⊢ e - e * g * d - pex e (g * D) ≤ e * rexp (-g * d)
      have x0 := mul_nonneg hg d0
      --> x0 : 0 ≤ g * d
      have l1 := add_one_le_exp (-g * d)
      --> l1 : -g * d + 1 ≤ rexp (-g * d)
      have l2 : exp (-g * d) * (g * d + 1) ≤ 1 := by
        refine (mul_le_mul_of_nonneg_left (add_one_le_exp _) (exp_pos _).le).trans ?_
        --> ⊢ rexp (-g * d) * rexp (g * d) ≤ 1
        rw [← exp_add]; /-> ⊢ rexp (-g * d + g * d) ≤ 1 -/ simp
      have l3 : exp (-g * d) ≤ 1 - g * d + (g * d) ^ 2 := le_of_mul_le_mul_right (l2.trans (by nlinarith [pow_nonneg x0 3])) (by linarith : 0 < g * d + 1)
      have l4 : (g * d) ^ 2 ≤ (g * D) ^ 2 := by gcongr
      unfold pex
      --> ⊢ e - e * g * d - |e| * (g * D) ^ 2 ≤ e * rexp (-g * d)
      nlinarith [mul_nonneg (by linarith [neg_abs_le e] : 0 ≤ e + |e|) (sub_nonneg.2 l1), mul_nonneg (abs_nonneg e) (sub_nonneg.2 l3), mul_nonneg (abs_nonneg e) (sub_nonneg.2 l4)]
    have s := sum_le_sum fun l (_ : l ∈ range (eng 0)) => q (ewt 0 l * exp (-ega 0 l * pms i ^ 2)) _ (ega_nonneg 0 l)
    --> s : ∑ i_1 ∈ range (eng 0), (ewt 0 i_1 * rexp (-ega 0 i_1 * pms i ^ 2) - ewt 0 i_1 * rexp (-ega 0 i_1 * pms i ^ 2) * ega 0 i_1 * d - pex (ewt 0 i_1 * rexp (-ega 0 i_1 * pms i ^ 2)) (ega 0 i_1 * D)) ≤ ∑ i_1 ∈ range (eng 0), ewt 0 i_1 * rexp (-ega 0 i_1 * pms i ^ 2) * rexp (-ega 0 i_1 * d)
    simp only [pRl, pKr, er, mul_add, exp_add, ← mul_assoc]
    --> ⊢ ∑ x ∈ range (eng 0), ewt 0 x * rexp (-ega 0 x * pms i ^ 2) - max (∑ x ∈ range (eng 0), ewt 0 x * rexp (-ega 0 x * pms i ^ 2) * ega 0 x) 0 * D - ∑ x ∈ range (eng 0), pex (ewt 0 x * rexp (-ega 0 x * pms i ^ 2)) (ega 0 x * D) ≤ ∑ x ∈ range (eng 0), ewt 0 x * rexp (-ega 0 x * pms i ^ 2) * rexp (-ega 0 x * d)
    refine le_trans ?_ s
    --> ⊢ … ≤ ∑ i_1 ∈ range (eng 0), (ewt 0 i_1 * rexp (-ega 0 i_1 * pms i ^ 2) - ewt 0 i_1 * rexp (-ega 0 i_1 * pms i ^ 2) * ega 0 i_1 * d - pex (ewt 0 i_1 * rexp (-ega 0 i_1 * pms i ^ 2)) (ega 0 i_1 * D))
    rw [sum_sub_distrib, sum_sub_distrib, ← sum_mul]
    --> ⊢ … ≤ ∑ x ∈ range (eng 0), ewt 0 x * rexp (-ega 0 x * pms i ^ 2) - (∑ i_1 ∈ range (eng 0), …) * d - ∑ x ∈ range (eng 0), pex (ewt 0 x * rexp (-ega 0 x * pms i ^ 2)) (ega 0 x * D)
    refine sub_le_sub_right (sub_le_sub_left (mul_le_mul (le_max_left _ _) d1 d0 (le_max_of_le_right (by simp))) _) _
theorem ons (x : Config 10) : ∑ i, UU (x i) - pons ≤ ∑ i, ∑ j ∈ Iio i, pVL ‖x i - x j‖ := by
  have k := fun l => mul_le_mul_of_nonneg_left ((posKernel_gaussian (lg_pos l).le).onsager x (range 4) (fun A => lq A l) (fun A => ax (Xn A))) (abs_nonneg (lwd l) : 0 ≤ lw l)
  --> k : ∀ (l : ℕ), |lwd l| * (∑ i, (∑ a ∈ range 4, lq a l * rexp (-lg l * ‖x i - ax (Xn a)‖ ^ 2) - rexp (-lg l * ‖x i - x i‖ ^ 2) / 2) - (∑ a ∈ range 4, ∑ b ∈ range 4, lq a l * rexp (-lg l * ‖ax (Xn a) - ax (Xn b)‖ ^ 2) * lq b l) / 2) ≤ |lwd l| * ∑ i, ∑ j < i, rexp (-lg l * ‖x i - x j‖ ^ 2)
  refine le_trans (le_of_eq ?_) ((sum_le_sum fun l (_ : l ∈ range 2) => k l).trans (le_of_eq ?_))
  --> ⊢ ∑ i, UU (x i) - pons = ∑ i ∈ range 2, |lwd i| * (∑ i_1, (∑ a ∈ range 4, lq a i * rexp (-lg i * ‖x i_1 - ax (Xn a)‖ ^ 2) - rexp (-lg i * ‖x i_1 - x i_1‖ ^ 2) / 2) - (∑ a ∈ range 4, ∑ b ∈ range 4, lq a i * rexp (-lg i * ‖ax (Xn a) - ax (Xn b)‖ ^ 2) * lq b i) / 2)
  · simp only [ax_dist, sq_abs, sub_self, norm_zero, UU, UA, pons, ua, gs, sum_range_succ, sum_range_zero, sum_add_distrib, sum_sub_distrib, ← mul_sum, lw]
    simp; ring
  --> ⊢ ∑ i ∈ range 2, |lwd i| * ∑ i_1, ∑ j < i_1, rexp (-lg i * ‖x i_1 - x j‖ ^ 2) = ∑ i, ∑ j < i, pVL ‖x i - x j‖
  · simp only [pVL, sum_range_succ, sum_range_zero, zero_add, sum_add_distrib, ← mul_sum, lw]
end BH
end
end

-- Module Ci
section
noncomputable section
namespace BH
open Real Finset QM QM.CI
theorem sorted_sum {α : Type} [DecidableEq α] (n : ℕ) (R : ℕ → α) (K : α → ℕ) (p st : ℕ → ℕ) (t : ℕ → ℕ → ℝ) (hp : ∀ k < n, p k < n) (h0 : st 0 = 0)
    (h : ∀ k < n - 1, (K (R (p k)) < K (R (p (k + 1))) ∧ st (k + 1) = k + 1) ∨ (p k < p (k + 1) ∧ st (k + 1) = st k ∧ R (p k) = R (p (k + 1)))) (ht : ∀ e f, t e f = t f e) :
    (∀ k < n, st k ≤ k) ∧ ∑ e ∈ range n, ∑ f ∈ range n, (if R e = R f then t e f else 0) = ∑ k ∈ range n, (t (p k) (p k) + 2 * ∑ j ∈ range (k - st k), t (p k) (p (st k + j))) := by
  have a : ∀ k < n, st k ≤ k ∧ ∀ j < k, (j < st k → K (R (p j)) < K (R (p k))) ∧ (st k ≤ j → R (p j) = R (p k) ∧ p j < p k) := by
    intro k; induction k with
    --> ⊢ 0 < n → st 0 ≤ 0 ∧ ∀ j < 0, (j < st 0 → K (R (p j)) < K (R (p 0))) ∧ (st 0 ≤ j → R (p j) = R (p 0) ∧ p j < p 0)
    | zero => simp [h0]
    | succ k ih =>
      --> k : ℕ
      --> ih : k < n → st k ≤ k ∧ ∀ j < k, (j < st k → K (R (p j)) < K (R (p k))) ∧ (st k ≤ j → R (p j) = R (p k) ∧ p j < p k)
      --> ⊢ k + 1 < n → st (k + 1) ≤ k + 1 ∧ ∀ j < k + 1, (j < st (k + 1) → K (R (p j)) < K (R (p (k + 1)))) ∧ (st (k + 1) ≤ j → R (p j) = R (p (k + 1)) ∧ p j < p (k + 1))
      intro hk
      --> hk : k + 1 < n
      obtain ⟨i1, i2⟩ := ih (by omega)
      --> i1 : st k ≤ k
      --> i2 : ∀ j < k, (j < st k → K (R (p j)) < K (R (p k))) ∧ (st k ≤ j → R (p j) = R (p k) ∧ p j < p k)
      have := h k (by omega)
      --> this : K (R (p k)) < K (R (p (k + 1))) ∧ st (k + 1) = k + 1 ∨ p k < p (k + 1) ∧ st (k + 1) = st k ∧ R (p k) = R (p (k + 1))
      refine ⟨by omega, fun j hj => ?_⟩
      --> j : ℕ;  hj : j < k + 1
      rcases Nat.lt_succ_iff_lt_or_eq.1 hj with l | rfl
      --> l : j < k
      · have := i2 j l; clear i2 ih h ht hp; /-> this : (j < st k → K (R (p j)) < K (R (p k))) ∧ (st k ≤ j → R (p j) = R (p k) ∧ p j < p k) -/ grind
      --> ih : j < n → st j ≤ j ∧ ∀ j_1 < j, (j_1 < st j → K (R (p j_1)) < K (R (p j))) ∧ (st j ≤ j_1 → R (p j_1) = R (p j) ∧ p j_1 < p j)
      --> hk : j + 1 < n;  i1 : st j ≤ j
      --> i2 : ∀ j_1 < j, (j_1 < st j → K (R (p j_1)) < K (R (p j))) ∧ (st j ≤ j_1 → R (p j_1) = R (p j) ∧ p j_1 < p j)
      --> this : K (R (p j)) < K (R (p (j + 1))) ∧ st (j + 1) = j + 1 ∨ p j < p (j + 1) ∧ st (j + 1) = st j ∧ R (p j) = R (p (j + 1))
      --> hj : j < j + 1
      --> ⊢ (j < st (j + 1) → K (R (p j)) < K (R (p (j + 1)))) ∧ (st (j + 1) ≤ j → R (p j) = R (p (j + 1)) ∧ p j < p (j + 1))
      · clear i2 ih h ht hp; grind
  refine ⟨fun k hk => (a k hk).1, ?_⟩
  --> ⊢ (∑ e ∈ range n, ∑ f ∈ range n, if R e = R f then t e f else 0) = ∑ k ∈ range n, (t (p k) (p k) + 2 * ∑ j ∈ range (k - st k), t (p k) (p (st k + j)))
  have ne : ∀ k < n, ∀ j < k, p j ≠ p k := fun k hk j hj e => by
    --> k : ℕ;  hk : k < n;  j : ℕ;  hj : j < k;  e : p j = p k  ⊢ False
    have := (a k hk).2 j hj; rw [e] at this; /-> this : (j < st k → K (R (p k)) < K (R (p k))) ∧ (st k ≤ j → R (p k) = R (p k) ∧ p k < p k) -/ omega
  have inj : Set.InjOn p (range n) := fun i hi j hj e => by
    --> i : ℕ;  hi : i ∈ ↑(range n);  j : ℕ;  hj : j ∈ ↑(range n);  e : p i = p j  ⊢ i = j
    simp at hi hj
    --> hi : i < n;  hj : j < n
    rcases lt_trichotomy i j with l | l | l
    --> l : i < j
    exacts [(ne j hj i l e).elim, l, (ne i hi j l e.symm).elim]
  have im : (range n).image p = range n := eq_of_subset_of_card_le (by simpa [subset_iff] using hp) (by rw [card_image_of_injOn inj])
  have re : ∀ F : ℕ → ℝ, ∑ e ∈ range n, F e = ∑ k ∈ range n, F (p k) := fun F => by rw [← sum_image inj, im]
  have tri : ∀ F : ℕ → ℕ → ℝ, (∀ i j, F i j = F j i) → ∀ n, ∑ k ∈ range n, ∑ j ∈ range n, F k j = ∑ k ∈ range n, (F k k + 2 * ∑ j ∈ range k, F k j) := fun F hF n => by
    --> hp : ∀ k < n✝, p k < n✝;  h : ∀ k < n✝ - 1, …;  a : ∀ k < n✝, …;  ne : ∀ k < n✝, ∀ j < k, p j ≠ p k
    --> inj : Set.InjOn p ↑(range n✝);  im : image p (range n✝) = range n✝
    --> re : ∀ (F : ℕ → ℝ), ∑ e ∈ range n✝, F e = ∑ k ∈ range n✝, F (p k);  F : ℕ → ℕ → ℝ
    --> hF : ∀ (i j : ℕ), F i j = F j i
    --> ⊢ ∑ k ∈ range n, ∑ j ∈ range n, F k j = ∑ k ∈ range n, (F k k + 2 * ∑ j ∈ range k, F k j)
    induction n with
    --> hp : ∀ k < n, p k < n;  h : ∀ k < n - 1, …
    --> a : ∀ k < n, st k ≤ k ∧ ∀ j < k, (j < st k → K (R (p j)) < K (R (p k))) ∧ (st k ≤ j → R (p j) = R (p k) ∧ p j < p k)
    --> ne : ∀ k < n, ∀ j < k, p j ≠ p k;  inj : Set.InjOn p ↑(range n);  im : image p (range n) = range n
    --> re : ∀ (F : ℕ → ℝ), ∑ e ∈ range n, F e = ∑ k ∈ range n, F (p k)
    --> ⊢ ∑ k ∈ range 0, ∑ j ∈ range 0, F k j = ∑ k ∈ range 0, (F k k + 2 * ∑ j ∈ range k, F k j)
    | zero => simp
    --> ih : ∑ k ∈ range n, ∑ j ∈ range n, F k j = ∑ k ∈ range n, (F k k + 2 * ∑ j ∈ range k, F k j)
    --> ⊢ ∑ k ∈ range (n + 1), ∑ j ∈ range (n + 1), F k j = ∑ k ∈ range (n + 1), (F k k + 2 * ∑ j ∈ range k, F k j)
    | succ n ih => rw [sum_range_succ (fun k => F k k + _), ← ih]; simp only [sum_range_succ, sum_add_distrib, hF _ n]; /-> ⊢ ∑ x ∈ range n, ∑ j ∈ range n, F x j + ∑ j ∈ range n, F n j + (∑ j ∈ range n, F n j + F n n) = ∑ x ∈ range n, ∑ j ∈ range n, F x j + (F n n + 2 * ∑ j ∈ range n, F n j) -/ ring
  rw [re, sum_congr rfl fun k _ => re _, tri _ fun i j => by simp only [ht (p i), eq_comm]]
  --> ⊢ ∑ k ∈ range n, ((if R (p k) = R (p k) then t (p k) (p k) else 0) + 2 * ∑ j ∈ range k, if R (p k) = R (p j) then t (p k) (p j) else 0) = …
  refine sum_congr rfl fun k hk => ?_
  --> k : ℕ;  hk : k ∈ range n  ⊢ … = t (p k) (p k) + …
  obtain ⟨l, b⟩ := a k (mem_range.1 hk)
  --> l : st k ≤ k
  --> b : ∀ j < k, (j < st k → K (R (p j)) < K (R (p k))) ∧ (st k ≤ j → R (p j) = R (p k) ∧ p j < p k)
  rw [if_pos rfl, ← sum_Ico_eq_sum_range (fun j => t (p k) (p j)), ← sum_filter]
  --> ⊢ t (p k) (p k) + 2 * ∑ a ∈ range k with R (p k) = R (p a), t (p k) (p a) = t (p k) (p k) + 2 * ∑ k_1 ∈ Ico (st k) k, t (p k) (p k_1)
  congr 3; ext j; simp only [mem_filter, mem_range, mem_Ico]
  --> j : ℕ  ⊢ j < k ∧ R (p k) = R (p j) ↔ st k ≤ j ∧ j < k
  have := b j; clear b a h ne tri re; /-> this : j < k → (j < st k → K (R (p j)) < K (R (p k))) ∧ (st k ≤ j → R (p j) = R (p k) ∧ p j < p k) -/ grind

theorem dot_num {M n : ℕ} {u : Vec} (hu : ∀ A, u A ≠ 0 → #A = n) (v : Vec) : ∑ r ∈ range M, dot M (ann r u) (ann r v) = n * dot M u v := …  -- left out, as it's proved elsewhere

def foldG (sp : ℕ → ℕ) (c : ℝ) (h : ℕ → ℕ → ℝ) (g : ℕ → ℕ → ℕ → ℕ → ℝ) (p q r s : ℕ) : ℝ :=
  if sp p = sp q ∧ sp r = sp s then g p q r s + (if r = s then (h p q + if p = q then c / 10 else 0) / 9 else 0) + (if p = q then (h r s + if r = s then c / 10 else 0) / 9 else 0) else 0

theorem fold_eq {M : ℕ} {v : Vec} (hv : ∀ A, v A ≠ 0 → #A = 10) (sp c h g) :
    element M sp c h g v v = (∑ p ∈ range M, ∑ r ∈ range M, ∑ q ∈ range M, ∑ s ∈ range M, foldG sp c h g p q r s * dot M (ann r (ann p v)) (ann s (ann q v))) / 2 := by
  have n9 : ∀ p q, ∑ r ∈ range M, dot M (ann r (ann p v)) (ann r (ann q v)) = 9 * dot M (ann p v) (ann q v) := fun p q => by
    --> p q : ℕ
    --> ⊢ ∑ r ∈ range M, ((dot M) ((ann r) ((ann p) v))) ((ann r) ((ann q) v)) = 9 * ((dot M) ((ann p) v)) ((ann q) v)
    refine (dot_num (n := 9) (fun A hA => ?_) _).trans (by simp)
    --> A : Finset ℕ;  hA : (ann p) v A ≠ 0  ⊢ #A = 9
    rw [ann_apply] at hA; split_ifs at hA with m
    --> m : p ∈ A;  hA : 0 ≠ 0
    · exact (hA rfl).elim
    --> m : p ∉ A;  hA : phase p A * v (insert p A) ≠ 0
    · have := hv _ (right_ne_zero_of_mul hA); rw [card_insert_of_notMem m] at this; /-> this : #A + 1 = 10 -/ omega
  set H : ℕ → ℕ → ℝ := fun p q => ((if sp p = sp q then h p q else 0) + if p = q then c / 10 else 0) / 9 with hH
  have e : ∀ p q r s, foldG sp c h g p q r s = (if sp p = sp q ∧ sp r = sp s then g p q r s else 0) + (if r = s then H p q else 0) + (if p = q then H r s else 0) := fun p q r s => by
    --> p q r s : ℕ
    --> ⊢ foldG sp c h g p q r s = ((if sp p = sp q ∧ sp r = sp s then g p q r s else 0) + if r = s then H p q else 0) + if p = q then H r s else 0
    simp only [foldG, hH]; /-> ⊢ (if sp p = sp q ∧ sp r = sp s then (g p q r s + if r = s then (h p q + if p = q then c / 10 else 0) / 9 else 0) + if p = q then (h r s + if r = s then c / 10 else 0) / 9 else 0 else 0) = (… + if r = s then ((if sp p = sp q then h p q else 0) + if p = q then c / 10 else 0) / 9 else 0) + if p = q then ((if sp r = sp s then h r s else 0) + if r = s then c / 10 else 0) / 9 else 0 -/ by_cases a : p = q <;> by_cases b : r = s <;> simp [a, b] <;> split_ifs <;> simp
  have o : ∑ p ∈ range M, ∑ q ∈ range M, ∑ r ∈ range M, H p q * dot M (ann r (ann p v)) (ann r (ann q v)) = c * dot M v v + ∑ p ∈ range M, ∑ q ∈ range M, (if sp p = sp q then h p q else 0) * dot M (ann p v) (ann q v) := by
    have t : c * dot M v v = ∑ p ∈ range M, ∑ q ∈ range M, (if p = q then c / 10 else 0) * dot M (ann p v) (ann q v) := by
      simp +contextual only [ite_mul, zero_mul, sum_ite_eq, if_true]; rw [← mul_sum, dot_num hv]; push_cast; /-> ⊢ c * ((dot M) v) v = c / 10 * (10 * ((dot M) v) v) -/ ring
    simp only [← mul_sum, n9, t, ← sum_add_distrib, hH]
    --> ⊢ ∑ x ∈ range M, ∑ x_1 ∈ range M, ((if sp x = sp x_1 then h x x_1 else 0) + if x = x_1 then c / 10 else 0) / 9 * (9 * ((dot M) ((ann x) v)) ((ann x_1) v)) = ∑ x ∈ range M, ∑ x_1 ∈ range M, ((if x = x_1 then c / 10 else 0) * ((dot M) ((ann x) v)) ((ann x_1) v) + (if sp x = sp x_1 then h x x_1 else 0) * ((dot M) ((ann x) v)) ((ann x_1) v))
    exact sum_congr rfl fun _ _ => sum_congr rfl fun _ _ => by ring
  have b1 : ∑ p ∈ range M, ∑ r ∈ range M, ∑ q ∈ range M, ∑ s ∈ range M, (if r = s then H p q else 0) * dot M (ann r (ann p v)) (ann s (ann q v)) = ∑ p ∈ range M, ∑ q ∈ range M, ∑ r ∈ range M, H p q * dot M (ann r (ann p v)) (ann r (ann q v)) := by
    simp +contextual only [ite_mul, zero_mul, sum_ite_eq, if_true]; /-> ⊢ ∑ x ∈ range M, ∑ x_1 ∈ range M, ∑ x_2 ∈ range M, H x x_2 * ((dot M) ((ann x_1) ((ann x) v))) ((ann x_1) ((ann x_2) v)) = … -/ exact sum_congr rfl fun _ _ => sum_comm
  have b2 : ∑ p ∈ range M, ∑ r ∈ range M, ∑ q ∈ range M, ∑ s ∈ range M, (if p = q then H r s else 0) * dot M (ann r (ann p v)) (ann s (ann q v)) = ∑ p ∈ range M, ∑ q ∈ range M, ∑ r ∈ range M, H p q * dot M (ann r (ann p v)) (ann r (ann q v)) := by
    rw [← b1, sum_comm]; refine sum_congr rfl fun p _ => sum_congr rfl fun r _ => ?_
    --> p : ℕ;  x✝¹ : p ∈ range M;  r : ℕ;  x✝ : r ∈ range M
    --> ⊢ ∑ q ∈ range M, ∑ s ∈ range M, (if r = q then H p s else 0) * ((dot M) ((ann p) ((ann r) v))) ((ann s) ((ann q) v)) = ∑ q ∈ range M, ∑ s ∈ range M, (if r = s then H p q else 0) * …
    rw [sum_comm]; refine sum_congr rfl fun q _ => sum_congr rfl fun s _ => ?_
    --> q : ℕ;  x✝¹ : q ∈ range M;  s : ℕ;  x✝ : s ∈ range M
    --> ⊢ (if r = s then H p q else 0) * ((dot M) ((ann p) ((ann r) v))) ((ann q) ((ann s) v)) = …
    rw [ann_ann p r, ann_ann q s]; /-> ⊢ (if r = s then H p q else 0) * ((dot M) (-(ann r) ((ann p) v))) (-(ann s) ((ann q) v)) = … -/ simp only [map_neg, LinearMap.neg_apply, neg_neg]
  simp only [e, add_mul, sum_add_distrib]
  rw [b1, b2, o, element, sum_congr rfl fun p _ => sum_comm (f := fun q r => ∑ s ∈ range M, (if sp p = sp q ∧ sp r = sp s then g p q r s else 0) * dot M (ann r (ann p v)) (ann s (ann q v)))]
  ring

theorem det_pairs {M : ℕ} {o : ℕ → ℕ} (ho : ∀ i < 10, ∀ j < 10, o i < o j ↔ i < j) (hM : ∀ i < 10, o i < M) (F : ℕ → ℕ → Vec →ₗ[ℝ] ℝ) :
    ∑ p ∈ range M, ∑ r ∈ range M, F p r (ann r (ann p (basis ((range 10).image o)))) =
    ∑ j ∈ range 10, ∑ i ∈ range j, (-1) ^ (i + j) * (F (o j) (o i) - F (o i) (o j)) (basis ((((range 10).erase j).erase i).image o)) := by
  have inj : Set.InjOn o (range 10) := fun i hi j hj e => by
    --> i : ℕ;  hi : i ∈ ↑(range 10);  j : ℕ;  hj : j ∈ ↑(range 10);  e : o i = o j  ⊢ i = j
    simp at hi hj; have := ho i hi j hj; have := ho j hj i hi; /-> hi : i < 10;  hj : j < 10;  this✝ : o i < o j ↔ i < j;  this : o j < o i ↔ j < i -/ omega
  have one : ∀ S ⊆ range 10, ∀ j ∈ S, range j ⊆ S → ann (o j) (basis (S.image o)) = (-1 : ℝ) ^ j • basis ((S.erase j).image o) := fun S hS j hj hr => by
    --> S : Finset ℕ;  hS : S ⊆ range 10;  j : ℕ;  hj : j ∈ S;  hr : range j ⊆ S
    --> ⊢ (ann (o j)) (basis (image o S)) = (-1) ^ j • basis (image o (S.erase j))
    rw [ann_basis, if_pos (mem_image_of_mem _ hj)]; congr 1
    --> ⊢ phase (o j) (image o S) = (-1) ^ j
    · rw [phase, prod_image (inj.mono hS), ← prod_filter, prod_const]; congr 1
      --> ⊢ #({a ∈ S | o a < o j}) = j
      convert card_range j; ext i; simp only [mem_filter, mem_range]
      --> i : ℕ  ⊢ i ∈ S ∧ o i < o j ↔ i < j
      have := @hS i; have := hS hj; have := @hr i; have := ho i; /-> this✝² : i ∈ S → i ∈ range 10;  this✝¹ : j ∈ range 10;  this✝ : i ∈ range j → i ∈ S;  this : i < 10 → ∀ j < 10, o i < o j ↔ i < j -/ grind
    --> ⊢ basis ((image o S).erase (o j)) = basis (image o (S.erase j))
    · congr 1; ext p; simp only [mem_erase, mem_image]
      --> p : ℕ  ⊢ (p ≠ o j ∧ ∃ a ∈ S, o a = p) ↔ ∃ a, (a ≠ j ∧ a ∈ S) ∧ o a = p
      exact ⟨fun ⟨a, i, b, c⟩ => ⟨i, ⟨by grind, b⟩, c⟩, fun ⟨i, ⟨a, b⟩, c⟩ => ⟨fun e => a (inj (hS b) (hS hj) (c.trans e)), i, b, c⟩⟩
  have re : ∀ G : ℕ → ℝ, (∀ p ∉ (range 10).image o, G p = 0) → ∑ p ∈ range M, G p = ∑ j ∈ range 10, G (o j) := fun G hG => by
    --> G : ℕ → ℝ;  hG : ∀ p ∉ image o (range 10), G p = 0  ⊢ ∑ p ∈ range M, G p = ∑ j ∈ range 10, G (o j)
    rw [← sum_image inj]; /-> ⊢ ∑ p ∈ range M, G p = ∑ x ∈ image o (range 10), G x -/ exact (sum_subset (by simpa [subset_iff] using hM) fun p _ => hG p).symm
  have z : ∀ p ∉ (range 10).image o, ann p (basis ((range 10).image o)) = 0 := fun p hp => by rw [ann_basis, if_neg hp]
  rw [re _ fun p hp => by simp [z p hp], sum_congr rfl fun j _ => re _ fun p hp => by rw [ann_ann]; /-> j : ℕ;  x✝ : j ∈ range 10;  p : ℕ;  hp : p ∉ image o (range 10)  ⊢ (F (o j) p) (-(ann (o j)) ((ann p) (basis (image o (range 10))))) = 0 -/ simp [z p hp]]
  --> ⊢ ∑ j ∈ range 10, ∑ j_1 ∈ range 10, (F (o j) (o j_1)) ((ann (o j_1)) ((ann (o j)) (basis (image o (range 10))))) = …
  have tri : ∀ F : ℕ → ℕ → ℝ, (∀ i, F i i = 0) → ∀ n, ∑ k ∈ range n, ∑ j ∈ range n, F k j = ∑ k ∈ range n, ∑ j ∈ range k, (F k j + F j k) := fun F hF n => by
    --> F : ℕ → ℕ → ℝ;  hF : ∀ (i : ℕ), F i i = 0;  n : ℕ
    --> ⊢ ∑ k ∈ range n, ∑ j ∈ range n, F k j = ∑ k ∈ range n, ∑ j ∈ range k, (F k j + F j k)
    induction n with
    --> ⊢ ∑ k ∈ range 0, ∑ j ∈ range 0, F k j = ∑ k ∈ range 0, ∑ j ∈ range k, (F k j + F j k)
    | zero => simp
    --> ih : ∑ k ∈ range n, ∑ j ∈ range n, F k j = ∑ k ∈ range n, ∑ j ∈ range k, (F k j + F j k)
    --> ⊢ ∑ k ∈ range (n + 1), ∑ j ∈ range (n + 1), F k j = ∑ k ∈ range (n + 1), ∑ j ∈ range k, (F k j + F j k)
    | succ n ih => rw [sum_range_succ (fun k => ∑ j ∈ range k, _), ← ih]; simp only [sum_range_succ, sum_add_distrib, hF n]; /-> ⊢ ∑ x ∈ range n, ∑ j ∈ range n, F x j + ∑ j ∈ range n, F n j + (∑ x ∈ range n, F x n + 0) = ∑ x ∈ range n, ∑ j ∈ range n, F x j + (∑ j ∈ range n, F n j + ∑ x ∈ range n, F x n) -/ ring
  rw [tri _ fun i => by have := congrArg (F (o i) (o i)) (ann_ann (o i) (o i) (basis ((range 10).image o))); rw [map_neg] at this; /-> i : ℕ;  this : (F (o i) (o i)) ((ann (o i)) ((ann (o i)) (basis (image o (range 10))))) = -(F (o i) (o i)) ((ann (o i)) ((ann (o i)) (basis (image o (range 10)))))  ⊢ (F (o i) (o i)) ((ann (o i)) ((ann (o i)) (basis (image o (range 10))))) = 0 -/ linarith]
  --> ⊢ ∑ k ∈ range 10, ∑ j ∈ range k, ((F (o k) (o j)) ((ann (o j)) ((ann (o k)) (basis (image o (range 10))))) + (F (o j) (o k)) ((ann (o k)) …)) = …
  refine sum_congr rfl fun j hj => sum_congr rfl fun i hi => ?_
  --> j : ℕ;  hj : j ∈ range 10;  i : ℕ;  hi : i ∈ range j
  --> ⊢ (F (o j) (o i)) ((ann (o i)) …) + (F (o i) (o j)) ((ann (o j)) ((ann (o i)) (basis (image o (range 10))))) = …
  have := mem_range.1 hj; have := mem_range.1 hi
  --> this✝ : j < 10;  this : i < j
  rw [ann_ann (o j), one _ subset_rfl j hj (by simp; omega), map_smul, one _ (erase_subset _ _) i (by simp; omega) (by intro a; simp; /-> a : ℕ  ⊢ a < i → ¬a = j ∧ a < 10 -/ omega)]
  --> ⊢ (F (o j) (o i)) ((-1) ^ j • (-1) ^ i • basis …) + (F (o i) (o j)) (-((-1) ^ j • (-1) ^ i • basis (image o (((range 10).erase j).erase i)))) = (-1) ^ (i + j) * (F (o j) (o i) - F (o i) (o j)) (basis (image o (((range 10).erase j).erase i)))
  simp only [map_neg, map_smul, LinearMap.sub_apply, smul_eq_mul]; /-> ⊢ (-1) ^ j * ((-1) ^ i * (F (o j) (o i)) …) + -((-1) ^ j * ((-1) ^ i * (F (o i) (o j)) (basis (image o (((range 10).erase j).erase i))))) = (-1) ^ (i + j) * ((F (o j) (o i)) (basis (image o (((range 10).erase j).erase i))) - (F (o i) (o j)) (basis (image o (((range 10).erase j).erase i)))) -/ ring

theorem pair_energy {M n : ℕ} {v : Vec} {x : ℕ → ℝ} {P Q : ℕ → ℕ} {R : ℕ → Finset ℕ} (hR : ∀ e < n, R e ⊆ range M)
    (h : ∀ F : ℕ → ℕ → Vec →ₗ[ℝ] ℝ, ∑ p ∈ range M, ∑ r ∈ range M, F p r (ann r (ann p v)) = ∑ e ∈ range n, x e * (F (P e) (Q e) - F (Q e) (P e)) (basis (R e)))
    (G : ℕ → ℕ → ℕ → ℕ → ℝ) (hG : ∀ p q r s, G p q r s = G r s p q) :
    (∑ p ∈ range M, ∑ r ∈ range M, ∑ q ∈ range M, ∑ s ∈ range M, G p q r s * dot M (ann r (ann p v)) (ann s (ann q v))) / 2 =
    ∑ e ∈ range n, ∑ f ∈ range n, if R e = R f then x e * (x f * (G (P e) (P f) (Q e) (Q f) - G (P e) (Q f) (Q e) (P f))) else 0 := by
  have a := h fun p r => ∑ q ∈ range M, ∑ s ∈ range M, G p q r s • (dot M).flip (ann s (ann q v))
  --> a : ∑ p ∈ range M, ∑ r ∈ range M, (∑ q ∈ range M, ∑ s ∈ range M, G p q r s • (dot M).flip ((ann s) ((ann q) v))) ((ann r) ((ann p) v)) = ∑ e ∈ range n, x e * (∑ q ∈ range M, ∑ s ∈ range M, G (P e) q (Q e) s • (dot M).flip ((ann s) ((ann q) v)) - ∑ q ∈ range M, ∑ s ∈ range M, G (Q e) q (P e) s • (dot M).flip ((ann s) ((ann q) v))) (basis (R e))
  have b := fun p r w => h fun q s => G p q r s • dot M w
  --> b : ∀ (p r : ℕ) (w : Vec), ∑ p_1 ∈ range M, ∑ r_1 ∈ range M, (G p p_1 r r_1 • (dot M) w) ((ann r_1) ((ann p_1) v)) = ∑ e ∈ range n, x e * (G p (P e) r (Q e) • (dot M) w - G p (Q e) r (P e) • (dot M) w) (basis (R e))
  have fl : ∀ u w : Vec, (dot M).flip u w = dot M w u := fun _ _ => rfl
  simp only [LinearMap.sub_apply, LinearMap.sum_apply, LinearMap.smul_apply, fl, smul_eq_mul] at a b
  --> a : ∑ x ∈ range M, ∑ x_1 ∈ range M, ∑ x_2 ∈ range M, ∑ x_3 ∈ range M, G x x_2 x_1 x_3 * ((dot M) ((ann x_1) ((ann x) v))) ((ann x_3) ((ann x_2) v)) = ∑ x_1 ∈ range n, x x_1 * (∑ x ∈ range M, ∑ x_2 ∈ range M, G (P x_1) x (Q x_1) x_2 * ((dot M) (basis (R x_1))) ((ann x_2) ((ann x) v)) - ∑ x ∈ range M, ∑ x_2 ∈ range M, G (Q x_1) x (P x_1) x_2 * ((dot M) (basis (R x_1))) ((ann x_2) ((ann x) v)))
  --> b : ∀ (p r : ℕ) (w : Vec), ∑ x ∈ range M, ∑ x_1 ∈ range M, G p x r x_1 * ((dot M) w) ((ann x_1) ((ann x) v)) = ∑ x_1 ∈ range n, x x_1 * (G p (P x_1) r (Q x_1) * ((dot M) w) (basis (R x_1)) - G p (Q x_1) r (P x_1) * ((dot M) w) (basis (R x_1)))
  rw [a, sum_div]; refine sum_congr rfl fun e he => ?_
  --> e : ℕ;  he : e ∈ range n
  --> ⊢ x e * (∑ x ∈ range M, ∑ x_1 ∈ range M, G (P e) x (Q e) x_1 * ((dot M) (basis (R e))) ((ann x_1) ((ann x) v)) - ∑ x ∈ range M, ∑ x_1 ∈ range M, G (Q e) x (P e) x_1 * ((dot M) (basis (R e))) ((ann x_1) ((ann x) v))) / 2 = …
  rw [b, b, ← sum_sub_distrib, mul_sum, sum_div]; refine sum_congr rfl fun f _ => ?_
  --> f : ℕ;  x✝ : f ∈ range n
  --> ⊢ x e * (x f * (G (P e) (P f) (Q e) (Q f) * ((dot M) (basis (R e))) (basis (R f)) - G (P e) (Q f) (Q e) (P f) * ((dot M) (basis (R e))) (basis (R f))) - x f * (G (Q e) (P f) (P e) (Q f) * ((dot M) (basis (R e))) (basis (R f)) - G (Q e) (Q f) (P e) (P f) * ((dot M) (basis (R e))) (basis (R f)))) / 2 = …
  rw [dot_basis (hR e (mem_range.1 he)), basis, Pi.single_apply, hG (Q e), hG (Q e)]
  --> ⊢ x e * (x f * ((G (P e) (P f) (Q e) (Q f) * if R e = R f then 1 else 0) - G (P e) (Q f) (Q e) (P f) * if R e = R f then 1 else 0) - x f * ((G (P e) (Q f) (Q e) (P f) * if R e = R f then 1 else 0) - G (P e) (P f) (Q e) (Q f) * if R e = R f then 1 else 0)) / 2 = …
  split_ifs <;> ring
end BH
end
end

-- Module Upper
def Upper.Facts : Prop :=
  (∀ «d» : ℕ, «d» < (Numerics.«und») → ((∀ «l» : ℕ, «l» < (9 : ℕ) → ((Numerics.«uo» «d» «l») < (Numerics.«uo» «d» («l» + (1 : ℕ))))) ∧ ((∀ «l» : ℕ, «l» < (10 : ℕ) → ((Numerics.«uo» «d» «l») < ((2 : ℕ) * (Numerics.«gon» (1 : ℕ))))) ∧ ((∑ «l» ∈ Finset.range (10 : ℕ), … (the rest restates the numerics in Lean)
section
noncomputable section
namespace BH
open Real Finset QM QM.CI Numerics

def ulam : ℝ := 1 / (1 + 72 / 16777216)
theorem ulam_pos : 0 < ulam := by unfold ulam; /-> ⊢ 0 < 1 / (1 + 72 / 16777216) -/ positivity
def SU : Particles 10 where
  mass _ := 1
  potential x := ulam * (enuc - uEn) + ∑ i, -ulam * vN (x i) + ∑ i, ∑ j ∈ Iio i, ulam * KK 1 (x i - x j)
  Allowed := Pauli 6

theorem twoSU : TwoBody SU.potential (ulam * (enuc - uEn)) (fun y => -ulam * vN y) (fun y z => ulam * KK 1 (y - z)) where
  eq _ := rfl
  symm y z := by simp only [KK, norm_sub_rev]
  one := by fun_prop
  two n i j := by
    --> ⊢ Weight fun x => ulam * KK 1 (x i - x j)
    by_cases e : i = j
    --> e : i = j
    · subst e; simp only [sub_self]; /-> ⊢ Weight fun x => ulam * KK 1 0 -/ fun_prop
    --> e : ¬i = j
    · fun_prop (disch := assumption)

theorem SU_atLeast (hp : Pot.Facts) (h : Claim uEn) : AtLeast SU 0 := by
  intro ψ hψ hP
  --> ψ : (Fin 10 → Space) → ℝ;  hψ : Test ψ;  hP : SU.Allowed ψ
  --> ⊢ 0 * ∫ (x : Fin 10 → Space), ψ x ^ 2 ≤ SU.energy ψ
  have a := (regular_molecule 10 6 nuclei).le_groundEnergy_iff.1 h ψ hψ hP
  --> a : uEn * ∫ (x : Fin 10 → Space), ψ x ^ 2 ≤ (molecule 10 6 nuclei).energy ψ
  have w1 : Weight (molecule 10 6 nuclei).potential := Weight.molecule ..
  have w2 := twoSU.weight
  --> w2 : Weight SU.potential
  rw [energy_eq w1 hψ.trial] at a; rw [energy_eq w2 hψ.trial]
  --> a : … ≤ ∑ i, (∫ (x : Config 10), gradSqOf i ψ x) / (2 * (molecule 10 6 nuclei).mass i) + ∫ (x : Fin 10 → Space), (molecule 10 6 nuclei).potential x * ψ x ^ 2
  --> ⊢ 0 * ∫ (x : Fin 10 → Space), ψ x ^ 2 ≤ ∑ i, (∫ (x : Config 10), gradSqOf i ψ x) / (2 * SU.mass i) + ∫ (x : Fin 10 → Space), SU.potential x * ψ x ^ 2
  have i3 : ∀ i : Fin 10, ∀ j ∈ Iio i, Integrable fun x : Config 10 => 1 / ‖x i - x j‖ ^ 2 * ψ x ^ 2 := fun i j _ => by
    --> i j : Fin 10;  x✝ : j ∈ Iio i  ⊢ Integrable (fun x => 1 / ‖x i - x j‖ ^ 2 * ψ x ^ 2) volume
    have : Integrable fun x : Config 10 => (1 / ‖x i - x j‖ * ψ x) ^ 2 := by fun_prop
    simpa only [mul_pow, div_pow, one_pow] using this
  have i4 := fun i => integrable_finsetSum _ (i3 i)
  --> i4 : ∀ (i : Fin 10), Integrable (fun a => ∑ i_1 < i, 1 / ‖a i - a i_1‖ ^ 2 * ψ a ^ 2) volume
  have i5 := integrable_finsetSum univ fun i _ => i4 i
  --> i5 : Integrable (fun a => ∑ i, ∑ i_1 < i, 1 / ‖a i - a i_1‖ ^ 2 * ψ a ^ 2) volume
  have i1 : Integrable fun x => (molecule 10 6 nuclei).potential x * ψ x ^ 2 := by fun_prop
  have i2 : Integrable fun x => SU.potential x * ψ x ^ 2 := by fun_prop
  have i0 : Integrable fun x => ψ x ^ 2 := by fun_prop
  have b : ∫ x, ((molecule 10 6 nuclei).potential x * ψ x ^ 2 - uEn * ψ x ^ 2) ≤ ∫ x, ((1 + 72 / 16777216) * (SU.potential x * ψ x ^ 2) +
      1 / 16777216 * ∑ i, ∑ j ∈ Iio i, 1 / ‖x i - x j‖ ^ 2 * ψ x ^ 2) := by
    refine integral_mono_ae (i1.sub (i0.const_mul _)) ((i2.const_mul _).add (i5.const_mul _)) ?_
    --> ⊢ (fun x => …) ≤ᵐ[volume] fun x => …
    filter_upwards [ae_distinct] with x hx
    --> x : Fin 10 → Space;  hx : ∀ (i j : Fin 10), i ≠ j → x i ≠ x j
    --> ⊢ (molecule 10 6 nuclei).potential x * ψ x ^ 2 - uEn * ψ x ^ 2 ≤ (1 + 72 / 16777216) * (SU.potential x * ψ x ^ 2) + 1 / 16777216 * ∑ i, ∑ j < i, 1 / ‖x i - x j‖ ^ 2 * ψ x ^ 2
    have k : ∑ i, ∑ j ∈ Iio i, 1 / ‖x i - x j‖ ≤ ∑ i, ∑ j ∈ Iio i, (KK 1 (x i - x j) + 1 / 16777216 * (1 / ‖x i - x j‖ ^ 2)) :=
      sum_le_sum fun i _ => sum_le_sum fun j hj => pw_upper hp (norm_pos_iff.2 (sub_ne_zero.2 (hx i j (mem_Iio.1 hj).ne')))
    simp only [sum_add_distrib, ← mul_sum] at k
    --> k : ∑ i, ∑ j < i, 1 / ‖x i - x j‖ ≤ ∑ x_1, ∑ x_2 < x_1, KK 1 (x x_1 - x x_2) + 1 / 16777216 * ∑ i, ∑ i_1 < i, 1 / ‖x i - x i_1‖ ^ 2
    rw [pot_eq]; simp only [SU, ← mul_sum, ← sum_mul, ulam]
    --> ⊢ (enuc - ∑ i, vN (x i) + ∑ i, ∑ j < i, 1 / ‖x i - x j‖) * ψ x ^ 2 - uEn * ψ x ^ 2 ≤ (1 + 72 / 16777216) * ((1 / (1 + 72 / 16777216) * (enuc - uEn) + -(1 / (1 + 72 / 16777216)) * ∑ i, vN (x i) + 1 / (1 + 72 / 16777216) * ∑ i, ∑ i_1 < i, KK 1 (x i - x i_1)) * ψ x ^ 2) + 1 / 16777216 * ((∑ i, ∑ i_1 < i, 1 / ‖x i - x i_1‖ ^ 2) * ψ x ^ 2)
    linear_combination ψ x ^ 2 * k
  rw [integral_sub i1 (i0.const_mul _), integral_add (i2.const_mul _) (i5.const_mul _), integral_const_mul, integral_const_mul, integral_const_mul,
    integral_finsetSum _ fun i _ => i4 i] at b
  --> b : (∫ (a : Fin 10 → Space), (molecule 10 6 nuclei).potential a * ψ a ^ 2) - uEn * ∫ (a : Fin 10 → Space), ψ a ^ 2 ≤ ((1 + 72 / 16777216) * ∫ (a : Fin 10 → Space), SU.potential a * ψ a ^ 2) + 1 / 16777216 * ∑ i, ∫ (a : Config 10), ∑ i_1 < i, 1 / ‖a i - a i_1‖ ^ 2 * ψ a ^ 2 ∂volume
  have c : ∑ i, ∫ x, ∑ j ∈ Iio i, 1 / ‖x i - x j‖ ^ 2 * ψ x ^ 2 ≤ 36 * ∑ i, ∫ x, gradSqOf i ψ x := by
    rw [mul_sum]; refine sum_le_sum fun i _ => ?_
    --> i : Fin 10;  x✝ : i ∈ univ
    --> ⊢ ∫ (x : Fin 10 → Space), ∑ j < i, 1 / ‖x i - x j‖ ^ 2 * ψ x ^ 2 ≤ 36 * ∫ (x : Config 10), gradSqOf i ψ x
    rw [integral_finsetSum _ (i3 i)]
    --> ⊢ ∑ i_1 < i, ∫ (a : Config 10), 1 / ‖a i - a i_1‖ ^ 2 * ψ a ^ 2 ∂volume ≤ 36 * ∫ (x : Config 10), gradSqOf i ψ x
    refine (sum_le_sum fun j hj => hardy_pair hψ (mem_Iio.1 hj).ne').trans ?_
    --> ⊢ ∑ i_1 < i, 4 * ∫ (x : Config 10), gradSqOf i ψ x ≤ 36 * ∫ (x : Config 10), gradSqOf i ψ x
    have p : 0 ≤ ∫ x, gradSqOf i ψ x := integral_nonneg fun x => by unfold gradSqOf; /-> x : Config 10  ⊢ 0 x ≤ ∑ k, pd (unitOf i k) ψ x ^ 2 -/ positivity
    have q : ((i : ℕ) : ℝ) ≤ 9 := by exact_mod_cast Nat.le_of_lt_succ i.2
    simp only [sum_const, Fin.card_Iio, nsmul_eq_mul]; /-> ⊢ ↑↑i * (4 * ∫ (x : Config 10), gradSqOf i ψ x) ≤ 36 * ∫ (x : Config 10), gradSqOf i ψ x -/ nlinarith
  have m1 : ∀ i, (molecule 10 6 nuclei).mass i = 1 := fun _ => rfl
  have m2 : ∀ i, SU.mass i = 1 := fun _ => rfl
  simp only [m1, m2, ← sum_div] at a ⊢
  --> a : … ≤ (∑ i, ∫ (x : Config 10), gradSqOf i ψ x) / (2 * 1) + …
  --> ⊢ 0 * ∫ (x : Fin 10 → Space), ψ x ^ 2 ≤ (∑ i, ∫ (x : Config 10), gradSqOf i ψ x) / (2 * 1) + …
  linarith

theorem uh_eq (a b : ℕ) : form₁ (fun y => -ulam * vN y) (GO 1 a) (GO 1 b) =
    ulam * if goc 1 a = goc 1 b then uh1 (chm (goc 1 a)) (gok 1 a) (gok 1 b) else 0 := by
  have ax : Axial (fun f g => (1 + 72 / 16777216) * tf f g + -1 * VZ f g) ukk :=
    (axial_T.mul _).add ((Axial.sum 4 fun A => (axial_V (Xn A)).mul (Zn A)).mul (-1))
  have e : (1 + 72 / 16777216) * tf (GO 1 a) (GO 1 b) + -1 * VZ (GO 1 a) (GO 1 b) = if goc 1 a = goc 1 b then uh1 (chm (goc 1 a)) (gok 1 a) (gok 1 b) else 0 := by
    refine (ax.orb (fun _ => eoa_pos _ _ _) (fun _ => eoa_pos _ _ _) ..).trans ?_
    --> ⊢ (if goc 1 a = goc 1 b then ∑ i ∈ range (2 * eoh 1 (chm (goc 1 a))), sg (gok 1 a * i) * eoC 1 (chm (goc 1 a)) (gok 1 a) (i / 2) * ∑ j ∈ range (2 * eoh 1 (chm (goc 1 b))), ukk (chm (goc 1 a)) (eoa 1 (chm (goc 1 a)) (i / 2)) (sg i * eoz 1 (chm (goc 1 a)) (i / 2)) (eoa 1 (chm (goc 1 b)) (j / 2)) (sg j * eoz 1 (chm (goc 1 b)) (j / 2)) * (sg (gok 1 b * j) * eoC 1 (chm (goc 1 b)) (gok 1 b) (j / 2)) else 0) = …
    split_ifs with c
    --> c : goc 1 a = goc 1 b
    --> ⊢ ∑ i ∈ range (2 * eoh 1 (chm (goc 1 a))), sg (gok 1 a * i) * eoC 1 (chm (goc 1 a)) (gok 1 a) (i / 2) * ∑ j ∈ range (2 * eoh 1 (chm (goc 1 b))), ukk (chm (goc 1 a)) (eoa 1 (chm (goc 1 a)) (i / 2)) (sg i * eoz 1 (chm (goc 1 a)) (i / 2)) (eoa 1 (chm (goc 1 b)) (j / 2)) (sg j * eoz 1 (chm (goc 1 b)) (j / 2)) * (sg (gok 1 b * j) * eoC 1 (chm (goc 1 b)) (gok 1 b) (j / 2)) = uh1 (chm (goc 1 a)) (gok 1 a) (gok 1 b)
    · rw [← c]; /-> ⊢ ∑ i ∈ range (2 * eoh 1 (chm (goc 1 a))), … * ∑ j ∈ range (2 * eoh 1 (chm (goc 1 a))), ukk (chm (goc 1 a)) (eoa 1 (chm (goc 1 a)) (i / 2)) … (eoa 1 (chm (goc 1 a)) (j / 2)) (sg j * eoz 1 (chm (goc 1 a)) (j / 2)) * (sg (gok 1 b * j) * eoC 1 (chm (goc 1 a)) (gok 1 b) (j / 2)) = … -/ exact sum_congr rfl fun i hi => by rw [uhf, if_pos (mem_range.1 hi)]
    --> c : ¬goc 1 a = goc 1 b  ⊢ 0 = 0
    · rfl
  have w : wf (fun y => -ulam * vN y) (GO 1 a) (GO 1 b) = -ulam * wf vN (GO 1 a) (GO 1 b) := by
    simp only [wf, mul_assoc, integral_const_mul]
  rw [← e, form₁_tf (by fun_prop) (trial_GO _ _) (trial_GO _ _), w, wf_vN (trial_GO _ _) (trial_GO _ _), ulam]; /-> ⊢ tf (GO 1 a) (GO 1 b) + -(1 / (1 + 72 / 16777216)) * VZ (GO 1 a) (GO 1 b) = 1 / (1 + 72 / 16777216) * ((1 + 72 / 16777216) * tf (GO 1 a) (GO 1 b) + -1 * VZ (GO 1 a) (GO 1 b)) -/ ring

theorem sum45 (f : ℕ → ℕ → ℝ) : ∑ j ∈ range 10, ∑ i ∈ range j, f j i = ∑ t ∈ range 45, f (upj t) (upi t) := by
  simp [sum_range_succ, upj, upi, add_assoc]
theorem usk_eq : ∀ t < 45, ((range 10).erase (upj t)).erase (upi t) = (range 8).image (usk t) := by decide +kernel
theorem usk_lt (t : ℕ) {l : ℕ} (h : l < 8) : usk t l < 10 := by unfold usk; /-> ⊢ (if l < upi t then l else if l + 1 < upj t then l + 1 else l + 2) < 10 -/ split_ifs <;> omega

theorem upper (he : Eri.Facts) (hp : Pot.Facts) (hu : Upper.Facts) : ¬Claim uEn := by
  intro h
  --> h : Claim uEn  ⊢ False
  obtain ⟨f1, f2, f3, f4, f5, -⟩ := hu
  --> f1 : ∀ d < und, (∀ l < 9, uo d l < uo d (l + 1)) ∧ (∀ l < 10, uo d l < 2 * gon 1) ∧ ∑ l ∈ range 10, uo d l % 2 = 4
  --> f2 : ∀ k < une, upm k < une;  f3 : ust 0 = 0
  --> f4 : ∀ k < une - 1, uky (upm k) < uky (upm (k + 1)) ∧ ust (k + 1) = k + 1 ∨ upm k < upm (k + 1) ∧ ust (k + 1) = ust k ∧ ∀ l < 8, urs (upm k) l = urs (upm (k + 1)) l
  --> f5 : ∑ k ∈ range une, uoff k < 0
  have mono : ∀ d < und, ∀ i < 10, ∀ j < 10, uo d i < uo d j ↔ i < j := fun d hd => by
    --> d : ℕ;  hd : d < und  ⊢ ∀ i < 10, ∀ j < 10, uo d i < uo d j ↔ i < j
    have k : ∀ j < 10, ∀ i < j, uo d i < uo d j := by
      intro j; induction j with
      --> ⊢ 0 < 10 → ∀ i < 0, uo d i < uo d 0
      | zero => omega
      | succ j ih =>
        --> j : ℕ;  ih : j < 10 → ∀ i < j, uo d i < uo d j  ⊢ j + 1 < 10 → ∀ i < j + 1, uo d i < uo d (j + 1)
        intro hj i hi; have := (f1 d hd).1 j (by omega)
        --> hj : j + 1 < 10;  i : ℕ;  hi : i < j + 1;  this : uo d j < uo d (j + 1)
        rcases Nat.lt_succ_iff_lt_or_eq.1 hi with c | rfl
        --> c : i < j
        · exact (ih (by omega) i c).trans this
        --> ih : i < 10 → ∀ i_1 < i, uo d i_1 < uo d i;  hj : i + 1 < 10;  hi : i < i + 1
        --> this : uo d i < uo d (i + 1)  ⊢ uo d i < uo d (i + 1)
        · exact this
    intro i hi j hj; rcases lt_trichotomy i j with c | rfl | c
    --> i : ℕ;  hi : i < 10;  j : ℕ;  hj : j < 10;  c : i < j
    · simp [c, k j hj i c]
    --> i : ℕ;  hi hj : i < 10  ⊢ uo d i < uo d i ↔ i < i
    · simp
    --> i : ℕ;  hi : i < 10;  j : ℕ;  hj : j < 10;  c : j < i
    · have := k i hi j c; /-> this : uo d j < uo d i -/ omega
  have inj : ∀ d < und, Set.InjOn (uo d) (range 10 : Finset ℕ) := fun d hd i hi j hj e => by
    --> d : ℕ;  hd : d < und;  i : ℕ;  hi : i ∈ ↑(range 10);  j : ℕ;  hj : j ∈ ↑(range 10)
    --> e : uo d i = uo d j  ⊢ i = j
    have := mono d hd i (mem_range.1 hi) j (mem_range.1 hj); have := mono d hd j (mem_range.1 hj) i (mem_range.1 hi); /-> this✝ : uo d i < uo d j ↔ i < j;  this : uo d j < uo d i ↔ j < i -/ omega
  let v : Vec := ∑ d ∈ range und, ucf d • basis ((range 10).image (uo d))
  have hv : v ∈ sector (2 * gon 1) (· % 2) 6 4 := by
    refine Submodule.sum_mem _ fun d hd => Submodule.smul_mem _ _ (basis_mem ?_)
    --> d : ℕ;  hd : d ∈ range und
    --> ⊢ image (uo d) (range 10) ⊆ range (2 * gon 1) ∧ #(image (uo d) (range 10)) = 6 + 4 ∧ #({p ∈ image (uo d) (range 10) | p % 2 = 0}) = 6 ∧ #({p ∈ image (uo d) (range 10) | p % 2 = 1}) = 4
    rw [mem_range] at hd
    --> hd : d < und
    have c0 : #((range 10).image (uo d)) = 10 := by rw [card_image_of_injOn (inj d hd), card_range]
    have c1 : #{p ∈ (range 10).image (uo d) | p % 2 = 1} = 4 := by
      rw [card_filter, sum_image (inj d hd), ← (f1 d hd).2.2]; /-> ⊢ (∑ x ∈ range 10, if uo d x % 2 = 1 then 1 else 0) = ∑ l ∈ range 10, uo d l % 2 -/ exact sum_congr rfl fun l _ => by split_ifs <;> omega
    refine ⟨image_subset_iff.2 fun l hl => mem_range.2 ((f1 d hd).2.1 l (mem_range.1 hl)), c0, ?_, c1⟩
    --> ⊢ #({p ∈ image (uo d) (range 10) | p % 2 = 0}) = 6
    have := card_filter_add_card_filter_not (s := (range 10).image (uo d)) (fun p => p % 2 = 1)
    --> this : #({p ∈ image (uo d) (range 10) | p % 2 = 1}) + #({a ∈ image (uo d) (range 10) | ¬a % 2 = 1}) = #(image (uo d) (range 10))
    simp only [Nat.mod_two_not_eq_one] at this; /-> this : … + #({x ∈ image (uo d) (range 10) | x % 2 = 0}) = #(image (uo d) (range 10)) -/ omega
  have hb := CI.SpinOrbitals.interleave (φ := fun _ => GO 1) fun _ _ => GO_orbitals he
  --> hb : CI.SpinOrbitals (2 * gon 1) (fun x => x % 2) fun p => GO 1 (p / 2)
  have a := (SU_atLeast hp h).admits twoSU.weight ((smoothable_pauli 6).admits (trial_wave (N := 10) (up := 6) (v := v) hb) pauli_wave)
  --> a : 0 * ∫ (x : Config 10), wave 10 6 (2 * gon 1) (fun x => x % 2) (fun p => GO 1 (p / 2)) v x ^ 2 ≤ SU.energy (wave 10 6 (2 * gon 1) (fun x => x % 2) (fun p => GO 1 (p / 2)) v)
  rw [← form_self, element_wave (elements_form (fun _ => rfl) twoSU) hb (by norm_num) hv hv, fold_eq fun A hA => (mem_sector.1 hv A hA).2.1] at a
  generalize hG : foldG _ _ _ _ = G at a
  --> G : ℕ → ℕ → ℕ → ℕ → ℝ
  --> hG : (foldG (fun x => x % 2) (ulam * (enuc - uEn)) (fun p q => form₁ (fun y => -ulam * vN y) (GO 1 (p / 2)) (GO 1 (q / 2))) fun p q r s => ∫ (y : Space) (z : Space), (GO 1 (p / 2) * GO 1 (q / 2)) y * (GO 1 (r / 2) * GO 1 (s / 2)) z * (ulam * KK 1 (y - z))) = G
  --> a : … ≤ (∑ p ∈ range (2 * gon 1), ∑ r ∈ range (2 * gon 1), ∑ q ∈ range (2 * gon 1), ∑ s ∈ range (2 * gon 1), G p q r s * ((dot (2 * gon 1)) ((ann r) ((ann p) v))) ((ann s) ((ann q) v))) / 2
  have gi : ∀ ρ σ : Fn, ∫ y, ∫ z, ρ y * σ z * (ulam * KK 1 (y - z)) = ulam * inter (KK 1) ρ σ := fun ρ σ => by
    --> ρ σ : Space → ℝ
    --> ⊢ ∫ (y : Space) (z : Space), ρ y * σ z * (ulam * KK 1 (y - z)) = ulam * inter (KK 1) ρ σ
    simp only [inter, mul_left_comm _ ulam, integral_const_mul]
  simp only [gi] at hG
  --> hG : (foldG (fun x => x % 2) (ulam * (enuc - uEn)) … fun p q r s => ulam * inter (KK 1) (GO 1 (p / 2) * GO 1 (q / 2)) (GO 1 (r / 2) * GO 1 (s / 2))) = G
  have ra : ∀ a b, Rapid (GO 1 a * GO 1 b) := fun a b => by
    --> a b : ℕ  ⊢ Rapid (GO 1 a * GO 1 b)
    have := trial_GO 1 a; have := trial_GO 1 b; show Rapid fun x => GO 1 a x * GO 1 b x; /-> this✝ : Trial (GO 1 a);  this : Trial (GO 1 b) -/ fun_prop
  have G1 : ∀ p q r s, G p q r s = G r s p q := fun p q r s => by
    --> p q r s : ℕ  ⊢ G p q r s = G r s p q
    subst hG; unfold foldG; beta_reduce
    --> a : … ≤ (∑ p ∈ range (2 * gon 1), ∑ r ∈ range (2 * gon 1), ∑ q ∈ range (2 * gon 1), ∑ s ∈ range (2 * gon 1), foldG (fun x => x % 2) (ulam * (enuc - uEn)) (fun p q => form₁ (fun y => -ulam * vN y) (GO 1 (p / 2)) (GO 1 (q / 2))) (fun p q r s => ulam * inter (KK 1) (GO 1 (p / 2) * GO 1 (q / 2)) (GO 1 (r / 2) * GO 1 (s / 2))) p q r s * …) / 2
    --> ⊢ (long)
    rw [inter_comm (weight_KK 1) (KK_symm 1) (ra (p / 2) (q / 2)) (ra _ _)]
    exact if_congr and_comm (by ring) rfl
  have G2 : ∀ p q r s, G p q r s = G q p s r := fun p q r s => by
    --> p q r s : ℕ  ⊢ G p q r s = G q p s r
    subst hG; unfold foldG; beta_reduce
    --> a : … ≤ (∑ p ∈ range (2 * gon 1), ∑ r ∈ range (2 * gon 1), ∑ q ∈ range (2 * gon 1), ∑ s ∈ range (2 * gon 1), foldG (fun x => x % 2) (ulam * (enuc - uEn)) (fun p q => form₁ (fun y => -ulam * vN y) (GO 1 (p / 2)) (GO 1 (q / 2))) (fun p q r s => ulam * inter (KK 1) (GO 1 (p / 2) * GO 1 (q / 2)) (GO 1 (r / 2) * GO 1 (s / 2))) p q r s * …) / 2
    --> ⊢ (long)
    have fc : ∀ (v f g : Space → ℝ), form₁ v f g = form₁ v g f := fun _ _ _ => form₁_comm
    rw [mul_comm (GO 1 (p / 2)), mul_comm (GO 1 (r / 2)), fc _ (GO 1 (p / 2)), fc _ (GO 1 (r / 2))]
    simp only [eq_comm (a := p), eq_comm (a := r), eq_comm (a := p % 2), eq_comm (a := r % 2)]
  have G3 : ∀ p < 2 * gon 1, ∀ q < 2 * gon 1, ∀ r < 2 * gon 1, ∀ s < 2 * gon 1, G p q r s = ulam * uGG p q r s := fun p hp q hq r hr s hs => by
    --> p : ℕ;  hp : p < 2 * gon 1;  q : ℕ;  hq : q < 2 * gon 1;  r : ℕ;  hr : r < 2 * gon 1;  s : ℕ
    --> hs : s < 2 * gon 1  ⊢ G p q r s = ulam * uGG p q r s
    subst hG; unfold foldG uGG; beta_reduce
    --> a : … ≤ (∑ p ∈ range (2 * gon 1), ∑ r ∈ range (2 * gon 1), ∑ q ∈ range (2 * gon 1), ∑ s ∈ range (2 * gon 1), foldG (fun x => x % 2) (ulam * (enuc - uEn)) (fun p q => form₁ (fun y => -ulam * vN y) (GO 1 (p / 2)) (GO 1 (q / 2))) (fun p q r s => ulam * inter (KK 1) (GO 1 (p / 2) * GO 1 (q / 2)) (GO 1 (r / 2) * GO 1 (s / 2))) p q r s * …) / 2
    --> ⊢ (long)
    by_cases c : p % 2 = q % 2 ∧ r % 2 = s % 2
    --> c : p % 2 = q % 2 ∧ r % 2 = s % 2  ⊢ (long)
    · rw [if_pos c, if_pos c, geri_eq he (by norm_num) (by omega) (by omega) (by omega) (by omega), uh_eq, uh_eq, uhh, uhh]
      have e1 : p / 2 = q / 2 ↔ p = q := by omega
      have e2 : r / 2 = s / 2 ↔ r = s := by omega
      simp only [e1, e2]; split_ifs <;> ring
    --> c : ¬(p % 2 = q % 2 ∧ r % 2 = s % 2)  ⊢ (long)
    · simp only [if_neg c]; /-> ⊢ 0 = ulam * 0 -/ simp
  clear hG
  have el : ∀ e < une, e / 45 < und := fun e he => by unfold une at he; /-> e : ℕ;  he : e < und * 45  ⊢ e / 45 < und -/ omega
  rw [pair_energy (n := une) (x := fun e => ucf (e / 45) * sg (upi (e % 45) + upj (e % 45))) (P := fun e => uo (e / 45) (upj (e % 45)))
    (Q := fun e => uo (e / 45) (upi (e % 45))) (R := fun e => (range 8).image (urs e)) ?_ ?_ G G1] at a
  rotate_left
  --> ⊢ ∀ e < une, image (urs e) (range 8) ⊆ range (2 * gon 1)
  · exact fun e he => image_subset_iff.2 fun l hl => mem_range.2 ((f1 _ (el e he)).2.1 _ (usk_lt _ (mem_range.1 hl)))
  --> ⊢ ∀ (F : ℕ → ℕ → Vec →ₗ[ℝ] ℝ), ∑ p ∈ range (2 * gon 1), ∑ r ∈ range (2 * gon 1), (F p r) ((ann r) ((ann p) v)) = ∑ e ∈ range une, ucf (e / 45) * sg (upi (e % 45) + upj (e % 45)) * (F (uo (e / 45) (upj (e % 45))) (uo (e / 45) (upi (e % 45))) - F (uo (e / 45) (upi (e % 45))) (uo (e / 45) (upj (e % 45)))) (basis (image (urs e) (range 8)))
  · intro F
    --> F : ℕ → ℕ → Vec →ₗ[ℝ] ℝ
    refine Eq.trans ?_ (sum_range_div_mod und 45 fun d t => ucf d * sg (upi t + upj t) * (F (uo d (upj t)) (uo d (upi t)) - F (uo d (upi t)) (uo d (upj t))) (basis ((range 8).image fun l => uo d (usk t l)))).symm
    --> ⊢ … = ∑ i ∈ range und, ∑ j ∈ range 45, ucf i * sg (upi j + upj j) * (F (uo i (upj j)) (uo i (upi j)) - F (uo i (upi j)) (uo i (upj j))) (basis (image (fun l => uo i (usk j l)) (range 8)))
    simp only [v, map_sum, map_smul, smul_eq_mul]
    --> ⊢ ∑ x ∈ range (2 * gon 1), ∑ x_1 ∈ range (2 * gon 1), ∑ x_2 ∈ range und, ucf x_2 * (F x x_1) ((ann x_1) ((ann x) (basis (image (uo x_2) (range 10))))) = …
    rw [sum_congr rfl fun _ _ => sum_comm, sum_comm]; refine sum_congr rfl fun d hd => ?_
    --> d : ℕ;  hd : d ∈ range und
    --> ⊢ ∑ x ∈ range (2 * gon 1), ∑ x_1 ∈ range (2 * gon 1), ucf d * (F x x_1) ((ann x_1) ((ann x) (basis (image (uo d) (range 10))))) = ∑ j ∈ range 45, ucf d * sg (upi j + upj j) * (F (uo d (upj j)) (uo d (upi j)) - F (uo d (upi j)) (uo d (upj j))) (basis (image (fun l => uo d (usk j l)) (range 8)))
    rw [mem_range] at hd
    --> hd : d < und
    simp only [← mul_sum, mul_assoc]; rw [det_pairs (mono d hd) (f1 d hd).2.1, sum45]; congr 1
    --> ⊢ ∑ t ∈ range 45, (-1) ^ (upi t + upj t) * (F (uo d (upj t)) (uo d (upi t)) - F (uo d (upi t)) (uo d (upj t))) (basis (image (uo d) (((range 10).erase (upj t)).erase (upi t)))) = ∑ i ∈ range 45, sg (upi i + upj i) * (F (uo d (upj i)) (uo d (upi i)) - F (uo d (upi i)) (uo d (upj i))) (basis (image (fun l => uo d (usk i l)) (range 8)))
    refine sum_congr rfl fun t ht => ?_
    --> t : ℕ;  ht : t ∈ range 45
    --> ⊢ … = sg (upi t + upj t) * (F (uo d (upj t)) (uo d (upi t)) - F (uo d (upi t)) (uo d (upj t))) (basis (image (fun l => uo d (usk t l)) (range 8)))
    rw [usk_eq t (mem_range.1 ht), image_image, sg_eq]; /-> ⊢ (-1) ^ (upi t + upj t) * … (basis (image (uo d ∘ usk t) (range 8))) = (-1) ^ (upi t + upj t) * … -/ rfl
  obtain ⟨s1, s2⟩ := sorted_sum une (fun e => (range 8).image (urs e)) (fun A => ∑ p ∈ A, uhs p) upm ust
    (fun e f => ucf (e / 45) * sg (upi (e % 45) + upj (e % 45)) * (ucf (f / 45) * sg (upi (f % 45) + upj (f % 45)) *
      (G (uo (e / 45) (upj (e % 45))) (uo (f / 45) (upj (f % 45))) (uo (e / 45) (upi (e % 45))) (uo (f / 45) (upi (f % 45))) -
       G (uo (e / 45) (upj (e % 45))) (uo (f / 45) (upi (f % 45))) (uo (e / 45) (upi (e % 45))) (uo (f / 45) (upj (f % 45)))))) f2 f3 (fun k hk => by
    --> k : ℕ;  hk : k < une - 1
    --> ⊢ ∑ p ∈ image (urs (upm k)) (range 8), uhs p < ∑ p ∈ image (urs (upm (k + 1))) (range 8), uhs p ∧ ust (k + 1) = k + 1 ∨ upm k < upm (k + 1) ∧ ust (k + 1) = ust k ∧ image (urs (upm k)) (range 8) = image (urs (upm (k + 1))) (range 8)
    have ky : ∀ e < une, ∑ p ∈ (range 8).image (urs e), uhs p = uky e := fun e he => sum_image fun i hi j hj c => by
      --> e : ℕ;  he : e < une;  i : ℕ;  hi : i ∈ ↑(range 8);  j : ℕ;  hj : j ∈ ↑(range 8)
      --> c : urs e i = urs e j  ⊢ i = j
      have := inj _ (el e he) (mem_range.2 (usk_lt _ (mem_range.1 hi))) (mem_range.2 (usk_lt _ (mem_range.1 hj))) c
      --> this : usk (e % 45) i = usk (e % 45) j
      unfold usk at this; /-> this : (if i < upi (e % 45) then i else if i + 1 < upj (e % 45) then i + 1 else i + 2) = if j < upi (e % 45) then j else if j + 1 < upj (e % 45) then j + 1 else j + 2 -/ split_ifs at this <;> omega
    rcases f4 k hk with c | c
    --> c : uky (upm k) < uky (upm (k + 1)) ∧ ust (k + 1) = k + 1
    · left; beta_reduce; /-> ⊢ ∑ p ∈ image (urs (upm k)) (range 8), uhs p < ∑ p ∈ image (urs (upm (k + 1))) (range 8), uhs p ∧ ust (k + 1) = k + 1 -/ rwa [ky _ (f2 _ (by omega)), ky _ (f2 _ (by omega))]
    --> c : upm k < upm (k + 1) ∧ ust (k + 1) = ust k ∧ ∀ l < 8, urs (upm k) l = urs (upm (k + 1)) l
    · exact .inr ⟨c.1, c.2.1, image_congr fun l hl => c.2.2 l (mem_range.1 hl)⟩) (fun e f => by
    --> e f : ℕ  ⊢ (long)
    have k : ∀ p q r s, G p q r s - G p s r q = G q p s r - G q r s p := fun p q r s => by rw [G2 p q, G2 p s, G1 s]
    beta_reduce; rw [k]; ring)
  --> s1 : ∀ k < une, ust k ≤ k
  rw [s2, zero_mul] at a
  refine absurd (a.trans (le_of_eq ?_)) (not_le.2 (mul_neg_of_pos_of_neg ulam_pos f5))
  have lt : ∀ t < 45, upj t < 10 ∧ upi t < 10 := by decide +kernel
  have l1 : ∀ k < une, uep k < 2 * gon 1 := fun k hk => (f1 _ (el _ (f2 k hk))).2.1 _ (lt _ (Nat.mod_lt _ (by norm_num))).1
  have l2 : ∀ k < une, uer k < 2 * gon 1 := fun k hk => (f1 _ (el _ (f2 k hk))).2.1 _ (lt _ (Nat.mod_lt _ (by norm_num))).2
  have T : ∀ k < une, ∀ j < une, uex k * (uex j * (G (uep k) (uep j) (uer k) (uer j) - G (uep k) (uer j) (uer k) (uep j))) = ulam * uex k * uT k j := fun k hk j hj => by
    --> k : ℕ;  hk : k < une;  j : ℕ;  hj : j < une
    --> ⊢ uex k * (uex j * (G (uep k) (uep j) (uer k) (uer j) - G (uep k) (uer j) (uer k) (uep j))) = ulam * uex k * uT k j
    rw [G3 _ (l1 k hk) _ (l1 j hj) _ (l2 k hk) _ (l2 j hj), G3 _ (l1 k hk) _ (l2 j hj) _ (l2 k hk) _ (l1 j hj), uT]; /-> ⊢ uex k * (uex j * (ulam * uGG (uep k) (uep j) (uer k) (uer j) - ulam * uGG (uep k) (uer j) (uer k) (uep j))) = ulam * uex k * (uex j * (uGG (uep k) (uep j) (uer k) (uer j) - uGG (uep k) (uer j) (uer k) (uep j))) -/ ring
  rw [mul_sum]; refine sum_congr rfl fun k hk => ?_
  --> k : ℕ;  hk : k ∈ range une  ⊢ (long)
  rw [mem_range] at hk
  --> hk : k < une  ⊢ (long)
  refine (congrArg₂ (fun x y : ℝ => x + 2 * y) (T k hk k hk) (sum_congr rfl fun j hj => T k hk (ust k + j) (by have := mem_range.1 hj; omega))).trans ?_
  --> ⊢ ulam * uex k * uT k k + 2 * ∑ j ∈ range (k - ust k), ulam * uex k * uT k (ust k + j) = ulam * uoff k
  rw [uoff, ← mul_sum]; /-> ⊢ ulam * uex k * uT k k + 2 * (ulam * uex k * ∑ i ∈ range (k - ust k), uT k (ust k + i)) = ulam * (uex k * (uT k k + 2 * ∑ j ∈ range (k - ust k), uT k (ust k + j))) -/ ring
end BH
end
end

-- Module Rdm
section
noncomputable section
namespace BH
open Finset QM Numerics
open QM.SpinOrbitals (δ)
section
variable {σ count : ℕ → ℕ} (m : SpinOrbitals σ count)

lemma dl_eq (p q : ℕ) : δ p q = if p = q then 1 else 0 := rfl

def Qo (k t : ℕ) (u : Fock) : Fock := m.total t u - ∑ r ∈ range k, δ (σ r) t • m.c r (m.a r u)

lemma Qo_succ (k t u) : Qo m (k + 1) t u = Qo m k t u - δ (σ k) t • m.c k (m.a k u) := by
  simp only [Qo, sum_range_succ]; /-> ⊢ (m.total t) u - (∑ r ∈ range k, δ (σ r) t • (m.c r) ((m.a r) u) + δ (σ k) t • (m.c k) ((m.a k) u)) = (m.total t) u - ∑ r ∈ range k, δ (σ r) t • (m.c r) ((m.a r) u) - δ (σ k) t • (m.c k) ((m.a k) u) -/ abel

lemma Qo_a (k t p u) : Qo m k t (m.a p u) = m.a p (Qo m k t u) - (if p < k then 0 else δ (σ p) t) • m.a p u := by
  induction k with
  --> ⊢ Qo m 0 t ((m.a p) u) = (m.a p) (Qo m 0 t u) - (if p < 0 then 0 else δ (σ p) t) • (m.a p) u
  | zero => simp [Qo, m.total_a]
  | succ k ih =>
    --> ih : Qo m k t ((m.a p) u) = (m.a p) (Qo m k t u) - (if p < k then 0 else δ (σ p) t) • (m.a p) u
    --> ⊢ Qo m (k + 1) t ((m.a p) u) = (m.a p) (Qo m (k + 1) t u) - (if p < k + 1 then 0 else δ (σ p) t) • (m.a p) u
    rw [Qo_succ, Qo_succ, ih, map_sub, map_smul, m.ac, m.aa k p, map_neg, dl_eq p k]
    --> ⊢ (m.a p) (Qo m k t u) - (if p < k then 0 else δ (σ p) t) • (m.a p) u - δ (σ k) t • -(m.c k) ((m.a p) ((m.a k) u)) = (m.a p) (Qo m k t u) - δ (σ k) t • ((if p = k then 1 else 0) • (m.a k) u - (m.c k) ((m.a p) ((m.a k) u))) - …
    by_cases h : p = k
    --> h : p = k
    · subst h; simp only [lt_irrefl, if_false, if_true, Nat.lt_succ_self]; /-> ih : Qo m p t ((m.a p) u) = (m.a p) (Qo m p t u) - (if p < p then 0 else δ (σ p) t) • (m.a p) u  ⊢ (m.a p) (Qo m p t u) - δ (σ p) t • (m.a p) u - δ (σ p) t • -(m.c p) ((m.a p) ((m.a p) u)) = (m.a p) (Qo m p t u) - δ (σ p) t • (1 • (m.a p) u - (m.c p) ((m.a p) ((m.a p) u))) - 0 • (m.a p) u -/ module
    --> h : ¬p = k
    · simp only [h, if_false, show p < k + 1 ↔ p < k by omega]; /-> ⊢ … = (m.a p) (Qo m k t u) - δ (σ k) t • (0 • (m.a k) u - (m.c k) ((m.a p) ((m.a k) u))) - (if p < k then 0 else δ (σ p) t) • (m.a p) u -/ module

lemma Qo_c (k t p u) : Qo m k t (m.c p u) = m.c p (Qo m k t u) + (if p < k then 0 else δ (σ p) t) • m.c p u := by
  induction k with
  --> ⊢ Qo m 0 t ((m.c p) u) = (m.c p) (Qo m 0 t u) + (if p < 0 then 0 else δ (σ p) t) • (m.c p) u
  | zero => simp [Qo, m.total_c]
  | succ k ih =>
    --> ih : Qo m k t ((m.c p) u) = (m.c p) (Qo m k t u) + (if p < k then 0 else δ (σ p) t) • (m.c p) u
    --> ⊢ Qo m (k + 1) t ((m.c p) u) = (m.c p) (Qo m (k + 1) t u) + (if p < k + 1 then 0 else δ (σ p) t) • (m.c p) u
    rw [Qo_succ, Qo_succ, ih, m.ac]
    --> ⊢ (m.c p) (Qo m k t u) + (if p < k then 0 else δ (σ p) t) • (m.c p) u - δ (σ k) t • (m.c k) (δ k p • u - (m.c p) ((m.a k) u)) = (m.c p) (Qo m k t u - δ (σ k) t • (m.c k) ((m.a k) u)) + …
    simp only [map_sub, map_smul]
    --> ⊢ … - δ (σ k) t • (δ k p • (m.c k) u - (m.c k) ((m.c p) ((m.a k) u))) = (m.c p) (Qo m k t u) - δ (σ k) t • (m.c p) ((m.c k) ((m.a k) u)) + …
    rw [m.cc k p, dl_eq k p]
    --> ⊢ … - δ (σ k) t • ((if k = p then 1 else 0) • (m.c k) u - -(m.c p) ((m.c k) ((m.a k) u))) = …
    by_cases h : k = p
    --> h : k = p
    · subst h; simp only [lt_irrefl, if_false, if_true, Nat.lt_succ_self]; /-> ih : Qo m k t ((m.c k) u) = (m.c k) (Qo m k t u) + (if k < k then 0 else δ (σ k) t) • (m.c k) u  ⊢ (m.c k) (Qo m k t u) + δ (σ k) t • (m.c k) u - δ (σ k) t • (1 • (m.c k) u - -(m.c k) ((m.c k) ((m.a k) u))) = (m.c k) (Qo m k t u) - δ (σ k) t • (m.c k) ((m.c k) ((m.a k) u)) + 0 • (m.c k) u -/ module
    --> h : ¬k = p
    · simp only [h, if_false, show p < k + 1 ↔ p < k by omega]; /-> ⊢ … - δ (σ k) t • (0 • (m.c k) u - -(m.c p) ((m.c k) ((m.a k) u))) = … + (if p < k then 0 else δ (σ p) t) • (m.c p) u -/ module

lemma adj' (p) (u w : Fock) : inner ℝ u (m.c p w) = inner ℝ (m.a p u) w := by
  rw [real_inner_comm, m.adjoint, real_inner_comm]

lemma Qo_inner (k t u w) : inner ℝ u (Qo m k t w) = inner ℝ u (m.total t w) - ∑ r ∈ range k, δ (σ r) t * inner ℝ (m.a r u) (m.a r w) := by
  simp only [Qo, inner_sub_right, inner_sum, inner_smul_right, adj']

lemma Qo_pos (k t u) : 0 ≤ inner ℝ u (Qo m k t u) := by
  have := m.le_total t ((range k).filter (σ · = t)) u (by simp)
  --> this : ∑ p ∈ range k with σ p = t, inner ℝ ((m.a p) u) ((m.a p) u) ≤ inner ℝ u ((m.total t) u)
  rw [Qo_inner]; rw [sum_filter] at this
  --> this : (∑ a ∈ range k, if σ a = t then inner ℝ ((m.a a) u) ((m.a a) u) else 0) ≤ inner ℝ u ((m.total t) u)
  --> ⊢ 0 ≤ inner ℝ u ((m.total t) u) - ∑ r ∈ range k, δ (σ r) t * inner ℝ ((m.a r) u) ((m.a r) u)
  simp only [dl_eq, ite_mul, one_mul, zero_mul]; /-> ⊢ 0 ≤ inner ℝ u ((m.total t) u) - ∑ r ∈ range k, if σ r = t then inner ℝ ((m.a r) u) ((m.a r) u) else 0 -/ linarith

lemma Qo_psd (k t n) (v : ℕ → Fock) : psd n fun i j => inner ℝ (v i) (Qo m k t (v j)) := by
  have := m.psd_outside t (I := (range k).filter (σ · = t)) (by simp) n v
  --> this : psd n fun i j => inner ℝ (v i) ((m.total t) (v j)) - ∑ r ∈ range k with σ r = t, inner ℝ ((m.a r) (v i)) ((m.a r) (v j))
  simpa only [Qo_inner, dl_eq, ite_mul, one_mul, zero_mul, sum_filter] using this

lemma cc_inner (p q) (u w : Fock) : inner ℝ (m.c p u) (m.c q w) = δ p q * inner ℝ u w - inner ℝ (m.a q u) (m.a p w) := by
  rw [m.adjoint, m.ac, inner_sub_right, inner_smul_right, adj']

lemma Qo_N (n s t) : 0 ≤ inner ℝ (Qo m n t m.Ψ) (Qo m n s m.Ψ) - δ s t * inner ℝ m.Ψ (Qo m n t m.Ψ) := by
  have key : ∀ j k, k + j = n → ∀ u, (∀ t, ∃ z : ℤ, Qo m k t u = (z : ℝ) • u) →
      0 ≤ inner ℝ (Qo m n t u) (Qo m n s u) - δ s t * inner ℝ u (Qo m n t u) := by
    intro j
    --> j : ℕ
    --> ⊢ ∀ (k : ℕ), k + j = n → ∀ (u : Fock), (∀ (t : ℕ), ∃ z, Qo m k t u = ↑z • u) → 0 ≤ inner ℝ (Qo m n t u) (Qo m n s u) - δ s t * inner ℝ u (Qo m n t u)
    induction j with
    | zero =>
      --> ⊢ ∀ (k : ℕ), k + 0 = n → …
      rintro k rfl u h
      --> k : ℕ;  u : Fock;  h : ∀ (t : ℕ), ∃ z, Qo m k t u = ↑z • u
      --> ⊢ 0 ≤ inner ℝ (Qo m (k + 0) t u) (Qo m (k + 0) s u) - δ s t * inner ℝ u (Qo m (k + 0) t u)
      choose z hz using h
      --> z : ℕ → ℤ;  hz : ∀ (t : ℕ), Qo m k t u = ↑(z t) • u
      have h1 := Qo_pos m k s u
      --> h1 : 0 ≤ inner ℝ u (Qo m k s u)
      have h2 := Qo_pos m k t u
      --> h2 : 0 ≤ inner ℝ u (Qo m k t u)
      simp only [add_zero, hz, inner_smul_right, real_inner_smul_left, dl_eq] at h1 h2 ⊢
      --> h1 : 0 ≤ ↑(z s) * inner ℝ u u;  h2 : 0 ≤ ↑(z t) * inner ℝ u u
      --> ⊢ 0 ≤ ↑(z s) * (↑(z t) * inner ℝ u u) - (if s = t then 1 else 0) * (↑(z t) * inner ℝ u u)
      rcases (real_inner_self_nonneg (x := u)).eq_or_lt with h0 | h0
      --> h0 : 0 = inner ℝ u u
      · rw [← h0]; /-> ⊢ 0 ≤ ↑(z s) * (↑(z t) * 0) - (if s = t then 1 else 0) * (↑(z t) * 0) -/ simp
      --> h0 : 0 < inner ℝ u u
      split_ifs with e
      --> e : s = t  ⊢ 0 ≤ ↑(z s) * (↑(z t) * inner ℝ u u) - 1 * (↑(z t) * inner ℝ u u)
      · subst e
        --> h2 : 0 ≤ ↑(z s) * inner ℝ u u  ⊢ 0 ≤ ↑(z s) * (↑(z s) * inner ℝ u u) - 1 * (↑(z s) * inner ℝ u u)
        have : (0 : ℝ) ≤ z s * z s - z s := by exact_mod_cast (by nlinarith [Int.le_self_sq (z s)] : 0 ≤ z s * z s - z s)
        nlinarith [mul_nonneg this h0.le]
      --> e : ¬s = t  ⊢ 0 ≤ ↑(z s) * (↑(z t) * inner ℝ u u) - 0 * (↑(z t) * inner ℝ u u)
      · nlinarith [mul_nonneg (nonneg_of_mul_nonneg_left h1 h0) h2]
    | succ j ih =>
      --> ih : ∀ (k : ℕ), k + j = n → ∀ (u : Fock), (∀ (t : ℕ), ∃ z, Qo m k t u = ↑z • u) → 0 ≤ inner ℝ (Qo m n t u) (Qo m n s u) - δ s t * inner ℝ u (Qo m n t u)
      --> ⊢ ∀ (k : ℕ), k + (j + 1) = n → …
      intro k hk u h
      --> k : ℕ;  hk : k + (j + 1) = n;  u : Fock;  h : ∀ (t : ℕ), ∃ z, Qo m k t u = ↑z • u
      choose z hz using h
      --> z : ℕ → ℤ;  hz : ∀ (t : ℕ), Qo m k t u = ↑(z t) • u
      have hn : k < n := by omega
      have z2 : ∀ w : Fock, w = -w → w = 0 := fun w hw => by
        --> w : Fock;  hw : w = -w  ⊢ w = 0
        have : (2 : ℝ) • w = 0 := by rw [two_smul]; /-> ⊢ w + w = 0 -/ exact eq_neg_iff_add_eq_zero.1 hw
        simpa using this
      have A := ih (k + 1) (by omega) (m.a k u) fun t => ⟨z t - if σ k = t then 1 else 0, by
        --> ih : ∀ (k : ℕ), k + j = n → ∀ (u : Fock), … → 0 ≤ inner ℝ (Qo m n t✝ u) (Qo m n s u) - δ s t✝ * inner ℝ u (Qo m n t✝ u)
        --> ⊢ Qo m (k + 1) t ((m.a k) u) = ↑(z t - if σ k = t then 1 else 0) • (m.a k) u
        rw [Qo_succ, Qo_a, hz, z2 _ (m.aa k k u)]; simp only [lt_irrefl, if_false, map_smul, map_zero, dl_eq]; push_cast; /-> ⊢ ↑(z t) • (m.a k) u - (if σ k = t then 1 else 0) • (m.a k) u - (if σ k = t then 1 else 0) • 0 = (↑(z t) - if σ k = t then 1 else 0) • (m.a k) u -/ module⟩
      --> A : 0 ≤ inner ℝ (Qo m n t ((m.a k) u)) (Qo m n s ((m.a k) u)) - δ s t * inner ℝ ((m.a k) u) (Qo m n t ((m.a k) u))
      have B := ih (k + 1) (by omega) (m.c k u) fun t => ⟨z t, by
        --> ih : ∀ (k : ℕ), k + j = n → ∀ (u : Fock), … → 0 ≤ inner ℝ (Qo m n t✝ u) (Qo m n s u) - δ s t✝ * inner ℝ u (Qo m n t✝ u)
        --> A : 0 ≤ inner ℝ (Qo m n t✝ ((m.a k) u)) (Qo m n s ((m.a k) u)) - δ s t✝ * inner ℝ ((m.a k) u) (Qo m n t✝ ((m.a k) u))
        --> ⊢ Qo m (k + 1) t ((m.c k) u) = ↑(z t) • (m.c k) u
        rw [Qo_succ, Qo_c, hz, m.ac, map_sub, z2 _ (m.cc k k _), dl_eq k k]; simp only [lt_irrefl, if_false, if_true, map_smul]; /-> ⊢ ↑(z t) • (m.c k) u + δ (σ k) t • (m.c k) u - δ (σ k) t • (1 • (m.c k) u - 0) = ↑(z t) • (m.c k) u -/ module⟩
      --> B : 0 ≤ inner ℝ (Qo m n t ((m.c k) u)) (Qo m n s ((m.c k) u)) - δ s t * inner ℝ ((m.c k) u) (Qo m n t ((m.c k) u))
      simp only [Qo_a, Qo_c, hn, if_true, zero_smul, sub_zero, add_zero, cc_inner, dl_eq k k] at A B
      --> A : 0 ≤ inner ℝ ((m.a k) (Qo m n t u)) ((m.a k) (Qo m n s u)) - δ s t * inner ℝ ((m.a k) u) ((m.a k) (Qo m n t u))
      --> B : 0 ≤ 1 * inner ℝ (Qo m n t u) (Qo m n s u) - inner ℝ ((m.a k) (Qo m n t u)) ((m.a k) (Qo m n s u)) - δ s t * (1 * inner ℝ u (Qo m n t u) - inner ℝ ((m.a k) u) ((m.a k) (Qo m n t u)))
      linarith
  exact key n 0 (by simp) _ fun t => ⟨count t, by simp [Qo, m.total_Ψ]⟩

def Cm (n t p q : ℕ) : ℝ := (count t - δ (σ q) t) * m.γ p q - ∑ r ∈ range n, δ (σ r) t * m.Γ p r q r
def Qm (n t : ℕ) : ℝ := count t - ∑ r ∈ range n, δ (σ r) t * m.γ r r

lemma Cm_eq (n t p q) : inner ℝ (m.a p m.Ψ) (Qo m n t (m.a q m.Ψ)) = Cm m n t p q := by
  simp only [Qo_inner, m.total_a, m.total_Ψ, map_smul, inner_sub_right, inner_smul_right, Cm, SpinOrbitals.γ, SpinOrbitals.Γ]; /-> ⊢ ↑(count t) * inner ℝ ((m.a p) m.Ψ) ((m.a q) m.Ψ) - δ (σ q) t * inner ℝ ((m.a p) m.Ψ) ((m.a q) m.Ψ) - ∑ r ∈ range n, δ (σ r) t * inner ℝ ((m.a r) ((m.a p) m.Ψ)) ((m.a r) ((m.a q) m.Ψ)) = (↑(count t) - δ (σ q) t) * inner ℝ ((m.a p) m.Ψ) ((m.a q) m.Ψ) - ∑ r ∈ range n, δ (σ r) t * inner ℝ ((m.a r) ((m.a p) m.Ψ)) ((m.a r) ((m.a q) m.Ψ)) -/ ring
lemma Qm_eq (n t) : inner ℝ m.Ψ (Qo m n t m.Ψ) = Qm m n t := by
  simp only [Qo_inner, m.total_Ψ, inner_smul_right, Qm, SpinOrbitals.γ, m.normal, mul_one]
lemma Cm_eq' {n q} (t p) (h : q < n) : inner ℝ (m.a p m.Ψ) (m.a q (Qo m n t m.Ψ)) = Cm m n t p q := by
  rw [← Cm_eq, Qo_a]; /-> ⊢ … = inner ℝ ((m.a p) m.Ψ) ((m.a q) (Qo m n t m.Ψ) - (if q < n then 0 else δ (σ q) t) • (m.a q) m.Ψ) -/ simp [h]
lemma Cm_comm (n t p q) : Cm m n t p q = Cm m n t q p := by
  rw [← Cm_eq, ← Cm_eq, Qo_inner, Qo_inner, ← m.total_symm]; /-> ⊢ inner ℝ ((m.total t) ((m.a p) m.Ψ)) ((m.a q) m.Ψ) - ∑ r ∈ range n, δ (σ r) t * inner ℝ ((m.a r) ((m.a p) m.Ψ)) ((m.a r) ((m.a q) m.Ψ)) = inner ℝ ((m.a q) m.Ψ) ((m.total t) ((m.a p) m.Ψ)) - ∑ r ∈ range n, δ (σ r) t * inner ℝ ((m.a r) ((m.a q) m.Ψ)) ((m.a r) ((m.a p) m.Ψ)) -/ simp only [real_inner_comm]

lemma Bm_psd (n t) : psd n fun p q => δ p q * Qm m n t - Cm m n t p q := fun x => by
  refine (Qo_psd m n t n (fun p => m.c p m.Ψ) x).trans_eq (sum_congr rfl fun p hp => sum_congr rfl fun q hq => ?_)
  --> p : ℕ;  hp : p ∈ range n;  q : ℕ;  hq : q ∈ range n
  --> ⊢ x p * (fun i j => inner ℝ ((m.c i) m.Ψ) (Qo m n t ((m.c j) m.Ψ))) p q * x q = x p * … p q * x q
  simp only [Qo_c, mem_range.1 hq, if_true, zero_smul, add_zero, cc_inner, Qm_eq, Cm_eq' m t q (mem_range.1 hp), Cm_comm m n t q]

lemma Nm_pos (n s t) : 0 ≤ (count s - δ s t) * Qm m n t - ∑ p ∈ range n, δ (σ p) s * Cm m n t p p := by
  refine (Qo_N m n s t).trans_eq ?_
  --> ⊢ inner ℝ (Qo m n t m.Ψ) (Qo m n s m.Ψ) - δ s t * inner ℝ m.Ψ (Qo m n t m.Ψ) = …
  rw [Qm_eq, Qo_inner, m.total_Ψ, inner_smul_right, real_inner_comm, Qm_eq, sum_congr rfl fun p hp => by rw [real_inner_comm, Cm_eq' m t p (mem_range.1 hp)]]
  --> ⊢ ↑(count s) * Qm m n t - … - δ s t * Qm m n t = (↑(count s) - δ s t) * Qm m n t - ∑ p ∈ range n, δ (σ p) s * Cm m n t p p
  ring

def flipO (ε : ℕ → ℝ) (h : ∀ p, ε p * ε p = 1) : SpinOrbitals σ count where
  Ψ := m.Ψ
  a p := ε p • m.a p
  c p := ε p • m.c p
  total := m.total
  normal := m.normal
  adjoint p u w := by simp only [LinearMap.smul_apply, real_inner_smul_left, inner_smul_right, m.adjoint]
  aa p q u := by simp only [LinearMap.smul_apply, map_smul]; rw [m.aa p q]; /-> ⊢ ε q • ε p • -(m.a q) ((m.a p) u) = -(ε p • ε q • (m.a q) ((m.a p) u)) -/ module
  cc p q u := by simp only [LinearMap.smul_apply, map_smul]; rw [m.cc p q]; /-> ⊢ ε q • ε p • -(m.c q) ((m.c p) u) = -(ε p • ε q • (m.c q) ((m.c p) u)) -/ module
  ac p q u := by
    --> ⊢ (ε p • m.a p) ((ε q • m.c q) u) = δ p q • u - (ε q • m.c q) ((ε p • m.a p) u)
    simp only [LinearMap.smul_apply, map_smul, m.ac, dl_eq, smul_smul]
    --> ⊢ (ε q * ε p) • ((if p = q then 1 else 0) • u - (m.c q) ((m.a p) u)) = (if p = q then 1 else 0) • u - (ε p * ε q) • (m.c q) ((m.a p) u)
    split_ifs with e
    --> e : p = q  ⊢ (ε q * ε p) • (1 • u - (m.c q) ((m.a p) u)) = 1 • u - (ε p * ε q) • (m.c q) ((m.a p) u)
    · subst e; /-> ⊢ (ε p * ε p) • (1 • u - (m.c p) ((m.a p) u)) = 1 • u - (ε p * ε p) • (m.c p) ((m.a p) u) -/ simp [h]
    --> e : ¬p = q  ⊢ (ε q * ε p) • (0 • u - (m.c q) ((m.a p) u)) = 0 • u - (ε p * ε q) • (m.c q) ((m.a p) u)
    · module
  total_symm := m.total_symm
  total_Ψ := m.total_Ψ
  total_a s p u := by simp only [LinearMap.smul_apply, map_smul, m.total_a]; /-> ⊢ ε p • ((m.a p) ((m.total s) u) - δ (σ p) s • (m.a p) u) = ε p • (m.a p) ((m.total s) u) - δ (σ p) s • ε p • (m.a p) u -/ module
  total_c s p u := by simp only [LinearMap.smul_apply, map_smul, m.total_c]; /-> ⊢ ε p • ((m.c p) ((m.total s) u) + δ (σ p) s • (m.c p) u) = ε p • (m.c p) ((m.total s) u) + δ (σ p) s • ε p • (m.c p) u -/ module
  le_total s I u hI := by simpa only [LinearMap.smul_apply, real_inner_smul_left, inner_smul_right, ← mul_assoc, h, one_mul] using m.le_total s I u hI

def E1 (n : ℕ) (k : ℕ → ℕ → ℝ) : ℝ := ∑ p ∈ range n, ∑ q ∈ range n, k p q * m.γ p q
def E2 (n : ℕ) (K : ℕ → ℕ → ℕ → ℕ → ℝ) : ℝ := ∑ p ∈ range n, ∑ q ∈ range n, ∑ r ∈ range n, ∑ s ∈ range n, K p q r s * m.Γ p q r s
def Valid (σ count : ℕ → ℕ) (n : ℕ) (c : ℝ) (k : ℕ → ℕ → ℝ) (K : ℕ → ℕ → ℕ → ℕ → ℝ) : Prop :=
  ∀ m : SpinOrbitals σ count, 0 ≤ c + E1 m n k + E2 m n K

variable {n : ℕ} {c c' : ℝ} {k k' : ℕ → ℕ → ℝ} {K K' : ℕ → ℕ → ℕ → ℕ → ℝ}
lemma Valid.add (h : Valid σ count n c k K) (h' : Valid σ count n c' k' K') :
    Valid σ count n (c + c') (fun p q => k p q + k' p q) (fun p q r s => K p q r s + K' p q r s) := fun m => by
  --> ⊢ 0 ≤ (c + c' + E1 m n fun p q => k p q + k' p q) + E2 m n fun p q r s => K p q r s + K' p q r s
  have := add_nonneg (h m) (h' m)
  --> this : 0 ≤ c + E1 m n k + E2 m n K + (c' + E1 m n k' + E2 m n K')
  simp only [E1, E2, add_mul, sum_add_distrib] at this ⊢; linarith
lemma Valid.congr (h : Valid σ count n c k K) (h0 : c = c') (h1 : ∀ p q, k p q = k' p q) (h2 : ∀ p q r s, K p q r s = K' p q r s) :
    Valid σ count n c' k' K' := fun m => by simpa only [E1, E2, h0, h1, h2] using h m

lemma Valid.guard (h : Valid σ count n c k K) (l : ℕ → ℕ) : Valid σ count n c (fun p q => if (l p + l q) % 2 = 0 then k p q else 0)
    (fun p q r s => if (l p + l q + l r + l s) % 2 = 0 then K p q r s else 0) := fun m => by
  --> ⊢ 0 ≤ (c + E1 m n fun p q => if (l p + l q) % 2 = 0 then k p q else 0) + E2 m n fun p q r s => if (l p + l q + l r + l s) % 2 = 0 then K p q r s else 0
  have := add_nonneg (h m) (h (flipO m (fun p => (-1) ^ l p) fun p => by rw [← mul_pow]; /-> p : ℕ  ⊢ (-1 * -1) ^ l p = 1 -/ simp))
  --> this : 0 ≤ c + E1 m n k + E2 m n K + (c + E1 (flipO m (fun p => (-1) ^ l p) ⋯) n k + E2 (flipO m (fun p => (-1) ^ l p) ⋯) n K)
  have e : ∀ (j : ℕ) (x y : ℝ), (if j % 2 = 0 then x else 0) * y = 2⁻¹ * (x * y) + 2⁻¹ * (x * ((-1) ^ j * y)) := fun j x y => by
    --> j : ℕ;  x y : ℝ  ⊢ (if j % 2 = 0 then x else 0) * y = 2⁻¹ * (x * y) + 2⁻¹ * (x * ((-1) ^ j * y))
    rw [neg_one_pow_eq_pow_mod_two]; rcases Nat.mod_two_eq_zero_or_one j with h | h <;> simp [h]; /-> h : j % 2 = 0  ⊢ x * y = 2⁻¹ * (x * y) + 2⁻¹ * (x * y) -/ ring
  have e1 : ∀ h p q, (flipO m (fun p => (-1) ^ l p) h).γ p q = (-1) ^ (l p + l q) * m.γ p q := fun h p q => by
    --> h : ∀ (p : ℕ), (-1) ^ l p * (-1) ^ l p = 1;  p q : ℕ
    --> ⊢ (flipO m (fun p => (-1) ^ l p) h).γ p q = (-1) ^ (l p + l q) * m.γ p q
    simp only [SpinOrbitals.γ, flipO, LinearMap.smul_apply, real_inner_smul_left, inner_smul_right]; /-> ⊢ (-1) ^ l q * ((-1) ^ l p * inner ℝ ((m.a p) m.Ψ) ((m.a q) m.Ψ)) = (-1) ^ (l p + l q) * inner ℝ ((m.a p) m.Ψ) ((m.a q) m.Ψ) -/ ring
  have e2 : ∀ h p q r s, (flipO m (fun p => (-1) ^ l p) h).Γ p q r s = (-1) ^ (l p + l q + l r + l s) * m.Γ p q r s := fun h p q r s => by
    --> h : ∀ (p : ℕ), (-1) ^ l p * (-1) ^ l p = 1;  p q r s : ℕ
    --> ⊢ (flipO m (fun p => (-1) ^ l p) h).Γ p q r s = (-1) ^ (l p + l q + l r + l s) * m.Γ p q r s
    simp only [SpinOrbitals.Γ, flipO, LinearMap.smul_apply, map_smul, real_inner_smul_left, inner_smul_right]; /-> ⊢ (-1) ^ l r * ((-1) ^ l s * ((-1) ^ l p * ((-1) ^ l q * inner ℝ ((m.a q) ((m.a p) m.Ψ)) ((m.a s) ((m.a r) m.Ψ))))) = (-1) ^ (l p + l q + l r + l s) * inner ℝ ((m.a q) ((m.a p) m.Ψ)) ((m.a s) ((m.a r) m.Ψ)) -/ ring
  simp only [E1, E2, e, e1, e2, sum_add_distrib, ← mul_sum] at this ⊢; linarith

def GramK (Z : ℕ → ℕ → ℝ) : Prop := ∃ (S : Finset (ℕ × ℕ)) (F : ℕ → ℕ × ℕ → ℝ), ∀ u v, Z u v = ∑ k ∈ S, F u k * F v k
variable {Z : ℕ → ℕ → ℝ}
lemma GramK.comp (h : GramK Z) (e : ℕ → ℕ) : GramK fun u v => Z (e u) (e v) :=
  let ⟨S, F, h⟩ := h; ⟨S, fun u => F (e u), fun _ _ => h _ _⟩
lemma GramK.symm (h : GramK Z) (u v) : Z u v = Z v u := by
  obtain ⟨S, F, h⟩ := h; simp only [h, mul_comm]
lemma GramK.diag (h : GramK Z) (u) : 0 ≤ Z u u := by
  obtain ⟨S, F, h⟩ := h; rw [h]; /-> S : Finset (ℕ × ℕ);  F : ℕ → ℕ × ℕ → ℝ;  h : ∀ (u v : ℕ), Z u v = ∑ k ∈ S, F u k * F v k  ⊢ 0 ≤ ∑ k ∈ S, F u k * F u k -/ exact sum_nonneg fun _ _ => mul_self_nonneg _
lemma GramK.pos (h : GramK Z) {ι : Type} (s : Finset ι) (e : ι → ℕ) {M : ι → ι → ℝ} (hM : ∀ x : ι → ℝ, 0 ≤ ∑ i ∈ s, ∑ j ∈ s, x i * M i j * x j) :
    0 ≤ ∑ i ∈ s, ∑ j ∈ s, Z (e i) (e j) * M i j := by
  obtain ⟨S, F, h⟩ := h
  --> S : Finset (ℕ × ℕ);  F : ℕ → ℕ × ℕ → ℝ;  h : ∀ (u v : ℕ), Z u v = ∑ k ∈ S, F u k * F v k
  refine (sum_nonneg (s := S) fun k _ => hM fun i => F (e i) k).trans_eq ?_
  --> ⊢ ∑ i ∈ S, ∑ i_1 ∈ s, ∑ j ∈ s, F (e i_1) i * M i_1 j * F (e j) i = ∑ i ∈ s, ∑ j ∈ s, Z (e i) (e j) * M i j
  rw [sum_comm]; refine sum_congr rfl fun i _ => ?_
  --> i : ι;  x✝ : i ∈ s
  --> ⊢ ∑ x ∈ S, ∑ j ∈ s, F (e i) x * M i j * F (e j) x = ∑ j ∈ s, Z (e i) (e j) * M i j
  rw [sum_comm]; refine sum_congr rfl fun j _ => ?_
  --> j : ι;  x✝ : j ∈ s  ⊢ ∑ x ∈ S, F (e i) x * M i j * F (e j) x = Z (e i) (e j) * M i j
  rw [h, sum_mul]; /-> ⊢ ∑ x ∈ S, F (e i) x * M i j * F (e j) x = ∑ i_1 ∈ S, F (e i) i_1 * F (e j) i_1 * M i j -/ exact sum_congr rfl fun k _ => by ring
lemma GramK.inner (h : GramK Z) {ι : Type} (s : Finset ι) (e : ι → ℕ) (v : ι → Fock) : 0 ≤ ∑ i ∈ s, ∑ j ∈ s, Z (e i) (e j) * inner ℝ (v i) (v j) :=
  h.pos s e fun x => by
    --> ⊢ 0 ≤ ∑ i ∈ s, ∑ j ∈ s, x i * Inner.inner ℝ (v i) (v j) * x j
    refine (real_inner_self_nonneg (x := ∑ i ∈ s, x i • v i)).trans_eq ?_
    --> ⊢ Inner.inner ℝ (∑ i ∈ s, x i • v i) (∑ i ∈ s, x i • v i) = …
    rw [sum_inner]; simp only [inner_sum, real_inner_smul_left, inner_smul_right]
    --> ⊢ ∑ x_1 ∈ s, ∑ x_2 ∈ s, x x_2 * (x x_1 * Inner.inner ℝ (v x_1) (v x_2)) = …
    exact sum_congr rfl fun i _ => sum_congr rfl fun j _ => by ring

lemma sum_dl {p : ℕ} (hp : p ∈ range n) (f : ℕ → ℝ) : ∑ q ∈ range n, δ p q * f q = f p := by
  simp only [dl_eq, ite_mul, one_mul, zero_mul, sum_ite_eq, hp, if_true]
lemma rot3 (f : ℕ → ℕ → ℕ → ℝ) : ∑ t ∈ range n, ∑ p ∈ range n, ∑ q ∈ range n, f t p q = ∑ p ∈ range n, ∑ q ∈ range n, ∑ t ∈ range n, f t p q := by
  rw [sum_comm]; exact sum_congr rfl fun _ _ => sum_comm
lemma swap3 (f : ℕ → ℕ → ℕ → ℝ) : ∑ p ∈ range n, ∑ t ∈ range n, ∑ q ∈ range n, f p t q = ∑ p ∈ range n, ∑ q ∈ range n, ∑ t ∈ range n, f p t q :=
  sum_congr rfl fun _ _ => sum_comm

lemma valid_G (h : GramK Z) (e : ℕ → ℕ → ℕ) (o : ℕ) : Valid σ count n (Z o o)
    (fun p q => ∑ t ∈ range n, Z (e p t) (e q t) + (Z (e p q) o + Z o (e p q))) (fun p q r s => -Z (e p s) (e r q)) := fun m => by
  --> ⊢ 0 ≤ (Z o o + E1 m n fun p q => ∑ t ∈ range n, Z (e p t) (e q t) + (Z (e p q) o + Z o (e p q))) + E2 m n fun p q r s => -Z (e p s) (e r q)
  refine (h.inner (insertNone (range n ×ˢ range n)) (fun i => i.elim o fun i => e i.1 i.2) (fun i => i.elim m.Ψ fun i => m.c i.2 (m.a i.1 m.Ψ))).trans_eq ?_
  --> ⊢ ∑ i ∈ insertNone (range n ×ˢ range n), ∑ j ∈ insertNone (range n ×ˢ range n), Z (i.elim o fun i => e i.1 i.2) (j.elim o fun i => e i.1 i.2) * inner ℝ (i.elim m.Ψ fun i => (m.c i.2) ((m.a i.1) m.Ψ)) (j.elim m.Ψ fun i => (m.c i.2) ((m.a i.1) m.Ψ)) = …
  have g1 : ∀ p q, inner ℝ (m.c q (m.a p m.Ψ)) m.Ψ = m.γ p q := fun p q => m.adjoint ..
  have g2 : ∀ p q, inner ℝ m.Ψ (m.c q (m.a p m.Ψ)) = m.γ p q := fun p q => by rw [real_inner_comm, g1]
  have a1 : ∑ p ∈ range n, ∑ q ∈ range n, ∑ r ∈ range n, ∑ s ∈ range n, Z (e p q) (e r s) * (δ q s * m.γ p r) = ∑ p ∈ range n, ∑ q ∈ range n, ∑ t ∈ range n, Z (e p t) (e q t) * m.γ p q := by
    rw [swap3]; /-> ⊢ ∑ p ∈ range n, ∑ q ∈ range n, ∑ t ∈ range n, ∑ s ∈ range n, Z (e p t) (e q s) * (δ t s * m.γ p q) = … -/ simp +contextual only [mul_left_comm _ (δ _ _), sum_dl]
  have a2 : ∑ p ∈ range n, ∑ q ∈ range n, ∑ r ∈ range n, ∑ s ∈ range n, Z (e p q) (e r s) * m.Γ p s r q = ∑ p ∈ range n, ∑ q ∈ range n, ∑ r ∈ range n, ∑ s ∈ range n, Z (e p s) (e r q) * m.Γ p q r s :=
    sum_congr rfl fun p _ => by rw [rot3, sum_comm]
  simp only [sum_insertNone, Option.elim, sum_product, m.normal, g1, g2, m.G, E1, E2, mul_sub, add_mul, sum_mul, neg_mul, sum_neg_distrib, sum_add_distrib, sum_sub_distrib]
  linarith

lemma valid_Q (h : GramK Z) (e : ℕ → ℕ → ℕ) : Valid σ count n (∑ p ∈ range n, ∑ q ∈ range n, (Z (e p q) (e p q) - Z (e p q) (e q p)))
    (fun p q => ∑ t ∈ range n, (Z (e t p) (e q t) + Z (e p t) (e t q) - Z (e t p) (e t q) - Z (e p t) (e q t))) (fun p q r s => Z (e p q) (e r s)) := fun m => by
  --> ⊢ 0 ≤ (∑ p ∈ range n, ∑ q ∈ range n, (Z (e p q) (e p q) - Z (e p q) (e q p)) + E1 m n fun p q => ∑ t ∈ range n, (Z (e t p) (e q t) + Z (e p t) (e t q) - Z (e t p) (e t q) - Z (e p t) (e q t))) + E2 m n fun p q r s => Z (e p q) (e r s)
  refine (h.inner (range n ×ˢ range n) (fun i => e i.1 i.2) (fun i => m.c i.1 (m.c i.2 m.Ψ))).trans_eq ?_
  --> ⊢ ∑ i ∈ range n ×ˢ range n, ∑ j ∈ range n ×ˢ range n, Z (e i.1 i.2) (e j.1 j.2) * inner ℝ ((m.c i.1) ((m.c i.2) m.Ψ)) ((m.c j.1) ((m.c j.2) m.Ψ)) = …
  have a : ∀ p ∈ range n, ∀ q ∈ range n, ∑ r ∈ range n, ∑ s ∈ range n, Z (e p q) (e r s) * inner ℝ (m.c p (m.c q m.Ψ)) (m.c r (m.c s m.Ψ)) =
      (Z (e p q) (e p q) - Z (e p q) (e q p)) + ∑ r ∈ range n, (Z (e p q) (e r p) - Z (e p q) (e p r)) * m.γ q r + ∑ r ∈ range n, (Z (e p q) (e q r) - Z (e p q) (e r q)) * m.γ p r
        + ∑ r ∈ range n, ∑ s ∈ range n, Z (e p q) (e r s) * m.Γ p q r s := fun p hp q hq => by
    --> p : ℕ;  hp : p ∈ range n;  q : ℕ;  hq : q ∈ range n
    --> ⊢ ∑ r ∈ range n, ∑ s ∈ range n, Z (e p q) (e r s) * inner ℝ ((m.c p) ((m.c q) m.Ψ)) ((m.c r) ((m.c s) m.Ψ)) = Z (e p q) (e p q) - Z (e p q) (e q p) + ∑ r ∈ range n, (Z (e p q) (e r p) - Z (e p q) (e p r)) * m.γ q r + ∑ r ∈ range n, (Z (e p q) (e q r) - Z (e p q) (e r q)) * m.γ p r + ∑ r ∈ range n, ∑ s ∈ range n, Z (e p q) (e r s) * m.Γ p q r s
    have : ∀ r s, Z (e p q) (e r s) * inner ℝ (m.c p (m.c q m.Ψ)) (m.c r (m.c s m.Ψ)) = δ p r * (δ q s * Z (e p q) (e r s)) - δ q r * (δ p s * Z (e p q) (e r s))
        - δ p r * (Z (e p q) (e r s) * m.γ q s) - δ q s * (Z (e p q) (e r s) * m.γ p r) + δ p s * (Z (e p q) (e r s) * m.γ q r) + δ q r * (Z (e p q) (e r s) * m.γ p s) + Z (e p q) (e r s) * m.Γ p q r s := fun r s => by
      --> r s : ℕ
      --> ⊢ … = δ p r * (δ q s * Z (e p q) (e r s)) - δ q r * (δ p s * Z (e p q) (e r s)) - δ p r * (Z (e p q) (e r s) * m.γ q s) - δ q s * (Z (e p q) (e r s) * m.γ p r) + δ p s * (Z (e p q) (e r s) * m.γ q r) + δ q r * (Z (e p q) (e r s) * m.γ p s) + Z (e p q) (e r s) * m.Γ p q r s
      rw [m.Q, m.γ_comm s q, m.γ_comm r p, m.γ_comm r q, m.γ_comm s p, m.Γ_comm r s p q]; /-> ⊢ Z (e p q) (e r s) * (δ p r * δ q s - δ p s * δ q r - δ p r * m.γ q s - δ q s * m.γ p r + δ p s * m.γ q r + δ q r * m.γ p s + m.Γ p q r s) = … -/ ring
    simp only [this, sum_add_distrib, sum_sub_distrib, ← mul_sum, sum_dl hp, sum_dl hq, sub_mul]; ring
  simp only [sum_product]
  --> ⊢ ∑ x ∈ range n, ∑ x_1 ∈ range n, ∑ x_2 ∈ range n, ∑ x_3 ∈ range n, Z (e x x_1) (e x_2 x_3) * inner ℝ ((m.c x) ((m.c x_1) m.Ψ)) ((m.c x_2) ((m.c x_3) m.Ψ)) = …
  rw [sum_congr rfl fun p hp => sum_congr rfl (a p hp)]
  --> ⊢ ∑ p ∈ range n, ∑ x ∈ range n, (Z (e p x) (e p x) - Z (e p x) (e x p) + ∑ r ∈ range n, (Z (e p x) (e r p) - Z (e p x) (e p r)) * m.γ x r + ∑ r ∈ range n, (Z (e p x) (e x r) - Z (e p x) (e r x)) * m.γ p r + ∑ r ∈ range n, ∑ s ∈ range n, Z (e p x) (e r s) * m.Γ p x r s) = …
  simp only [sum_add_distrib]
  rw [rot3 fun p q r => (Z (e p q) (e r p) - Z (e p q) (e p r)) * m.γ q r, swap3 fun p q r => (Z (e p q) (e q r) - Z (e p q) (e r q)) * m.γ p r]
  simp only [E1, E2, sum_mul, add_mul, sub_mul, sum_add_distrib, sum_sub_distrib]; ring

lemma valid_h (h : GramK Z) : Valid σ count n (∑ p ∈ range n, Z p p) (fun p q => -Z p q) (fun _ _ _ _ => 0) := fun m => by
  --> ⊢ 0 ≤ (∑ p ∈ range n, Z p p + E1 m n fun p q => -Z p q) + E2 m n fun x x_1 x_2 x_3 => 0
  refine (h.inner (range n) id (fun i => m.c i m.Ψ)).trans_eq ?_
  --> ⊢ ∑ i ∈ range n, ∑ j ∈ range n, Z (id i) (id j) * inner ℝ ((m.c i) m.Ψ) ((m.c j) m.Ψ) = …
  have : ∀ p q, Z p q * inner ℝ (m.c p m.Ψ) (m.c q m.Ψ) = δ p q * Z p q + -Z p q * m.γ p q := fun p q => by
    --> p q : ℕ  ⊢ Z p q * inner ℝ ((m.c p) m.Ψ) ((m.c q) m.Ψ) = δ p q * Z p q + -Z p q * m.γ p q
    rw [cc_inner, m.normal, m.γ_comm, SpinOrbitals.γ]; /-> ⊢ Z p q * (δ p q * 1 - inner ℝ ((m.a q) m.Ψ) ((m.a p) m.Ψ)) = δ p q * Z p q + -Z p q * inner ℝ ((m.a q) m.Ψ) ((m.a p) m.Ψ) -/ ring
  simp +contextual only [id, this, sum_add_distrib, sum_dl, E1, E2, zero_mul, sum_const_zero, add_zero]

lemma Cm_sum (t) (Z : ℕ → ℕ → ℝ) : ∑ p ∈ range n, ∑ q ∈ range n, Z p q * Cm m n t p q =
    E1 m n (fun p q => Z p q * (count t - δ (σ q) t)) - E2 m n fun p q r s => δ q s * (δ (σ q) t * Z p r) := by
  simp +contextual only [E2, mul_assoc, sum_dl]
  --> ⊢ … = … - ∑ x ∈ range n, ∑ x_1 ∈ range n, ∑ x_2 ∈ range n, δ (σ x_1) t * (Z x x_2 * m.Γ x x_1 x_2 x_1)
  rw [swap3]; /-> ⊢ … = … - ∑ p ∈ range n, ∑ q ∈ range n, ∑ t_1 ∈ range n, δ (σ t_1) t * (Z p q * m.Γ p t_1 q t_1) -/ simp only [E1, Cm, mul_assoc, ← sum_sub_distrib, mul_left_comm (δ _ _), ← mul_sum, ← mul_sub]
lemma Qm_sum (t) (z : ℝ) : z * Qm m n t = z * count t - E1 m n (fun p q => δ p q * (z * δ (σ p) t)) := by
  simp +contextual only [E1, mul_assoc, sum_dl]
  --> ⊢ z * Qm m n t = z * ↑(count t) - ∑ x ∈ range n, z * (δ (σ x) t * m.γ x x)
  simp only [Qm, mul_sub, mul_sum]

lemma valid_C (h : GramK Z) (t) : Valid σ count n 0 (fun p q => Z p q * (count t - δ (σ q) t)) (fun p q r s => -(δ q s * (δ (σ q) t * Z p r))) := fun m => by
  --> ⊢ 0 ≤ (0 + E1 m n fun p q => Z p q * (↑(count t) - δ (σ q) t)) + E2 m n fun p q r s => -(δ q s * (δ (σ q) t * Z p r))
  have := h.pos (range n) id (Qo_psd m n t n fun p => m.a p m.Ψ)
  --> this : 0 ≤ ∑ i ∈ range n, ∑ j ∈ range n, Z (id i) (id j) * inner ℝ ((m.a i) m.Ψ) (Qo m n t ((m.a j) m.Ψ))
  simp only [id, Cm_eq, Cm_sum] at this
  --> this : 0 ≤ (E1 m n fun p q => Z p q * (↑(count t) - δ (σ q) t)) - E2 m n fun p q r s => δ q s * (δ (σ q) t * Z p r)
  simp only [E2, neg_mul, sum_neg_distrib] at this ⊢; /-> this : 0 ≤ … - ∑ x ∈ range n, ∑ x_1 ∈ range n, ∑ x_2 ∈ range n, ∑ x_3 ∈ range n, δ x_1 x_3 * (δ (σ x_1) t * Z x x_2) * m.Γ x x_1 x_2 x_3  ⊢ 0 ≤ … + -∑ x ∈ range n, ∑ x_1 ∈ range n, ∑ x_2 ∈ range n, ∑ x_3 ∈ range n, δ x_1 x_3 * (δ (σ x_1) t * Z x x_2) * m.Γ x x_1 x_2 x_3 -/ linarith

lemma valid_of {z : ℝ} {t} (h : ∀ m : SpinOrbitals σ count, 0 ≤ z * Qm m n t - ∑ p ∈ range n, ∑ q ∈ range n, Z p q * Cm m n t p q) :
    Valid σ count n (z * count t) (fun p q => -(δ p q * (z * δ (σ p) t)) + -(Z p q * (count t - δ (σ q) t))) (fun p q r s => δ q s * (δ (σ q) t * Z p r)) := fun m => by
  --> ⊢ 0 ≤ (z * ↑(count t) + E1 m n fun p q => -(δ p q * (z * δ (σ p) t)) + -(Z p q * (↑(count t) - δ (σ q) t))) + E2 m n fun p q r s => δ q s * (δ (σ q) t * Z p r)
  have := h m
  --> this : 0 ≤ z * Qm m n t - ∑ p ∈ range n, ∑ q ∈ range n, Z p q * Cm m n t p q
  rw [Cm_sum, Qm_sum] at this
  --> this : 0 ≤ (z * ↑(count t) - E1 m n fun p q => δ p q * (z * δ (σ p) t)) - ((E1 m n fun p q => Z p q * (↑(count t) - δ (σ q) t)) - E2 m n fun p q r s => δ q s * (δ (σ q) t * Z p r))
  simp only [E1, add_mul, sum_add_distrib, neg_mul, sum_neg_distrib] at this ⊢; /-> this : 0 ≤ z * ↑(count t) - ∑ x ∈ range n, ∑ x_1 ∈ range n, δ x x_1 * (z * δ (σ x) t) * m.γ x x_1 - (∑ x ∈ range n, ∑ x_1 ∈ range n, Z x x_1 * (↑(count t) - δ (σ x_1) t) * m.γ x x_1 - …)  ⊢ 0 ≤ z * ↑(count t) + (-∑ x ∈ range n, ∑ x_1 ∈ range n, δ x x_1 * (z * δ (σ x) t) * m.γ x x_1 + -∑ x ∈ range n, ∑ x_1 ∈ range n, Z x x_1 * (↑(count t) - δ (σ x_1) t) * m.γ x x_1) + … -/ linarith

lemma valid_B (h : GramK Z) (t) : 0 ≤ (∑ p ∈ range n, Z p p) * Qm m n t - ∑ p ∈ range n, ∑ q ∈ range n, Z p q * Cm m n t p q := by
  refine (h.pos (range n) id (Bm_psd m n t)).trans_eq ?_
  --> ⊢ ∑ i ∈ range n, ∑ j ∈ range n, Z (id i) (id j) * (δ i j * Qm m n t - Cm m n t i j) = …
  simp +contextual only [id, mul_sub, sum_sub_distrib, mul_left_comm _ (δ _ _), sum_dl, sum_mul]

lemma valid_N {z : ℝ} (h : 0 ≤ z) (s t) : 0 ≤ (z * (count s - δ s t)) * Qm m n t - ∑ p ∈ range n, ∑ q ∈ range n, (δ p q * (z * δ (σ p) s)) * Cm m n t p q := by
  refine (mul_nonneg h (Nm_pos m n s t)).trans_eq ?_
  --> ⊢ z * ((↑(count s) - δ s t) * Qm m n t - ∑ p ∈ range n, δ (σ p) s * Cm m n t p p) = …
  rw [mul_sub]
  --> ⊢ z * ((↑(count s) - δ s t) * Qm m n t) - z * … = …
  simp +contextual only [mul_assoc, sum_dl, mul_sum]

lemma sum_lower (f : ℕ → ℕ → ℝ) (h : ∀ p, f p p = 0) : ∑ p ∈ range n, ∑ q ∈ range n, f p q = ∑ p ∈ range n, ∑ q ∈ range p, (f p q + f q p) := by
  induction n with
  | zero => simp
  | succ n ih => simp only [sum_range_succ, sum_add_distrib, h] at ih ⊢; linarith

lemma E2_blocks (B : ℕ) (bn : ℕ → ℕ) (bp bq : ℕ → ℕ → ℕ) (R : ℕ → ℕ → ℕ → ℕ → ℝ) (bl : ℕ → ℕ → ℕ) (hs : ∀ p q, bl p q = bl q p)
    (hsum : ∀ f : ℕ → ℕ → ℝ, ∑ p ∈ range n, ∑ q ∈ range p, f p q = ∑ b ∈ range B, ∑ i ∈ range (bn b), f (bp b i) (bq b i))
    (hb : ∀ b ∈ range B, ∀ i ∈ range (bn b), bl (bp b i) (bq b i) = b)
    (hp : ∀ b < B, psd (bn b) fun i j => R (bp b i) (bq b i) (bp b j) (bq b j) - R (bq b i) (bp b i) (bp b j) (bq b j) - R (bp b i) (bq b i) (bq b j) (bp b j) + R (bq b i) (bp b i) (bq b j) (bp b j)) :
    0 ≤ E2 m n fun p q r s => if bl p q = bl r s then R p q r s else 0 := by
  have z1 : ∀ p r s, m.Γ p p r s = 0 := fun p r s => by linarith [m.Γ_swap_left p p r s]
  have z2 : ∀ p q r, m.Γ p q r r = 0 := fun p q r => by linarith [m.Γ_swap_right p q r r]
  have S := fun f h => (sum_lower (n := n) f h).trans (hsum _)
  --> S : ∀ (f : ℕ → ℕ → ℝ), (∀ (p : ℕ), f p p = 0) → ∑ p ∈ range n, ∑ q ∈ range n, f p q = ∑ b ∈ range B, ∑ i ∈ range (bn b), (f (bp b i) (bq b i) + f (bq b i) (bp b i))
  unfold E2
  --> ⊢ 0 ≤ ∑ p ∈ range n, ∑ q ∈ range n, ∑ r ∈ range n, ∑ s ∈ range n, (fun p q r s => …) p q r s * m.Γ p q r s
  rw [sum_congr rfl fun p _ => sum_congr rfl fun q _ => S _ (by simp [z2]), S _ (by simp [z1])]
  refine sum_nonneg fun b hb' => ?_
  --> b : ℕ;  hb' : b ∈ range B  ⊢ (long)
  have hG : psd (bn b) fun i j => m.Γ (bp b i) (bq b i) (bp b j) (bq b j) := Fock.psd_inner _ _
  refine (psd_trace (hp b (mem_range.1 hb')) hG (by intros; apply m.Γ_comm)).trans_eq (sum_congr rfl fun i hi => ?_)
  --> i : ℕ;  hi : i ∈ range (bn b)  ⊢ (long)
  simp only [← sum_add_distrib]
  rw [sum_eq_single_of_mem b hb']
  · refine sum_congr rfl fun j hj => ?_
    --> j : ℕ;  hj : j ∈ range (bn b)  ⊢ (long)
    simp only [hs (bq _ _) (bp _ _), hb b hb' i hi, hb b hb' j hj, if_true]
    have a1 := m.Γ_swap_left (bp b i) (bq b i) (bp b j) (bq b j)
    --> a1 : m.Γ (bp b i) (bq b i) (bp b j) (bq b j) = -m.Γ (bq b i) (bp b i) (bp b j) (bq b j)  ⊢ (long)
    have a2 := m.Γ_swap_left (bp b i) (bq b i) (bq b j) (bp b j)
    --> a2 : m.Γ (bp b i) (bq b i) (bq b j) (bp b j) = -m.Γ (bq b i) (bp b i) (bq b j) (bp b j)  ⊢ (long)
    have a3 := m.Γ_swap_right (bp b i) (bq b i) (bp b j) (bq b j)
    --> a3 : m.Γ (bp b i) (bq b i) (bp b j) (bq b j) = -m.Γ (bp b i) (bq b i) (bq b j) (bp b j)  ⊢ (long)
    grind
  · intro c hc hne
    --> c : ℕ;  hc : c ∈ range B;  hne : c ≠ b  ⊢ (long)
    refine sum_eq_zero fun j hj => ?_
    --> j : ℕ;  hj : j ∈ range (bn c)  ⊢ (long)
    simp only [hs (bq _ _) (bp _ _), hb b hb' i hi, hb c hc j hj, hne.symm, if_false, zero_mul, add_zero]
end
end BH
end
end

-- Module Ker
def Ker.Facts : Prop :=
  (∀ «p» : ℕ, «p» < (212 : ℕ) → (∀ «q» : ℕ, «q» < «p» → (((Numerics.«zpl» «p» «q») < (Numerics.«zbn» (Numerics.«zblk» «p» «q»))) ∧ (((Numerics.«zbp» (Numerics.«zblk» «p» «q») (Numerics.«zpl» «p» «q»)) = «p») ∧ ((Numerics.«zbq» (Numerics.«zblk» «p» «q») (Numerics.«zpl» «p» «q»)) = «q»))))) ∧
  (∀ «b» : ℕ, «b» < (24 : ℕ) → (∀ «i» : ℕ, «i» < (Numerics.«zbn» «b») → (((Numerics.«zbp» «b» «i») < (212 : ℕ)) ∧ (((Numerics.«zbq» «b» «i») < (Numerics.«zbp» «b» «i»)) ∧ (((Numerics.«zblk» (Numerics.«zbp» «b» «i») (Numerics.«zbq» «b» «i»)) = «b») ∧ ((Numerics.«zpl» (Numerics.«zbp» «b» «i») (Numerics.«zbq» «b» «i»)) = «i»)))))) ∧
  True
section
noncomputable section
namespace BH
open Finset QM Numerics

lemma zdot_eq (i j) : zdot i j = ∑ k ∈ range 2048, (if k < zln i then zsc i * ((zL i k : ℝ) - 33554432) else 0) * (if k < zln j then zsc j * ((zL j k : ℝ) - 33554432) else 0) := by
  have : (range 2048).filter (fun k => k < zln i ∧ k < zln j) = range (min (zln i) (zln j)) := by
    ext k; simp only [mem_filter, mem_range]; unfold zln; /-> k : ℕ  ⊢ k < 2048 ∧ k < min (zld i) 2048 ∧ k < min (zld j) 2048 ↔ k < min (min (zld i) 2048) (min (zld j) 2048) -/ omega
  simp only [ite_zero_mul_ite_zero]
  --> ⊢ zdot i j = ∑ x ∈ range 2048, if x < zln i ∧ x < zln j then zsc i * (↑(zL i x) - 33554432) * (zsc j * (↑(zL j x) - 33554432)) else 0
  rw [← sum_filter, this, zdot]; push_cast
  --> ⊢ zsc i * zsc j * (∑ x ∈ range (min (zln i) (zln j)), (↑(zL i x) * ↑(zL j x) + 1125899906842624) - ∑ x ∈ range (min (zln i) (zln j)), 33554432 * (↑(zL i x) + ↑(zL j x))) = ∑ a ∈ range (min (zln i) (zln j)), zsc i * (↑(zL i a) - 33554432) * (zsc j * (↑(zL j a) - 33554432))
  rw [← sum_sub_distrib, mul_sum]; /-> ⊢ ∑ i_1 ∈ range (min (zln i) (zln j)), zsc i * zsc j * (↑(zL i i_1) * ↑(zL j i_1) + 1125899906842624 - 33554432 * (↑(zL i i_1) + ↑(zL j i_1))) = … -/ exact sum_congr rfl fun k _ => by ring

lemma zZc_eq (i j) : zZc i j = if zst i = zst j then zdot i j else 0 := by
  have g : ∀ i j, j ≤ i → zst i = zst j → zget i j = zdot i j := fun i j h e => by
    --> h : j ≤ i;  e : zst i = zst j  ⊢ zget i j = zdot i j
    have : zst j ≤ j := by unfold zst; /-> ⊢ min (min (zsd j) j) 99999 ≤ j -/ omega
    unfold zget; split_ifs with h1
    --> h1 : ztr ((zto i + (j - zst i)) / 32) = i  ⊢ ztab (zto i + (j - zst i)) = zdot i j
    · rw [ztab, h1]; congr 1; /-> ⊢ min i (zst i + (zto i + (j - zst i) - zto i)) = j -/ omega
    --> h1 : ¬ztr ((zto i + (j - zst i)) / 32) = i  ⊢ zdot i j = zdot i j
    · rfl
  unfold zZc; split_ifs with e
  --> e : zst i = zst j  ⊢ zget (max i j) (min i j) = zdot i j
  · rcases le_total i j with h | h
    --> h : i ≤ j
    · rw [max_eq_right h, min_eq_left h, g _ _ h e.symm, zdot_eq, zdot_eq]; /-> ⊢ (∑ k ∈ range 2048, (if k < zln j then zsc j * (↑(zL j k) - 33554432) else 0) * if k < zln i then zsc i * (↑(zL i k) - 33554432) else 0) = ∑ k ∈ range 2048, (if k < zln i then zsc i * (↑(zL i k) - 33554432) else 0) * if k < zln j then zsc j * (↑(zL j k) - 33554432) else 0 -/ exact sum_congr rfl fun _ _ => mul_comm _ _
    --> h : j ≤ i
    · rw [max_eq_left h, min_eq_right h, g _ _ h e]
  --> e : ¬zst i = zst j  ⊢ 0 = 0
  · simp

lemma gram_zZc : GramK zZc := by
  obtain ⟨B, hB⟩ : ∃ B, ∀ i, zst i ∈ range B := ⟨100000, fun i => by rw [mem_range, zst]; /-> i : ℕ  ⊢ min (min (zsd i) i) 99999 < 100000 -/ omega⟩
  obtain ⟨K, F, hF⟩ : ∃ (K : ℕ) (F : ℕ → ℕ → ℝ), ∀ i j, zdot i j = ∑ k ∈ range K, F i k * F j k := ⟨2048, _, zdot_eq⟩
  refine ⟨range B ×ˢ range K, fun i k => if zst i = k.1 then F i k.2 else 0, fun i j => ?_⟩
  --> i j : ℕ
  --> ⊢ zZc i j = ∑ k ∈ range B ×ˢ range K, (fun i k => if zst i = k.1 then F i k.2 else 0) i k * (fun i k => if zst i = k.1 then F i k.2 else 0) j k
  rw [sum_product, sum_eq_single_of_mem _ (hB j), zZc_eq, hF]
  --> ⊢ (if zst i = zst j then ∑ k ∈ range K, F i k * F j k else 0) = ∑ y ∈ range K, … i (zst j, y) * … j (zst j, y)
  · by_cases e : zst i = zst j <;> simp [e]
  --> ⊢ ∀ b ∈ range B, b ≠ zst j → ∑ y ∈ range K, … i (b, y) * … j (b, y) = 0
  · intro b _ h; /-> b : ℕ;  a✝ : b ∈ range B;  h : b ≠ zst j -/ simp [h.symm]

lemma zZ_eq (u v) : zZ u v = ∑ e ∈ range (zne u), ∑ f ∈ range (zne v), zco e u * zco f v * zZc (zrw e u) (zrw f v) := by
  refine sum_congr rfl fun e _ => sum_congr rfl fun f _ => ?_
  --> e : ℕ;  x✝¹ : e ∈ range (zne u);  f : ℕ;  x✝ : f ∈ range (zne v)
  --> ⊢ (if zst (zrw e u) = zst (zrw f v) then … else 0) = zco e u * zco f v * zZc (zrw e u) (zrw f v)
  split_ifs with h
  --> h : zst (zrw e u) = zst (zrw f v)
  --> ⊢ zco e u * zco f v * zZc (zrw e u) (zrw f v) = zco e u * zco f v * zZc (zrw e u) (zrw f v)
  · rfl
  --> h : ¬zst (zrw e u) = zst (zrw f v)  ⊢ 0 = zco e u * zco f v * zZc (zrw e u) (zrw f v)
  · simp [zZc_eq, h]

lemma gram_zZ : GramK zZ := by
  obtain ⟨S, F, h⟩ := gram_zZc
  --> S : Finset (ℕ × ℕ);  F : ℕ → ℕ × ℕ → ℝ;  h : ∀ (u v : ℕ), zZc u v = ∑ k ∈ S, F u k * F v k
  refine ⟨S, fun u k => ∑ e ∈ range (zne u), zco e u * F (zrw e u) k, fun u v => ?_⟩
  --> u v : ℕ
  --> ⊢ zZ u v = ∑ k ∈ S, (fun u k => ∑ e ∈ range (zne u), zco e u * F (zrw e u) k) u k * (fun u k => ∑ e ∈ range (zne u), zco e u * F (zrw e u) k) v k
  simp only [zZ_eq, sum_mul_sum]
  --> ⊢ ∑ e ∈ range (zne u), ∑ f ∈ range (zne v), zco e u * zco f v * zZc (zrw e u) (zrw f v) = ∑ x ∈ S, ∑ i ∈ range (zne u), ∑ j ∈ range (zne v), zco i u * F (zrw i u) x * (zco j v * F (zrw j v) x)
  rw [sum_comm (s := S)]; refine sum_congr rfl fun e _ => ?_
  --> e : ℕ;  x✝ : e ∈ range (zne u)
  --> ⊢ … = ∑ x ∈ S, ∑ j ∈ range (zne v), zco e u * F (zrw e u) x * (zco j v * F (zrw j v) x)
  rw [sum_comm (s := S)]; refine sum_congr rfl fun f _ => ?_
  --> f : ℕ;  x✝ : f ∈ range (zne v)
  --> ⊢ zco e u * zco f v * zZc (zrw e u) (zrw f v) = ∑ x ∈ S, zco e u * F (zrw e u) x * (zco f v * F (zrw f v) x)
  rw [h, mul_sum]; /-> ⊢ ∑ i ∈ S, zco e u * zco f v * (F (zrw e u) i * F (zrw f v) i) = … -/ exact sum_congr rfl fun _ _ => by ring

variable {count : ℕ → ℕ}
lemma zdl_eq (p q) : zdl p q = if p = q then 1 else 0 := by simp [zdl]
lemma duals (c0 : count 0 = 6) (c1 : count 1 = 4) : Valid (· % 2) count 212 zd0 zd1 zd2 := by
  have gO : ∀ k, GramK (zO k) := fun k => gram_zZ.comp fun p => 90000 + 300 * k + p
  have N := fun u t => valid_of (σ := (· % 2)) (count := count) (n := 212) fun m => valid_N m (z := zNN u t) ((gO 5).diag _) u t
  have T := fun t => ((valid_C (gO t) t).add (valid_of fun m => valid_B m (gO (2 + t)) t)).add ((N 0 t).add (N 1 t))
  have r2 : ∀ f : ℕ → ℝ, ∑ t ∈ range 2, f t = f 0 + f 1 := fun f => by simp [sum_range_succ]
  have n0 : zN 0 = 6 := by simp [zN]
  have n1 : zN 1 = 4 := by simp [zN]
  refine ((((valid_G gram_zZ (fun p q => p * 212 + q) 44944).add (valid_Q gram_zZ fun p q => 45000 + p * 212 + q)).add (valid_h (gO 4))).add ((T 0).add (T 1))).congr ?_ (fun p q => ?_) fun p q r s => ?_
  · simp only [zd0, zQ, r2, c0, c1, n0, n1, zdl_eq, dl_eq, if_true, zero_ne_one, one_ne_zero, if_false]; push_cast; ring
  --> p q : ℕ  ⊢ (long)
  · simp only [zd1, zQ, zG, r2, c0, c1, n0, n1, zdl_eq, dl_eq]
    by_cases h : p = q
    --> h : p = q  ⊢ (long)
    · subst h; rcases Nat.mod_two_eq_zero_or_one p with h | h <;> simp only [h, if_true, zero_ne_one, one_ne_zero, if_false] <;> push_cast <;> ring
    --> h : ¬p = q  ⊢ (long)
    · simp only [h, if_false]; push_cast; ring
  --> p q r s : ℕ  ⊢ (long)
  · simp only [zd2, zQ, zG, r2, zdl_eq, dl_eq]
    by_cases h : q = s <;> simp only [h, if_true, if_false] <;> push_cast <;> ring

lemma zlab_lt (a b) : zlab a b < 8 := by unfold zlab; /-> ⊢ 4 * ((zlb 0 a + zlb 0 b) % 2) + 2 * ((zlb 1 a + zlb 1 b) % 2) + (zlb 2 a + zlb 2 b) % 2 < 8 -/ omega

lemma sdp_bound (hk : Ker.Facts) (c0 : count 0 = 6) (c1 : count 1 = 4) (m : SpinOrbitals (· % 2) count) (k : ℕ → ℕ → ℝ) (K R : ℕ → ℕ → ℕ → ℕ → ℝ)
    (hR : ∀ p q r s, R p q r s = K p q r s - zd2 p q r s)
    (h1 : psd 212 fun p q => k p q - if zlab (p / 2) (q / 2) = 0 then zd1 p q else 0)
    (h2 : ∀ b < 24, psd (zbn b) fun i j => R (zbp b i) (zbq b i) (zbp b j) (zbq b j) - R (zbq b i) (zbp b i) (zbp b j) (zbq b j) - R (zbp b i) (zbq b i) (zbq b j) (zbp b j) + R (zbq b i) (zbp b i) (zbq b j) (zbp b j)) :
    -zd0 ≤ E1 m 212 k + E2 m 212 fun p q r s => if zlab (p / 2) (q / 2) = zlab (r / 2) (s / 2) then K p q r s else 0 := by
  have V : Valid (· % 2) count 212 zd0 (fun p q => if zlab (p / 2) (q / 2) = 0 then zd1 p q else 0) (fun p q r s => if zlab (p / 2) (q / 2) = zlab (r / 2) (s / 2) then zd2 p q r s else 0) := by
    refine ((((duals c0 c1).guard fun p => zlb 0 (p / 2)).guard fun p => zlb 1 (p / 2)).guard fun p => zlb 2 (p / 2)).congr rfl (fun p q => ?_) fun p q r s => ?_ <;>
    · simp only [← ite_and]; refine if_congr ?_ rfl rfl; unfold zlab; omega
  have A := psd_trace h1 (Fock.psd_inner 212 (fun p => m.a p m.Ψ) : psd 212 m.γ) (by intros; /-> i✝ : ℕ;  a✝¹ : i✝ < 212;  j✝ : ℕ;  a✝ : j✝ < 212  ⊢ inner ℝ ((m.a i✝) m.Ψ) ((m.a j✝) m.Ψ) = inner ℝ ((m.a j✝) m.Ψ) ((m.a i✝) m.Ψ) -/ apply real_inner_comm)
  --> A : 0 ≤ ∑ i ∈ range 212, ∑ j ∈ range 212, (k i j - if zlab (i / 2) (j / 2) = 0 then zd1 i j else 0) * inner ℝ ((m.a i) m.Ψ) ((m.a j) m.Ψ)
  have B := E2_blocks m (n := 212) 24 zbn zbp zbq R zblk (fun p q => by simp only [zblk, zlab, add_comm]) (fun f => by
    --> f : ℕ → ℕ → ℝ
    --> ⊢ ∑ p ∈ range 212, ∑ q ∈ range p, f p q = ∑ b ∈ range 24, ∑ i ∈ range (zbn b), f (zbp b i) (zbq b i)
    rw [sum_sigma', sum_sigma']
    --> ⊢ ∑ x ∈ (range 212).sigma range, f x.fst x.snd = ∑ x ∈ (range 24).sigma fun b => range (zbn b), f (zbp x.fst x.snd) (zbq x.fst x.snd)
    refine sum_bij' (fun x _ => ⟨zblk x.1 x.2, zpl x.1 x.2⟩) (fun x _ => ⟨zbp x.1 x.2, zbq x.1 x.2⟩) ?_ ?_ ?_ ?_ ?_ <;> rintro ⟨p, q⟩ h <;> simp only [mem_sigma, mem_range] at h ⊢
    --> p q : ℕ;  h : p < 212 ∧ q < p  ⊢ zblk p q < 24 ∧ zpl p q < zbn (zblk p q)
    · exact ⟨by have := zlab_lt (p / 2) (q / 2); unfold zblk; omega, (hk.1 p h.1 q h.2).1⟩
    --> p q : ℕ;  h : p < 24 ∧ q < zbn p  ⊢ zbp p q < 212 ∧ zbq p q < zbp p q
    · have := hk.2.1 p h.1 q h.2; /-> this : zbp p q < 212 ∧ zbq p q < zbp p q ∧ zblk (zbp p q) (zbq p q) = p ∧ zpl (zbp p q) (zbq p q) = q -/ exact ⟨this.1, this.2.1⟩
    --> p q : ℕ;  h : p < 212 ∧ q < p  ⊢ ⟨zbp (zblk p q) (zpl p q), zbq (zblk p q) (zpl p q)⟩ = ⟨p, q⟩
    · have := hk.1 p h.1 q h.2; /-> this : zpl p q < zbn (zblk p q) ∧ zbp (zblk p q) (zpl p q) = p ∧ zbq (zblk p q) (zpl p q) = q -/ rw [this.2.1, this.2.2]
    --> p q : ℕ;  h : p < 24 ∧ q < zbn p  ⊢ ⟨zblk (zbp p q) (zbq p q), zpl (zbp p q) (zbq p q)⟩ = ⟨p, q⟩
    · have := hk.2.1 p h.1 q h.2; rw [this.2.2.1, this.2.2.2]
    --> p q : ℕ;  h : p < 212 ∧ q < p  ⊢ f p q = f (zbp (zblk p q) (zpl p q)) (zbq (zblk p q) (zpl p q))
    · have := hk.1 p h.1 q h.2; rw [this.2.1, this.2.2]) (fun b hb i hi => (hk.2.1 b (mem_range.1 hb) i (mem_range.1 hi)).2.2.1) h2
  --> B : 0 ≤ E2 m 212 fun p q r s => if zblk p q = zblk r s then R p q r s else 0
  have e : ∀ p q r s, (if zblk p q = zblk r s then R p q r s else 0) * m.Γ p q r s = (if zlab (p / 2) (q / 2) = zlab (r / 2) (s / 2) then K p q r s else 0) * m.Γ p q r s - (if zlab (p / 2) (q / 2) = zlab (r / 2) (s / 2) then zd2 p q r s else 0) * m.Γ p q r s := fun p q r s => by
    --> p q r s : ℕ
    --> ⊢ (if zblk p q = zblk r s then R p q r s else 0) * m.Γ p q r s = (if … then K p q r s else 0) * m.Γ p q r s - (if zlab (p / 2) (q / 2) = zlab (r / 2) (s / 2) then zd2 p q r s else 0) * m.Γ p q r s
    by_cases h : p % 2 + q % 2 = r % 2 + s % 2
    --> h : p % 2 + q % 2 = r % 2 + s % 2
    · simp only [zblk, h, add_right_inj, hR]; /-> ⊢ (if … then K p q r s - zd2 p q r s else 0) * m.Γ p q r s = (if … then K p q r s else 0) * m.Γ p q r s - (if zlab (p / 2) (q / 2) = zlab (r / 2) (s / 2) then zd2 p q r s else 0) * m.Γ p q r s -/ split_ifs <;> ring
    --> h : ¬p % 2 + q % 2 = r % 2 + s % 2
    · rw [m.Γ_eq_zero p q r s (by omega)]; /-> ⊢ … * 0 = … * 0 - … * 0 -/ simp
  have V := V m
  --> V : 0 ≤ (zd0 + E1 m 212 fun p q => …) + E2 m 212 …
  simp only [E1, E2, e, sub_mul, sum_sub_distrib, SpinOrbitals.γ] at A B V ⊢
  --> A : 0 ≤ ∑ x ∈ range 212, ∑ x_1 ∈ range 212, k x x_1 * inner ℝ ((m.a x) m.Ψ) ((m.a x_1) m.Ψ) - ∑ x ∈ range 212, ∑ x_1 ∈ range 212, (if zlab (x / 2) (x_1 / 2) = 0 then zd1 x x_1 else 0) * inner ℝ ((m.a x) m.Ψ) ((m.a x_1) m.Ψ)
  --> B : 0 ≤ ∑ x ∈ range 212, ∑ x_1 ∈ range 212, ∑ x_2 ∈ range 212, ∑ x_3 ∈ range 212, (if zlab (x / 2) (x_1 / 2) = zlab (x_2 / 2) (x_3 / 2) then K x x_1 x_2 x_3 else 0) * m.Γ x x_1 x_2 x_3 - ∑ x ∈ range 212, ∑ x_1 ∈ range 212, ∑ x_2 ∈ range 212, ∑ x_3 ∈ range 212, (if zlab (x / 2) (x_1 / 2) = zlab (x_2 / 2) (x_3 / 2) then zd2 x x_1 x_2 x_3 else 0) * m.Γ x x_1 x_2 x_3
  --> V : 0 ≤ zd0 + ∑ p ∈ range 212, ∑ q ∈ range 212, (if zlab (p / 2) (q / 2) = 0 then zd1 p q else 0) * inner ℝ ((m.a p) m.Ψ) ((m.a q) m.Ψ) + ∑ x ∈ range 212, ∑ x_1 ∈ range 212, ∑ x_2 ∈ range 212, ∑ x_3 ∈ range 212, (if zlab (x / 2) (x_1 / 2) = zlab (x_2 / 2) (x_3 / 2) then zd2 x x_1 x_2 x_3 else 0) * m.Γ x x_1 x_2 x_3
  --> ⊢ -zd0 ≤ ∑ p ∈ range 212, ∑ q ∈ range 212, k p q * inner ℝ ((m.a p) m.Ψ) ((m.a q) m.Ψ) + ∑ x ∈ range 212, ∑ x_1 ∈ range 212, ∑ x_2 ∈ range 212, ∑ x_3 ∈ range 212, (if zlab (x / 2) (x_1 / 2) = zlab (x_2 / 2) (x_3 / 2) then K x x_1 x_2 x_3 else 0) * m.Γ x x_1 x_2 x_3
  linarith
end BH
end
end

-- Module Vee
def Vee.Facts : Prop :=
  (∀ «A» : ℕ, «A» < (11236 : ℕ) → (∀ «e» : ℕ, «e» < (Numerics.«vne» «A») → (((Numerics.«vbl» «e» «A») < (64 : ℕ)) ∧ ((((Numerics.«vbl» «e» «A») / (8 : ℕ)) = (Numerics.«vlab» «A»)) ∧ (((Numerics.«vps» «e» «A») < (Numerics.«vsz» (Numerics.«vbk» (Numerics.«vbl» «e» «A»)))) ∧ … (the rest restates the numerics in Lean)
section
noncomputable section
namespace BH
open Finset QM Numerics

theorem quad_rows {ι : Type*} (T : Finset ι) (E : ι → ι → ℝ) (hs : ∀ i ∈ T, ∀ j ∈ T, E i j = E j i) (ε : ℝ)
    (h : ∀ i ∈ T, ∑ j ∈ T, |E i j| ≤ ε) (y : ι → ℝ) :
    ∑ i ∈ T, ∑ j ∈ T, y i * E i j * y j ≤ ∑ i ∈ T, ε * y i ^ 2 := by
  have e1 : ∑ i ∈ T, ∑ j ∈ T, y i * E i j * y j ≤ ∑ i ∈ T, ∑ j ∈ T, (|E i j| * y i ^ 2 / 2 + |E j i| * y j ^ 2 / 2) := by
    refine sum_le_sum fun i hi => sum_le_sum fun j hj => ?_
    --> i : ι;  hi : i ∈ T;  j : ι;  hj : j ∈ T
    --> ⊢ y i * E i j * y j ≤ |E i j| * y i ^ 2 / 2 + |E j i| * y j ^ 2 / 2
    rw [← hs i hi j hj]
    --> ⊢ y i * E i j * y j ≤ |E i j| * y i ^ 2 / 2 + |E i j| * y j ^ 2 / 2
    rcases abs_cases (E i j) with ⟨e, h⟩ | ⟨e, h⟩ <;> rw [e]
    --> e : |E i j| = E i j;  h : 0 ≤ E i j  ⊢ y i * E i j * y j ≤ E i j * y i ^ 2 / 2 + E i j * y j ^ 2 / 2
    · nlinarith [mul_nonneg h (sq_nonneg (y i - y j))]
    --> e : |E i j| = -E i j;  h : E i j < 0
    --> ⊢ y i * E i j * y j ≤ -E i j * y i ^ 2 / 2 + -E i j * y j ^ 2 / 2
    · nlinarith [mul_nonneg (neg_nonneg.2 h.le) (sq_nonneg (y i + y j))]
  simp only [sum_add_distrib] at e1
  --> e1 : ∑ i ∈ T, ∑ j ∈ T, y i * E i j * y j ≤ ∑ x ∈ T, ∑ x_1 ∈ T, |E x x_1| * y x ^ 2 / 2 + ∑ x ∈ T, ∑ x_1 ∈ T, |E x_1 x| * y x_1 ^ 2 / 2
  rw [sum_comm (f := fun i j => |E j i| * y j ^ 2 / 2), ← sum_add_distrib] at e1
  --> e1 : ∑ i ∈ T, ∑ j ∈ T, y i * E i j * y j ≤ ∑ x ∈ T, (∑ x_1 ∈ T, |E x x_1| * y x ^ 2 / 2 + ∑ x_1 ∈ T, |E x x_1| * y x ^ 2 / 2)
  refine e1.trans (sum_le_sum fun i hi => ?_)
  --> i : ι;  hi : i ∈ T  ⊢ ∑ x ∈ T, |E i x| * y i ^ 2 / 2 + ∑ x ∈ T, |E i x| * y i ^ 2 / 2 ≤ ε * y i ^ 2
  rw [← sum_div, ← sum_mul]
  --> ⊢ (∑ i_1 ∈ T, |E i i_1|) * y i ^ 2 / 2 + (∑ i_1 ∈ T, |E i i_1|) * y i ^ 2 / 2 ≤ ε * y i ^ 2
  nlinarith [mul_le_mul_of_nonneg_right (h i hi) (sq_nonneg (y i))]

theorem conj_sum {ι κ : Type*} (s : Finset ι) (T : Finset κ) (O : κ → ι → ℝ) (R : ι → ι → ℝ) (y : κ → ℝ) :
    ∑ A ∈ s, ∑ B ∈ s, (∑ t ∈ T, O t A * y t) * R A B * ∑ u ∈ T, O u B * y u
      = ∑ t ∈ T, ∑ u ∈ T, y t * (∑ B ∈ s, O u B * ∑ A ∈ s, O t A * R A B) * y u := by
  simp only [mul_sum, sum_mul]
  --> ⊢ ∑ x ∈ s, ∑ x_1 ∈ s, ∑ x_2 ∈ T, ∑ i ∈ T, O i x * y i * R x x_1 * (O x_2 x_1 * y x_2) = ∑ x ∈ T, ∑ x_1 ∈ T, ∑ x_2 ∈ s, ∑ i ∈ s, y x * (O x_1 x_2 * (O x i * R i x_2)) * y x_1
  simp only [sum_comm (s := s) (t := T)]
  --> ⊢ ∑ x ∈ T, ∑ y_1 ∈ T, ∑ x_1 ∈ s, ∑ x_2 ∈ s, O y_1 x_1 * y y_1 * R x_1 x_2 * (O x x_2 * y x) = …
  rw [sum_comm]
  --> ⊢ ∑ y_1 ∈ T, ∑ x ∈ T, … = …
  refine sum_congr rfl fun t _ => sum_congr rfl fun u _ => ?_
  --> t : κ;  x✝¹ : t ∈ T;  u : κ;  x✝ : u ∈ T
  --> ⊢ ∑ x ∈ s, ∑ x_1 ∈ s, O t x * y t * R x x_1 * (O u x_1 * y u) = ∑ x ∈ s, ∑ i ∈ s, y t * (O u x * (O t i * R i x)) * y u
  rw [sum_comm]
  --> ⊢ ∑ y_1 ∈ s, ∑ x ∈ s, O t x * y t * R x y_1 * (O u y_1 * y u) = …
  exact sum_congr rfl fun _ _ => sum_congr rfl fun _ _ => by ring

theorem chs_cases (c : ℕ) : (chs c = 0 ∧ chim c = 0) ∨ (chs c = 1 ∧ chre c = 0) := by
  unfold chs chim chre
  --> ⊢ (if c = 0 then 0 else (c + 1) % 2) = 0 ∧ (if c = 0 then 0 else if c % 2 = 1 then 0 else -√2) = 0 ∨ (if c = 0 then 0 else (c + 1) % 2) = 1 ∧ (if c = 0 then 1 else if c % 2 = 1 then √2 else 0) = 0
  by_cases h : c = 0
  --> h : c = 0
  · simp [h]
  --> h : ¬c = 0
  · rcases Nat.mod_two_eq_zero_or_one c with e | e
    --> e : c % 2 = 0
    · right; /-> ⊢ (if c = 0 then 0 else (c + 1) % 2) = 1 ∧ (if c = 0 then 1 else if c % 2 = 1 then √2 else 0) = 0 -/ simp [h, e, Nat.add_mod]
    --> e : c % 2 = 1
    · left; /-> ⊢ (if c = 0 then 0 else (c + 1) % 2) = 0 ∧ (if c = 0 then 0 else if c % 2 = 1 then 0 else -√2) = 0 -/ simp [h, e, Nat.add_mod]

theorem pA_zero (t c d : ℕ) : ((chs c + chs d) % 2 = 0 ∧ pAi t c d = 0) ∨ ((chs c + chs d) % 2 = 1 ∧ pAr t c d = 0) := by
  rcases chs_cases c with ⟨a, b⟩ | ⟨a, b⟩ <;> rcases chs_cases d with ⟨a', b'⟩ | ⟨a', b'⟩ <;>
    simp [pAi, pAr, a, b, a', b']

theorem eang_zero (t c d u e f : ℕ) (h : (chs c + chs d) % 2 ≠ (chs e + chs f) % 2) : eang t c d u e f = 0 := by
  rcases pA_zero t c d with ⟨a, b⟩ | ⟨a, b⟩ <;> rcases pA_zero u e f with ⟨a', b'⟩ | ⟨a', b'⟩ <;>
    first | omega | simp [eang, b, b']

theorem pMn_par (t m n : ℕ) : pMn t m n % 2 = (m + n) % 2 := by
  unfold pMn; /-> ⊢ (if t = 0 then m + n else m - n + (n - m)) % 2 = (m + n) % 2 -/ split_ifs <;> omega

theorem geri_lab {a b c d : ℕ} (h : zlab a c ≠ zlab b d) : geri 0 a b c d = 0 := by
  unfold geri
  --> ⊢ (have e := (gok 0 a + gok 0 b) % 2; if e = (gok 0 c + gok 0 d) % 2 then ∑ t ∈ range 2, ∑ u ∈ range 2, if gpM 0 a b t = gpM 0 c d u then gang (goc 0 a) (goc 0 b) (goc 0 c) (goc 0 d) t u * eT4_d 0 (gpM 0 a b t) (gpY 0 c d u) e (gpY 0 a b t) else 0 else 0) = 0
  simp only []
  --> ⊢ (if (gok 0 a + gok 0 b) % 2 = (gok 0 c + gok 0 d) % 2 then ∑ t ∈ range 2, ∑ u ∈ range 2, if gpM 0 a b t = gpM 0 c d u then … * eT4_d 0 (gpM 0 a b t) (gpY 0 c d u) ((gok 0 a + gok 0 b) % 2) (gpY 0 a b t) else 0 else 0) = 0
  split_ifs with h1
  --> h1 : (gok 0 a + gok 0 b) % 2 = (gok 0 c + gok 0 d) % 2  ⊢ (∑ t ∈ range 2, …) = 0
  · refine sum_eq_zero fun t _ => sum_eq_zero fun u _ => ?_
    --> t : ℕ;  x✝¹ : t ∈ range 2;  u : ℕ;  x✝ : u ∈ range 2
    --> ⊢ (if gpM 0 a b t = gpM 0 c d u then … else 0) = 0
    split_ifs with h2
    --> h2 : gpM 0 a b t = gpM 0 c d u
    --> ⊢ gang (goc 0 a) (goc 0 b) (goc 0 c) (goc 0 d) t u * eT4_d 0 (gpM 0 a b t) (gpY 0 c d u) ((gok 0 a + gok 0 b) % 2) (gpY 0 a b t) = 0
    · have : gang (goc 0 a) (goc 0 b) (goc 0 c) (goc 0 d) t u = 0 := by
        suffices z : eang t (goc 0 a) (goc 0 b) u (goc 0 c) (goc 0 d) = 0 by simp [gang, z]
        apply eang_zero
        --> ⊢ (chs (goc 0 a) + chs (goc 0 b)) % 2 ≠ (chs (goc 0 c) + chs (goc 0 d)) % 2
        intro h3
        --> h3 : (chs (goc 0 a) + chs (goc 0 b)) % 2 = (chs (goc 0 c) + chs (goc 0 d)) % 2  ⊢ False
        have p1 := pMn_par t (chm (goc 0 a)) (chm (goc 0 b))
        --> p1 : pMn t (chm (goc 0 a)) (chm (goc 0 b)) % 2 = (chm (goc 0 a) + chm (goc 0 b)) % 2
        have p2 := pMn_par u (chm (goc 0 c)) (chm (goc 0 d))
        --> p2 : pMn u (chm (goc 0 c)) (chm (goc 0 d)) % 2 = (chm (goc 0 c) + chm (goc 0 d)) % 2
        unfold gpM at h2
        --> h2 : pMn t (chm (goc 0 a)) (chm (goc 0 b)) = pMn u (chm (goc 0 c)) (chm (goc 0 d))
        apply h
        --> ⊢ zlab a c = zlab b d
        simp [zlab, zlb]
        --> ⊢ 4 * ((chm (goc 0 a) + chm (goc 0 c)) % 2) + 2 * ((chs (goc 0 a) + chs (goc 0 c)) % 2) + (gok 0 a + gok 0 c) % 2 = 4 * ((chm (goc 0 b) + chm (goc 0 d)) % 2) + 2 * ((chs (goc 0 b) + chs (goc 0 d)) % 2) + (gok 0 b + gok 0 d) % 2
        omega
      simp [this]
    --> h2 : ¬gpM 0 a b t = gpM 0 c d u  ⊢ 0 = 0
    · simp
  --> h1 : ¬(gok 0 a + gok 0 b) % 2 = (gok 0 c + gok 0 d) % 2  ⊢ 0 = 0
  · simp

theorem vZ_symm (b i j : ℕ) : vZ b i j = vZ b j i := by
  simp only [vZ, gram_zZc.symm (vst b + i), and_comm]

theorem vD_symm (b i j : ℕ) : vD b i j = vD b j i := by
  simp only [vD, and_comm, max_comm, min_comm, eq_comm (a := i)]

theorem vV_symm (A B : ℕ) : vV A B = vV B A := by
  unfold vV
  --> ⊢ (if vlab A = vlab B then ∑ e ∈ range (vne A), ∑ f ∈ range (vne B), if vbl e A = vbl f B then vco e A * vco f B * vZ (vbk (vbl e A)) (vps e A) (vps f B) else 0 else 0) = if vlab B = vlab A then ∑ e ∈ range (vne B), ∑ f ∈ range (vne A), if vbl e B = vbl f A then vco e B * vco f A * vZ (vbk (vbl e B)) (vps e B) (vps f A) else 0 else 0
  refine if_congr eq_comm ?_ rfl
  --> ⊢ (∑ e ∈ range (vne A), …) = …
  rw [sum_comm]
  --> ⊢ (∑ y ∈ range (vne B), ∑ x ∈ range (vne A), if vbl x A = vbl y B then vco x A * vco y B * vZ (vbk (vbl x A)) (vps x A) (vps y B) else 0) = …
  refine sum_congr rfl fun f _ => sum_congr rfl fun e _ => ?_
  --> f : ℕ;  x✝¹ : f ∈ range (vne B);  e : ℕ;  x✝ : e ∈ range (vne A)
  --> ⊢ (if vbl e A = vbl f B then vco e A * vco f B * vZ (vbk (vbl e A)) (vps e A) (vps f B) else 0) = if vbl f B = vbl e A then vco f B * vco e A * vZ (vbk (vbl f B)) (vps f B) (vps e A) else 0
  by_cases h : vbl e A = vbl f B
  --> h : vbl e A = vbl f B
  · rw [if_pos h, if_pos h.symm, h, vZ_symm]; /-> ⊢ vco e A * vco f B * … = vco f B * vco e A * vZ (vbk (vbl f B)) (vps f B) (vps e A) -/ ring
  --> h : ¬vbl e A = vbl f B
  · rw [if_neg h, if_neg (Ne.symm h)]

theorem vV_lab {A B : ℕ} (h : vlab A ≠ vlab B) : vV A B = 0 := by simp [vV, h]

section
variable (h : Vee.Facts)
include h

theorem gon0 : gon 0 = 106 := h.2.2.2.2.1

theorem vO_ne {k i A : ℕ} (hA : A < 11236) (n : vO k i A ≠ 0) :
    vlab A = k / 8 ∧ ∃ f < vrn k i, vrp k f i = A := by
  obtain ⟨e, he, n⟩ := exists_ne_zero_of_sum_ne_zero n
  --> e : ℕ;  he : e ∈ range (vne A);  n : (if vbl e A = k ∧ vps e A = i then vco e A else 0) ≠ 0
  have := h.1 A hA e (mem_range.1 he)
  --> this : vbl e A < 64 ∧ vbl e A / 8 = vlab A ∧ vps e A < vsz (vbk (vbl e A)) ∧ vwh e A < vrn (vbl e A) (vps e A) ∧ vrp (vbl e A) (vwh e A) (vps e A) = A
  split_ifs at n with c
  --> c : vbl e A = k ∧ vps e A = i;  n : vco e A ≠ 0
  · obtain ⟨rfl, rfl⟩ := c
    --> n : vO (vbl e A) (vps e A) A ≠ 0
    --> ⊢ vlab A = vbl e A / 8 ∧ ∃ f < vrn (vbl e A) (vps e A), vrp (vbl e A) f (vps e A) = A
    exact ⟨by omega, vwh e A, by omega, by omega⟩
  --> c : ¬(vbl e A = k ∧ vps e A = i);  n : 0 ≠ 0
  · simp at n

theorem vO_sum {k i : ℕ} (hk : k < 64) (hi : i < vsz (vbk k)) (F : ℕ → ℝ) :
    ∑ A ∈ range 11236, vO k i A * F A = ∑ f ∈ range (vrn k i), vrc k f i * F (vrp k f i) := by
  have H := (h.2.1 k hk).2 i hi
  --> H : ∀ f < vrn k i, vrp k f i < 11236 ∧ ∀ g < f, vrp k g i < vrp k f i
  symm
  --> ⊢ ∑ f ∈ range (vrn k i), vrc k f i * F (vrp k f i) = ∑ A ∈ range 11236, vO k i A * F A
  refine sum_of_injOn (fun f => vrp k f i) ?_ ?_ ?_ fun _ _ => rfl
  --> ⊢ Set.InjOn (fun f => vrp k f i) ↑(range (vrn k i))
  · refine StrictMonoOn.injOn fun g _ f hf l => (H f (by simpa using hf)).2 g l
  --> ⊢ Set.MapsTo (fun f => vrp k f i) ↑(range (vrn k i)) ↑(range 11236)
  · intro f hf
    --> f : ℕ;  hf : f ∈ ↑(range (vrn k i))  ⊢ (fun f => vrp k f i) f ∈ ↑(range 11236)
    exact mem_coe.2 (mem_range.2 (H f (by simpa using hf)).1)
  --> ⊢ ∀ i_1 ∈ range 11236, i_1 ∉ (fun f => vrp k f i) '' ↑(range (vrn k i)) → vO k i i_1 * F i_1 = 0
  · intro A hA n
    --> A : ℕ;  hA : A ∈ range 11236;  n : A ∉ (fun f => vrp k f i) '' ↑(range (vrn k i))
    --> ⊢ vO k i A * F A = 0
    by_contra c
    --> c : ¬vO k i A * F A = 0  ⊢ False
    obtain ⟨_, f, hf, e⟩ := vO_ne h (mem_range.1 hA) (left_ne_zero_of_mul c)
    --> left✝ : vlab A = k / 8;  f : ℕ;  hf : f < vrn k i;  e : vrp k f i = A
    exact n ⟨f, by simpa using hf, e⟩

theorem vO_app {A : ℕ} (hA : A < 11236) (G : ℕ → ℕ → ℝ) :
    ∑ k ∈ range 64, ∑ i ∈ range (vsz (vbk k)), vO k i A * G k i = ∑ e ∈ range (vne A), vco e A * G (vbl e A) (vps e A) := by
  simp only [vO, sum_mul, sum_comm (t := range (vne A))]
  --> ⊢ ∑ y ∈ range (vne A), ∑ x ∈ range 64, ∑ x_1 ∈ range (vsz (vbk x)), (if vbl y A = x ∧ vps y A = x_1 then vco y A else 0) * G x x_1 = …
  refine sum_congr rfl fun e he => ?_
  --> e : ℕ;  he : e ∈ range (vne A)
  --> ⊢ ∑ x ∈ range 64, ∑ x_1 ∈ range (vsz (vbk x)), (if vbl e A = x ∧ vps e A = x_1 then vco e A else 0) * G x x_1 = vco e A * G (vbl e A) (vps e A)
  have := h.1 A hA e (mem_range.1 he)
  --> this : vbl e A < 64 ∧ vbl e A / 8 = vlab A ∧ vps e A < vsz (vbk (vbl e A)) ∧ vwh e A < vrn (vbl e A) (vps e A) ∧ vrp (vbl e A) (vwh e A) (vps e A) = A
  rw [sum_eq_single_of_mem (vbl e A) (mem_range.2 (by omega)), sum_eq_single_of_mem (vps e A) (mem_range.2 (by omega))]
  --> ⊢ (if vbl e A = vbl e A ∧ vps e A = vps e A then vco e A else 0) * G (vbl e A) (vps e A) = vco e A * G (vbl e A) (vps e A)
  · simp
  --> ⊢ ∀ b ∈ range (vsz (vbk (vbl e A))), b ≠ vps e A → (if vbl e A = vbl e A ∧ vps e A = b then vco e A else 0) * G (vbl e A) b = 0
  · intro b _ n; /-> b : ℕ;  a✝ : b ∈ range (vsz (vbk (vbl e A)));  n : b ≠ vps e A -/ simp [n.symm]
  --> ⊢ ∀ b ∈ range 64, b ≠ vbl e A → ∑ x ∈ range (vsz (vbk b)), (if vbl e A = b ∧ vps e A = x then vco e A else 0) * G b x = 0
  · intro b _ n; /-> b : ℕ;  a✝ : b ∈ range 64;  n : b ≠ vbl e A -/ simp [n.symm]

theorem vV_eq {A B : ℕ} (hA : A < 11236) (hB : B < 11236) :
    vV A B = ∑ k ∈ range 64, ∑ i ∈ range (vsz (vbk k)), vO k i A * ∑ j ∈ range (vsz (vbk k)), vZ (vbk k) i j * vO k j B := by
  rw [vO_app h hA]
  --> ⊢ vV A B = ∑ e ∈ range (vne A), vco e A * ∑ j ∈ range (vsz (vbk (vbl e A))), vZ (vbk (vbl e A)) (vps e A) j * vO (vbl e A) j B
  have e1 : ∀ k < 64, ∀ i, ∑ j ∈ range (vsz (vbk k)), vZ (vbk k) i j * vO k j B
      = ∑ f ∈ range (vne B), vco f B * if k = vbl f B then vZ (vbk k) i (vps f B) else 0 := by
    intro k hk i
    --> k : ℕ;  hk : k < 64;  i : ℕ
    rw [← vO_app h hB (fun l j => if k = l then vZ (vbk k) i j else 0), sum_eq_single_of_mem k (mem_range.2 hk)]
    --> ⊢ … = ∑ i_1 ∈ range (vsz (vbk k)), vO k i_1 B * if k = k then vZ (vbk k) i i_1 else 0
    · simp [mul_comm]
    --> ⊢ ∀ b ∈ range 64, b ≠ k → (∑ i_1 ∈ range (vsz (vbk b)), vO b i_1 B * if k = b then vZ (vbk k) i i_1 else 0) = 0
    · intro b _ n; /-> b : ℕ;  a✝ : b ∈ range 64;  n : b ≠ k -/ simp [n.symm]
  unfold vV
  --> ⊢ (if vlab A = vlab B then ∑ e ∈ range (vne A), ∑ f ∈ range (vne B), if vbl e A = vbl f B then vco e A * vco f B * vZ (vbk (vbl e A)) (vps e A) (vps f B) else 0 else 0) = …
  split_ifs with c
  --> c : vlab A = vlab B  ⊢ (∑ e ∈ range (vne A), …) = …
  · refine sum_congr rfl fun e he => ?_
    --> e : ℕ;  he : e ∈ range (vne A)  ⊢ (∑ f ∈ range (vne B), …) = …
    have := h.1 A hA e (mem_range.1 he)
    --> this : vbl e A < 64 ∧ vbl e A / 8 = vlab A ∧ vps e A < vsz (vbk (vbl e A)) ∧ vwh e A < vrn (vbl e A) (vps e A) ∧ vrp (vbl e A) (vwh e A) (vps e A) = A
    rw [e1 _ (by omega), mul_sum]
    --> ⊢ … = ∑ i ∈ range (vne B), vco e A * (vco i B * if vbl e A = vbl i B then vZ (vbk (vbl e A)) (vps e A) (vps i B) else 0)
    refine sum_congr rfl fun f hf => ?_
    --> f : ℕ;  hf : f ∈ range (vne B)
    --> ⊢ (if vbl e A = vbl f B then … else 0) = vco e A * (vco f B * if vbl e A = vbl f B then vZ (vbk (vbl e A)) (vps e A) (vps f B) else 0)
    split_ifs <;> simp [mul_assoc]
  --> c : ¬vlab A = vlab B
  --> ⊢ 0 = ∑ e ∈ range (vne A), vco e A * ∑ j ∈ range (vsz (vbk (vbl e A))), vZ (vbk (vbl e A)) (vps e A) j * vO (vbl e A) j B
  · rw [sum_eq_zero]
    --> ⊢ ∀ x ∈ range (vne A), vco x A * ∑ j ∈ range (vsz (vbk (vbl x A))), vZ (vbk (vbl x A)) (vps x A) j * vO (vbl x A) j B = 0
    intro e he
    --> e : ℕ;  he : e ∈ range (vne A)
    --> ⊢ vco e A * ∑ j ∈ range (vsz (vbk (vbl e A))), vZ (vbk (vbl e A)) (vps e A) j * vO (vbl e A) j B = 0
    have := h.1 A hA e (mem_range.1 he)
    --> this : vbl e A < 64 ∧ vbl e A / 8 = vlab A ∧ vps e A < vsz (vbk (vbl e A)) ∧ vwh e A < vrn (vbl e A) (vps e A) ∧ vrp (vbl e A) (vwh e A) (vps e A) = A
    rw [e1 _ (by omega), sum_eq_zero, mul_zero]
    --> ⊢ ∀ x ∈ range (vne B), (vco x B * if vbl e A = vbl x B then vZ (vbk (vbl e A)) (vps e A) (vps x B) else 0) = 0
    intro f hf
    --> f : ℕ;  hf : f ∈ range (vne B)
    --> ⊢ (vco f B * if vbl e A = vbl f B then vZ (vbk (vbl e A)) (vps e A) (vps f B) else 0) = 0
    have := h.1 B hB f (mem_range.1 hf)
    --> this : vbl f B < 64 ∧ vbl f B / 8 = vlab B ∧ vps f B < vsz (vbk (vbl f B)) ∧ vwh f B < vrn (vbl f B) (vps f B) ∧ vrp (vbl f B) (vwh f B) (vps f B) = B
    rw [if_neg (by omega), mul_zero]

theorem vR_symm (he : Eri.Facts) {A B : ℕ} (hA : A < 11236) (hB : B < 11236) : vR A B = vR B A := by
  have := gon0 h
  --> this : gon 0 = 106
  unfold vR
  --> ⊢ geri 0 (A / 106) (B / 106) (A % 106) (B % 106) = geri 0 (B / 106) (A / 106) (B % 106) (A % 106)
  rw [← geri_eq he (by omega) (by omega) (by omega) (by omega) (by omega),
    ← geri_eq he (by omega) (by omega) (by omega) (by omega) (by omega)]
  --> ⊢ inter (KK 0) (GO 0 (A / 106) * GO 0 (B / 106)) (GO 0 (A % 106) * GO 0 (B % 106)) = inter (KK 0) (GO 0 (B / 106) * GO 0 (A / 106)) (GO 0 (B % 106) * GO 0 (A % 106))
  simp only [mul_comm]

theorem vRD (he : Eri.Facts) (y : ℕ → ℕ → ℝ) :
    quad 11236 vR (fun A => ∑ k ∈ range 64, ∑ i ∈ range (vsz (vbk k)), vO k i A * y k i)
      ≤ ∑ k ∈ range 64, quad (vsz (vbk k)) (vD (vbk k)) (y k) := by
  set T := (range 64).sigma fun k => range (vsz (vbk k)) with hT
  let P : ℕ → ℕ → ℕ → ℕ → ℝ := fun k i l j => ∑ B ∈ range 11236, vO l j B * ∑ A ∈ range 11236, vO k i A * vR A B
  let D : ℕ → ℕ → ℕ → ℕ → ℝ := fun k i l j => if k = l then vD (vbk k) i j - (if i = j then 1 / 10000000000 else 0) else 0
  have e1 := conj_sum (range 11236) T (fun t => vO t.1 t.2) vR (fun t => y t.1 t.2)
  --> e1 : ∑ A ∈ range 11236, ∑ B ∈ range 11236, (∑ t ∈ T, vO t.fst t.snd A * y t.fst t.snd) * vR A B * ∑ u ∈ T, vO u.fst u.snd B * y u.fst u.snd = ∑ t ∈ T, ∑ u ∈ T, (y t.fst t.snd * ∑ B ∈ range 11236, vO u.fst u.snd B * ∑ A ∈ range 11236, vO t.fst t.snd A * vR A B) * y u.fst u.snd
  have e2 := quad_rows T (fun t u => P t.1 t.2 u.1 u.2 - D t.1 t.2 u.1 u.2) ?_ (1 / 10000000000) ?_ (fun t => y t.1 t.2)
  --> e2 : ∑ i ∈ T, ∑ j ∈ T, y i.fst i.snd * (P i.fst i.snd j.fst j.snd - D i.fst i.snd j.fst j.snd) * y j.fst j.snd ≤ ∑ i ∈ T, 1 / 10000000000 * y i.fst i.snd ^ 2
  · have e3 : ∑ t ∈ T, ∑ u ∈ T, y t.1 t.2 * D t.1 t.2 u.1 u.2 * y u.1 u.2 + ∑ t ∈ T, 1 / 10000000000 * y t.1 t.2 ^ 2
        = ∑ k ∈ range 64, quad (vsz (vbk k)) (vD (vbk k)) (y k) := by
      rw [← sum_add_distrib]
      --> ⊢ ∑ x ∈ T, (∑ u ∈ T, y x.fst x.snd * D x.fst x.snd u.fst u.snd * y u.fst u.snd + 1 / 10000000000 * y x.fst x.snd ^ 2) = …
      simp only [hT, sum_sigma]
      --> ⊢ ∑ x ∈ range 64, ∑ x_1 ∈ range (vsz (vbk x)), (∑ x_2 ∈ range 64, ∑ x_3 ∈ range (vsz (vbk x_2)), y x x_1 * D x x_1 x_2 x_3 * y x_2 x_3 + 1 / 10000000000 * y x x_1 ^ 2) = …
      refine sum_congr rfl fun k hk => sum_congr rfl fun i hi => ?_
      --> k : ℕ;  hk : k ∈ range 64;  i : ℕ;  hi : i ∈ range (vsz (vbk k))
      --> ⊢ ∑ x ∈ range 64, ∑ x_1 ∈ range (vsz (vbk x)), y k i * D k i x x_1 * y x x_1 + 1 / 10000000000 * y k i ^ 2 = ∑ j ∈ range (vsz (vbk k)), y k i * vD (vbk k) i j * y k j
      rw [sum_eq_single_of_mem k hk]
      --> ⊢ ∑ x ∈ range (vsz (vbk k)), y k i * D k i k x * y k x + 1 / 10000000000 * y k i ^ 2 = …
      · simp only [D, if_true, mul_sub, sub_mul, sum_sub_distrib, mul_ite, ite_mul, mul_zero, zero_mul, sum_ite_eq, hi]
        --> ⊢ ∑ x ∈ range (vsz (vbk k)), y k i * vD (vbk k) i x * y k x - y k i * (1 / 10000000000) * y k i + 1 / 10000000000 * y k i ^ 2 = …
        ring
      --> ⊢ ∀ b ∈ range 64, b ≠ k → ∑ x ∈ range (vsz (vbk b)), y k i * D k i b x * y b x = 0
      · intro b _ n; simp [D, n.symm]
    simp only [mul_sub, sub_mul, sum_sub_distrib] at e2
    --> e2 : ∑ x ∈ T, ∑ x_1 ∈ T, y x.fst x.snd * P x.fst x.snd x_1.fst x_1.snd * y x_1.fst x_1.snd - ∑ x ∈ T, ∑ x_1 ∈ T, y x.fst x.snd * D x.fst x.snd x_1.fst x_1.snd * y x_1.fst x_1.snd ≤ …
    have e4 : quad 11236 vR (fun A => ∑ k ∈ range 64, ∑ i ∈ range (vsz (vbk k)), vO k i A * y k i)
        = ∑ t ∈ T, ∑ u ∈ T, y t.1 t.2 * P t.1 t.2 u.1 u.2 * y u.1 u.2 := by
      refine Eq.trans ?_ e1
      --> ⊢ … = ∑ A ∈ range 11236, ∑ B ∈ range 11236, (∑ t ∈ T, vO t.fst t.snd A * y t.fst t.snd) * vR A B * ∑ u ∈ T, vO u.fst u.snd B * y u.fst u.snd
      simp only [quad, hT, sum_sigma]
    linarith
  --> ⊢ ∀ i ∈ T, ∀ j ∈ T, P i.fst i.snd j.fst j.snd - D i.fst i.snd j.fst j.snd = P j.fst j.snd i.fst i.snd - D j.fst j.snd i.fst i.snd
  · rintro ⟨k, i⟩ _ ⟨l, j⟩ _
    --> k i : ℕ;  a✝¹ : ⟨k, i⟩ ∈ T;  l j : ℕ;  a✝ : ⟨l, j⟩ ∈ T
    --> ⊢ P ⟨k, i⟩.fst ⟨k, i⟩.snd ⟨l, j⟩.fst ⟨l, j⟩.snd - D ⟨k, i⟩.fst ⟨k, i⟩.snd ⟨l, j⟩.fst ⟨l, j⟩.snd = P ⟨l, j⟩.fst ⟨l, j⟩.snd ⟨k, i⟩.fst ⟨k, i⟩.snd - D ⟨l, j⟩.fst ⟨l, j⟩.snd ⟨k, i⟩.fst ⟨k, i⟩.snd
    refine congrArg₂ _ ?_ ?_
    --> ⊢ P ⟨k, i⟩.fst ⟨k, i⟩.snd ⟨l, j⟩.fst ⟨l, j⟩.snd = P ⟨l, j⟩.fst ⟨l, j⟩.snd ⟨k, i⟩.fst ⟨k, i⟩.snd
    · simp only [P, mul_sum]
      --> ⊢ ∑ x ∈ range 11236, ∑ i_1 ∈ range 11236, vO l j x * (vO k i i_1 * vR i_1 x) = ∑ x ∈ range 11236, ∑ i_1 ∈ range 11236, vO k i x * (vO l j i_1 * vR i_1 x)
      rw [sum_comm]
      --> ⊢ ∑ y ∈ range 11236, ∑ x ∈ range 11236, vO l j x * (vO k i y * vR y x) = …
      refine sum_congr rfl fun A hA => sum_congr rfl fun B hB => ?_
      --> A : ℕ;  hA : A ∈ range 11236;  B : ℕ;  hB : B ∈ range 11236
      --> ⊢ vO l j B * (vO k i A * vR A B) = vO k i A * (vO l j B * vR B A)
      rw [vR_symm h he (mem_range.1 hA) (mem_range.1 hB)]; /-> ⊢ vO l j B * (vO k i A * vR B A) = vO k i A * (vO l j B * vR B A) -/ ring
    --> ⊢ D ⟨k, i⟩.fst ⟨k, i⟩.snd ⟨l, j⟩.fst ⟨l, j⟩.snd = D ⟨l, j⟩.fst ⟨l, j⟩.snd ⟨k, i⟩.fst ⟨k, i⟩.snd
    · by_cases c : k = l
      --> c : k = l
      · subst c; /-> a✝ : ⟨k, j⟩ ∈ T  ⊢ D ⟨k, i⟩.fst ⟨k, i⟩.snd ⟨k, j⟩.fst ⟨k, j⟩.snd = D ⟨k, j⟩.fst ⟨k, j⟩.snd ⟨k, i⟩.fst ⟨k, i⟩.snd -/ simp only [D, vD_symm _ i, eq_comm (a := i)]
      --> c : ¬k = l
      · simp [D, c, Ne.symm c]
  --> ⊢ ∀ i ∈ T, ∑ j ∈ T, |P i.fst i.snd j.fst j.snd - D i.fst i.snd j.fst j.snd| ≤ 1 / 10000000000
  · rintro ⟨k, i⟩ ht
    --> k i : ℕ;  ht : ⟨k, i⟩ ∈ T
    --> ⊢ ∑ j ∈ T, |P ⟨k, i⟩.fst ⟨k, i⟩.snd j.fst j.snd - D ⟨k, i⟩.fst ⟨k, i⟩.snd j.fst j.snd| ≤ 1 / 10000000000
    simp only [hT, mem_sigma, mem_range] at ht
    --> ht : k < 64 ∧ i < vsz (vbk k)
    have := h.2.2.1 k ht.1 i ht.2
    --> this : vrow k i ≤ 1 / 10000000000
    refine le_trans (le_of_eq ?_) (this.trans (by norm_num))
    --> ⊢ ∑ j ∈ T, |P ⟨k, i⟩.fst ⟨k, i⟩.snd j.fst j.snd - D ⟨k, i⟩.fst ⟨k, i⟩.snd j.fst j.snd| = vrow k i
    simp only [hT, sum_sigma, vrow]
    --> ⊢ ∑ x ∈ range 64, ∑ x_1 ∈ range (vsz (vbk x)), |P k i x x_1 - D k i x x_1| = ∑ x ∈ range 64, if x / 8 = k / 8 then ∑ x_1 ∈ range (vsz (vbk x)), |(∑ x_2 ∈ range (vrn x x_1), vrc x x_2 x_1 * if vlab (vrp x x_2 x_1) = k / 8 then ∑ f ∈ range (vrn k i), vrc k f i * vR (vrp k f i) (vrp x x_2 x_1) else 0) - if k = x then vD (vbk k) i x_1 - if i = x_1 then 1 / 10000000000 else 0 else 0| else 0
    refine sum_congr rfl fun l hl => ?_
    --> l : ℕ;  hl : l ∈ range 64
    --> ⊢ ∑ x ∈ range (vsz (vbk l)), |P k i l x - D k i l x| = if l / 8 = k / 8 then ∑ x ∈ range (vsz (vbk l)), |(∑ x_1 ∈ range (vrn l x), vrc l x_1 x * if vlab (vrp l x_1 x) = k / 8 then ∑ f ∈ range (vrn k i), vrc k f i * vR (vrp k f i) (vrp l x_1 x) else 0) - if k = l then vD (vbk k) i x - if i = x then 1 / 10000000000 else 0 else 0| else 0
    have z : ∀ B, vlab B ≠ k / 8 → ∑ A ∈ range 11236, vO k i A * vR A B = 0 := fun B n => sum_eq_zero fun A hA => by
      --> B : ℕ;  n : vlab B ≠ k / 8;  A : ℕ;  hA : A ∈ range 11236  ⊢ vO k i A * vR A B = 0
      by_contra c
      --> c : ¬vO k i A * vR A B = 0  ⊢ False
      have := (vO_ne h (mem_range.1 hA) (left_ne_zero_of_mul c)).1
      --> this : vlab A = k / 8
      exact right_ne_zero_of_mul c (geri_lab (by rw [← this] at n; /-> n : vlab B ≠ vlab A  ⊢ zlab (A / 106) (A % 106) ≠ zlab (B / 106) (B % 106) -/ exact n.symm))
    by_cases c : l / 8 = k / 8
    --> c : l / 8 = k / 8
    · rw [if_pos c]
      --> ⊢ ∑ x ∈ range (vsz (vbk l)), |P k i l x - D k i l x| = ∑ x ∈ range (vsz (vbk l)), |(∑ x_1 ∈ range (vrn l x), vrc l x_1 x * if vlab (vrp l x_1 x) = k / 8 then ∑ f ∈ range (vrn k i), vrc k f i * vR (vrp k f i) (vrp l x_1 x) else 0) - if k = l then vD (vbk k) i x - if i = x then 1 / 10000000000 else 0 else 0|
      refine sum_congr rfl fun j hj => congrArg _ (congrArg₂ _ ?_ ?_)
      --> j : ℕ;  hj : j ∈ range (vsz (vbk l))
      --> ⊢ P k i l j = ∑ x ∈ range (vrn l j), vrc l x j * if vlab (vrp l x j) = k / 8 then ∑ f ∈ range (vrn k i), vrc k f i * vR (vrp k f i) (vrp l x j) else 0
      · simp only [P]
        --> ⊢ ∑ B ∈ range 11236, vO l j B * ∑ A ∈ range 11236, vO k i A * vR A B = …
        rw [vO_sum h (mem_range.1 hl) (mem_range.1 hj)]
        --> ⊢ ∑ f ∈ range (vrn l j), vrc l f j * ∑ A ∈ range 11236, vO k i A * vR A (vrp l f j) = …
        refine sum_congr rfl fun g _ => congrArg _ ?_
        --> g : ℕ;  x✝ : g ∈ range (vrn l j)
        --> ⊢ ∑ A ∈ range 11236, vO k i A * vR A (vrp l g j) = if vlab (vrp l g j) = k / 8 then ∑ f ∈ range (vrn k i), vrc k f i * vR (vrp k f i) (vrp l g j) else 0
        split_ifs with d
        --> d : vlab (vrp l g j) = k / 8
        --> ⊢ ∑ A ∈ range 11236, vO k i A * vR A (vrp l g j) = ∑ f ∈ range (vrn k i), vrc k f i * vR (vrp k f i) (vrp l g j)
        · rw [vO_sum h ht.1 ht.2]
        --> d : ¬vlab (vrp l g j) = k / 8  ⊢ ∑ A ∈ range 11236, vO k i A * vR A (vrp l g j) = 0
        · rw [z _ d]
      --> j : ℕ;  hj : j ∈ range (vsz (vbk l))
      --> ⊢ D k i l j = if k = l then vD (vbk k) i j - if i = j then 1 / 10000000000 else 0 else 0
      · simp [D]
    --> c : ¬l / 8 = k / 8
    · rw [if_neg c, sum_eq_zero]
      --> ⊢ ∀ x ∈ range (vsz (vbk l)), |P k i l x - D k i l x| = 0
      intro j _
      --> j : ℕ;  a✝ : j ∈ range (vsz (vbk l))  ⊢ |P k i l j - D k i l j| = 0
      have : P k i l j = 0 := sum_eq_zero fun B hB => by
        --> B : ℕ;  hB : B ∈ range 11236  ⊢ vO l j B * ∑ A ∈ range 11236, vO k i A * vR A B = 0
        by_contra d
        --> d : ¬vO l j B * ∑ A ∈ range 11236, vO k i A * vR A B = 0  ⊢ False
        have := (vO_ne h (mem_range.1 hB) (left_ne_zero_of_mul d)).1
        --> this : vlab B = l / 8
        exact right_ne_zero_of_mul d (z B (by omega))
      have n : k ≠ l := by rintro rfl; /-> hl : k ∈ range 64;  c : ¬k / 8 = k / 8;  a✝ : j ∈ range (vsz (vbk k));  this : P k i k j = 0  ⊢ False -/ exact c rfl
      simp [this, D, n]

theorem vDZ {b : ℕ} (hb : b < 32) (u : ℕ → ℝ) :
    quad (vsz b) (vD b) (fun i => ∑ j ∈ range (vsz b), vZ b i j * u j) ≤ ∑ i ∈ range (vsz b), u i * ∑ j ∈ range (vsz b), vZ b i j * u j := by
  set y := fun i => ∑ j ∈ range (vsz b), vZ b i j * u j with hy
  --> ⊢ quad (vsz b) (vD b) y ≤ ∑ i ∈ range (vsz b), u i * ∑ j ∈ range (vsz b), vZ b i j * u j
  have := h.2.2.2.1 b hb fun i => if i < vsz b then u i else -y (i - vsz b)
  --> this : 0 ≤ ∑ i ∈ range (vsz b + vsz b), ∑ j ∈ range (vsz b + vsz b), (if i < vsz b then u i else -y (i - vsz b)) * (fun i j => vM b i j) i j * if j < vsz b then u j else -y (j - vsz b)
  simp only [sum_range_add, sum_add_distrib] at this
  have e : ∀ a b c d a' q : ℝ, 0 ≤ a + b + (c + d) → a = a' → b = -2 * q → c = 0 → d = q → q ≤ a' := by
    intros; /-> a✝⁵ b✝ c✝ d✝ a'✝ q✝ : ℝ;  a✝⁴ : 0 ≤ a✝⁵ + b✝ + (c✝ + d✝);  a✝³ : a✝⁵ = a'✝;  a✝² : b✝ = -2 * q✝;  a✝¹ : c✝ = 0;  a✝ : d✝ = q✝  ⊢ q✝ ≤ a'✝ -/ linarith
  refine e _ _ _ _ _ _ this ?_ ?_ ?_ ?_
  --> ⊢ (∑ x ∈ range (vsz b), ∑ x_1 ∈ range (vsz b), (if x < vsz b then u x else -y (x - vsz b)) * vM b x x_1 * if x_1 < vsz b then u x_1 else -y (x_1 - vsz b)) = …
  · simp only [mul_sum]
    --> ⊢ … = ∑ x ∈ range (vsz b), ∑ i ∈ range (vsz b), u x * (vZ b x i * u i)
    refine sum_congr rfl fun i hi => sum_congr rfl fun j hj => ?_
    --> i : ℕ;  hi : i ∈ range (vsz b);  j : ℕ;  hj : j ∈ range (vsz b)
    --> ⊢ ((if i < vsz b then u i else -y (i - vsz b)) * vM b i j * if j < vsz b then u j else -y (j - vsz b)) = u i * (vZ b i j * u j)
    simp [vM, mem_range.1 hi, mem_range.1 hj, mul_assoc]
  --> ⊢ (∑ x ∈ range (vsz b), ∑ x_1 ∈ range (vsz b), (if vsz b + x < vsz b then u (vsz b + x) else -y (vsz b + x - vsz b)) * vM b (vsz b + x) x_1 * if x_1 < vsz b then u x_1 else -y (x_1 - vsz b)) = -2 * quad (vsz b) (vD b) y
  · rw [quad, mul_sum]
    --> ⊢ … = ∑ i ∈ range (vsz b), -2 * ∑ j ∈ range (vsz b), y i * vD b i j * y j
    refine sum_congr rfl fun i hi => ?_
    --> i : ℕ;  hi : i ∈ range (vsz b)
    --> ⊢ (∑ x ∈ range (vsz b), (if vsz b + i < vsz b then u (vsz b + i) else -y (vsz b + i - vsz b)) * vM b (vsz b + i) x * if x < vsz b then u x else -y (x - vsz b)) = …
    trans ∑ j ∈ range (vsz b), ∑ l ∈ range (vsz b), -2 * (y i * vD b i l * (vZ b l j * u j))
    --> ⊢ … = ∑ j ∈ range (vsz b), ∑ l ∈ range (vsz b), -2 * (y i * vD b i l * (vZ b l j * u j))
    · refine sum_congr rfl fun j hj => ?_
      --> j : ℕ;  hj : j ∈ range (vsz b)
      --> ⊢ (… * vM b (vsz b + i) j * if j < vsz b then u j else -y (j - vsz b)) = …
      simp only [vM, mem_range.1 hj, add_lt_iff_neg_left, not_lt_zero, if_true, if_false, Nat.add_sub_cancel_left, mul_sum, sum_mul]
      --> ⊢ ∑ i_1 ∈ range (vsz b), -y i * (2 * (vD b i i_1 * vZ b j i_1)) * u j = …
      exact sum_congr rfl fun l _ => by rw [vZ_symm]; push_cast; /-> l : ℕ;  x✝ : l ∈ range (vsz b)  ⊢ -y i * (2 * (vD b i l * vZ b l j)) * u j = -2 * (y i * vD b i l * (vZ b l j * u j)) -/ ring
    --> ⊢ ∑ j ∈ range (vsz b), ∑ l ∈ range (vsz b), -2 * (y i * vD b i l * (vZ b l j * u j)) = …
    · rw [sum_comm]; simp only [← mul_sum]; /-> ⊢ -2 * ∑ i_1 ∈ range (vsz b), y i * vD b i i_1 * ∑ i ∈ range (vsz b), vZ b i_1 i * u i = … -/ rfl
  --> ⊢ (∑ x ∈ range (vsz b), ∑ x_1 ∈ range (vsz b), (if x < vsz b then u x else -y (x - vsz b)) * vM b x (vsz b + x_1) * if vsz b + x_1 < vsz b then u (vsz b + x_1) else -y (vsz b + x_1 - vsz b)) = 0
  · refine sum_eq_zero fun i hi => sum_eq_zero fun j hj => ?_
    --> i : ℕ;  hi : i ∈ range (vsz b);  j : ℕ;  hj : j ∈ range (vsz b)
    --> ⊢ ((if i < vsz b then u i else -y (i - vsz b)) * vM b i (vsz b + j) * if vsz b + j < vsz b then u (vsz b + j) else -y (vsz b + j - vsz b)) = 0
    simp [vM, mem_range.1 hi]
  --> ⊢ (∑ x ∈ range (vsz b), ∑ x_1 ∈ range (vsz b), (if vsz b + x < vsz b then u (vsz b + x) else -y (vsz b + x - vsz b)) * vM b (vsz b + x) (vsz b + x_1) * if vsz b + x_1 < vsz b then u (vsz b + x_1) else -y (vsz b + x_1 - vsz b)) = quad (vsz b) (vD b) y
  · refine sum_congr rfl fun i hi => sum_congr rfl fun j hj => ?_
    --> i : ℕ;  hi : i ∈ range (vsz b);  j : ℕ;  hj : j ∈ range (vsz b)
    --> ⊢ ((if vsz b + i < vsz b then u (vsz b + i) else -y (vsz b + i - vsz b)) * vM b (vsz b + i) (vsz b + j) * if vsz b + j < vsz b then u (vsz b + j) else -y (vsz b + j - vsz b)) = y i * vD b i j * y j
    simp [vM]

theorem vRV (he : Eri.Facts) (x : ℕ → ℝ) :
    quad 11236 vR (fun A => ∑ B ∈ range 11236, vV A B * x B) ≤ quad 11236 vV x := by
  obtain ⟨u, hu⟩ : ∃ u : ℕ → ℕ → ℝ, ∀ k j, u k j = ∑ B ∈ range 11236, vO k j B * x B := ⟨_, fun _ _ => rfl⟩
  obtain ⟨y, hy⟩ : ∃ y : ℕ → ℕ → ℝ, ∀ k i, y k i = ∑ j ∈ range (vsz (vbk k)), vZ (vbk k) i j * u k j := ⟨_, fun _ _ => rfl⟩
  have e1 : ∀ A ∈ range 11236, ∑ B ∈ range 11236, vV A B * x B = ∑ k ∈ range 64, ∑ i ∈ range (vsz (vbk k)), vO k i A * y k i := by
    intro A hA
    --> A : ℕ;  hA : A ∈ range 11236
    rw [sum_congr rfl fun B hB => by rw [vV_eq h (mem_range.1 hA) (mem_range.1 hB)]]
    --> ⊢ ∑ B ∈ range 11236, (∑ k ∈ range 64, ∑ i ∈ range (vsz (vbk k)), vO k i A * ∑ j ∈ range (vsz (vbk k)), vZ (vbk k) i j * vO k j B) * x B = …
    simp only [hy, hu, sum_mul, mul_sum, sum_comm (s := range 11236), mul_assoc]
  refine le_trans (le_of_eq ?_) ((vRD h he y).trans ?_)
  --> ⊢ … = quad 11236 vR fun A => ∑ k ∈ range 64, ∑ i ∈ range (vsz (vbk k)), vO k i A * y k i
  · exact sum_congr rfl fun A hA => sum_congr rfl fun B hB => by simp only [e1 A hA, e1 B hB]
  --> ⊢ ∑ k ∈ range 64, quad (vsz (vbk k)) (vD (vbk k)) (y k) ≤ quad 11236 vV x
  · have e2 : quad 11236 vV x = ∑ k ∈ range 64, ∑ i ∈ range (vsz (vbk k)), u k i * y k i := by
      simp only [quad, mul_assoc, ← mul_sum]
      --> ⊢ ∑ x_1 ∈ range 11236, x x_1 * ∑ i ∈ range 11236, vV x_1 i * x i = …
      rw [sum_congr rfl fun A hA => by rw [e1 A hA]]
      --> ⊢ ∑ A ∈ range 11236, x A * ∑ k ∈ range 64, ∑ i ∈ range (vsz (vbk k)), vO k i A * y k i = …
      simp only [hu, sum_mul, mul_sum, sum_comm (s := range 11236)]
      --> ⊢ ∑ x_1 ∈ range 64, ∑ y_1 ∈ range (vsz (vbk x_1)), ∑ x_2 ∈ range 11236, x x_2 * (vO x_1 y_1 x_2 * y x_1 y_1) = ∑ x_1 ∈ range 64, ∑ x_2 ∈ range (vsz (vbk x_1)), ∑ i ∈ range 11236, vO x_1 x_2 i * x i * y x_1 x_2
      exact sum_congr rfl fun _ _ => sum_congr rfl fun _ _ => sum_congr rfl fun _ _ => by ring
    rw [e2]
    --> ⊢ … ≤ ∑ k ∈ range 64, ∑ i ∈ range (vsz (vbk k)), u k i * y k i
    refine sum_le_sum fun k hk => ?_
    --> k : ℕ;  hk : k ∈ range 64
    --> ⊢ quad (vsz (vbk k)) (vD (vbk k)) (y k) ≤ ∑ i ∈ range (vsz (vbk k)), u k i * y k i
    have := vDZ h (h.2.1 k (mem_range.1 hk)).1 (u k)
    --> this : (quad (vsz (vbk k)) (vD (vbk k)) fun i => ∑ j ∈ range (vsz (vbk k)), vZ (vbk k) i j * u k j) ≤ ∑ i ∈ range (vsz (vbk k)), u k i * ∑ j ∈ range (vsz (vbk k)), vZ (vbk k) i j * u k j
    simpa only [← hy] using this
end
end BH
end
end

-- Module Spe
def Spe.Facts : Prop :=
  (∀ «g» : ℕ, «g» < (3 : ℕ) → (∀ «m» : ℕ, «m» < (8 : ℕ) → (∀ «r» : ℕ, «r» < (Numerics.«bnn» «g» «m») → (∀ «s» : ℕ, «s» < (Numerics.«bnn» «g» «m») → (((Numerics.«bxm» (Numerics.«bx» «g» «m» «r» «s»)) = «m») ∧ (((Numerics.«bxa» (Numerics.«bx» «g» «m» «r» «s»)) = (Numerics.«bea» «g» «m» «r»)) ∧ ((Numerics.«bxb» (Numerics.«bx» «g» «m» «r» «s»)) = (Numerics.«bea» «g» «m» «s»)))))))) ∧
  True
section
noncomputable section
namespace BH
open Real Finset QM Numerics

def tp (f g : Fn) : Config 2 → ℝ := fun y => f (y 0) * g (y 1)
def RF (F G : Config 2 → ℝ) : ℝ := ∫ y, KK 0 (y 0 - y 1) * (F y * G y)

theorem rapid_tp {f g : Fn} (hf : Trial f) (hg : Trial g) : Rapid (tp f g) := by
  unfold tp; fun_prop

theorem sub_rapid : IsSubspace (fun F : Config 2 → ℝ => Rapid F) := by
  refine ⟨?_, fun t f g hf hg => ?_⟩
  --> ⊢ Rapid 0
  · have h := rapid_tp (trial_GO 0 0) (trial_GO 0 0)
    --> h : Rapid (tp (GO 0 0) (GO 0 0))
    have : Rapid fun x => 0 * tp (GO 0 0) (GO 0 0) x := by fun_prop
    simp only [zero_mul] at this; /-> this : Rapid fun x => 0 -/ exact this
  --> t : ℝ;  f g : Config 2 → ℝ;  hf : Rapid f;  hg : Rapid g  ⊢ Rapid (t • f + g)
  · show Rapid fun x => t * f x + g x
    fun_prop

theorem weight_K01 : Weight fun y : Config 2 => KK 0 (y 0 - y 1) := by
  have : (0 : Fin 2) ≠ 1 := by decide
  fun_prop (disch := assumption)

theorem int_RF {F G : Config 2 → ℝ} (hF : Rapid F) (hG : Rapid G) :
    Integrable fun y : Config 2 => KK 0 (y 0 - y 1) * (F y * G y) := by
  have key : ∀ V : Config 2 → ℝ, Weight V → Integrable fun y => V y * (F y * G y) := by
    intro V hV; /-> V : Config 2 → ℝ;  hV : Weight V -/ fun_prop
  exact key _ weight_K01

theorem form_RF : IsForm (fun F : Config 2 → ℝ => Rapid F) RF :=
  ⟨sub_rapid, fun f g _ _ => by simp only [RF, mul_comm], fun f hf t g h hg hh => by
    --> ⊢ RF f (t • g + h) = t * RF f g + RF f h
    simp only [RF, ← integral_const_mul]
    --> ⊢ ∫ (y : Config 2), KK 0 (y 0 - y 1) * (f y * (t • g + h) y) = (∫ (a : Config 2), t * (KK 0 (a 0 - a 1) * (f a * g a))) + ∫ (y : Config 2), KK 0 (y 0 - y 1) * (f y * h y)
    rw [← integral_add (by first | exact (int_RF hf hg).const_mul _ | exact (int_RF hg hf).const_mul _)
      (by first | exact int_RF hf hh | exact int_RF hh hf)]
    --> ⊢ … = ∫ (a : Config 2), … + KK 0 (a 0 - a 1) * (f a * h a)
    congr 1; ext x; simp; /-> x : Config 2  ⊢ KK 0 (x 0 - x 1) * (f x * (t * g x + h x)) = t * (KK 0 (x 0 - x 1) * (f x * g x)) + KK 0 (x 0 - x 1) * (f x * h x) -/ ring⟩

theorem RF_tp {f g f' g' : Fn} (hf : Trial f) (hg : Trial g) (hf' : Trial f') (hg' : Trial g') :
    RF (tp f g) (tp f' g') = inter (KK 0) (f * f') (g * g') := by
  have h1 : Rapid (f * f') := by show Rapid fun x => f x * f' x; fun_prop
  have h2 : Rapid (g * g') := by show Rapid fun x => g x * g' x; fun_prop
  rw [inter_eq_prod (weight_KK 0) h1 h2, ← (volume_preserving_finTwoArrow Space).integral_comp']
  --> ⊢ RF (tp f g) (tp f' g') = ∫ (x : Fin 2 → Space), (f * f') (MeasurableEquiv.finTwoArrow x).1 * (g * g') (MeasurableEquiv.finTwoArrow x).2 * KK 0 ((MeasurableEquiv.finTwoArrow x).1 - (MeasurableEquiv.finTwoArrow x).2)
  unfold RF; congr 1; ext y; simp [tp]; /-> y : Config 2  ⊢ KK 0 (y 0 - y 1) * (f (y 0) * g (y 1) * (f' (y 0) * g' (y 1))) = f (y 0) * f' (y 0) * (g (y 1) * g' (y 1)) * KK 0 (y 0 - y 1) -/ ring

theorem rapid_lin {ι : Type} (s : Finset ι) (c : ι → ℝ) {F : ι → Config 2 → ℝ} (h : ∀ i, Rapid (F i)) :
    Rapid (∑ i ∈ s, c i • F i) := by
  classical
  induction s using Finset.induction with
  --> ⊢ Rapid (∑ i ∈ ∅, c i • F i)
  | empty => simpa using sub_rapid.1
  --> a : ι;  ha : a ∉ s;  ih : Rapid (∑ i ∈ s, c i • F i)  ⊢ Rapid (∑ i ∈ insert a s, c i • F i)
  | insert a s ha ih => rw [sum_insert ha]; /-> ⊢ Rapid (c a • F a + ∑ x ∈ s, c x • F x) -/ exact sub_rapid.2 _ _ _ (h a) ih

theorem RF_lin {ι : Type} (s : Finset ι) (c : ι → ℝ) {F : ι → Config 2 → ℝ} {G} (h : ∀ i, Rapid (F i)) (hG : Rapid G) :
    RF (∑ i ∈ s, c i • F i) G = ∑ i ∈ s, c i * RF (F i) G := form_RF.sum_left (fun i _ => h i) hG c

theorem RF_comm (F G) : RF F G = RF G F := by simp only [RF, mul_comm]

def ire (c : ℕ) : ℤ := if c = 0 then 1 else if c % 2 = 1 then 1 else 0
def iim (c : ℕ) : ℤ := if c = 0 then 0 else if c % 2 = 1 then 0 else -1
def kap (c : ℕ) : ℝ := if c = 0 then 1 else √2
def kap2 (c : ℕ) : ℤ := if c = 0 then 1 else 2
def iAr (t c d : ℕ) : ℤ := if t = 0 then ire c * ire d - iim c * iim d else ire c * ire d + iim c * iim d
def iAi (t c d : ℕ) : ℤ := if t = 0 then ire c * iim d + iim c * ire d else
  if chm d ≤ chm c then iim c * ire d - ire c * iim d else ire c * iim d - iim c * ire d
def iZ (t c d u e f : ℕ) : ℤ := if pMn t (chm c) (chm d) = 0 then 2 * iAr t c d * iAr u e f else iAr t c d * iAr u e f + iAi t c d * iAi u e f
def chl (m : ℕ) : Finset ℕ := if m = 0 then {0} else {2 * m - 1, 2 * m}

theorem kap_sq (c) : (kap2 c : ℝ) = kap c * kap c := by
  unfold kap kap2; /-> ⊢ ↑(if c = 0 then 1 else 2) = (if c = 0 then 1 else √2) * if c = 0 then 1 else √2 -/ split_ifs <;> simp
theorem eang_int (t c d u e f) : eang t c d u e f = kap c * kap d * kap e * kap f * iZ t c d u e f / 8 := by
  have h1 (c) : chre c = kap c * ire c := by unfold chre kap ire; /-> ⊢ (if c = 0 then 1 else if c % 2 = 1 then √2 else 0) = (if c = 0 then 1 else √2) * ↑(if c = 0 then 1 else if c % 2 = 1 then 1 else 0) -/ split_ifs <;> simp
  have h2 (c) : chim c = kap c * iim c := by unfold chim kap iim; /-> ⊢ (if c = 0 then 0 else if c % 2 = 1 then 0 else -√2) = (if c = 0 then 1 else √2) * ↑(if c = 0 then 0 else if c % 2 = 1 then 0 else -1) -/ split_ifs <;> simp
  have h3 (t c d) : pAr t c d = kap c * kap d * iAr t c d / 2 := by
    simp only [pAr, iAr, h1, h2]; /-> ⊢ (if t = 0 then kap c * ↑(ire c) * (kap d * ↑(ire d)) - kap c * ↑(iim c) * (kap d * ↑(iim d)) else kap c * ↑(ire c) * (kap d * ↑(ire d)) + kap c * ↑(iim c) * (kap d * ↑(iim d))) / 2 = kap c * kap d * ↑(if t = 0 then ire c * ire d - iim c * iim d else ire c * ire d + iim c * iim d) / 2 -/ split_ifs <;> push_cast <;> ring
  have h4 (t c d) : pAi t c d = kap c * kap d * iAi t c d / 2 := by
    simp only [pAi, iAi, h1, h2]; split_ifs <;> push_cast <;> ring
  simp only [eang, iZ, h3, h4]; /-> ⊢ (if pMn t (chm c) (chm d) = 0 then kap c * kap d * ↑(iAr t c d) / 2 * (kap e * kap f * ↑(iAr u e f) / 2) else (kap c * kap d * ↑(iAr t c d) / 2 * (kap e * kap f * ↑(iAr u e f) / 2) + kap c * kap d * ↑(iAi t c d) / 2 * (kap e * kap f * ↑(iAi u e f) / 2)) / 2) = kap c * kap d * kap e * kap f * ↑(if pMn t (chm c) (chm d) = 0 then 2 * iAr t c d * iAr u e f else iAr t c d * iAr u e f + iAi t c d * iAi u e f) / 8 -/ split_ifs <;> push_cast <;> ring

theorem ang_int : ∀ c1 < 15, ∀ c2 < 15, ∀ m < 8, ∀ t < 2, ∀ u < 2,
    kap2 c1 * ∑ c ∈ chl m, (if pMn t (chm c1) m = pMn u (chm c2) m then kap2 c * iZ t c1 c u c2 c else 0) =
    if c1 = c2 then (if m = 0 then 2 else if c1 = 0 then 4 else if t = u then 8 else 0) else 0 := by
  decide +kernel

theorem chl_chm {c m} (h : c ∈ chl m) : chm c = m := by
  unfold chl at h; unfold chm; /-> h : c ∈ if m = 0 then {0} else {2 * m - 1, 2 * m}  ⊢ (c + 1) / 2 = m -/ split_ifs at h <;> simp at h <;> omega

theorem sum_chl (f : ℕ → ℝ) : ∑ c ∈ range 15, f c = ∑ m ∈ range 8, ∑ c ∈ chl m, f c := by
  simp [sum_range_succ, chl]; /-> ⊢ f 0 + f 1 + f 2 + f 3 + f 4 + f 5 + f 6 + f 7 + f 8 + f 9 + f 10 + f 11 + f 12 + f 13 + f 14 = f 0 + (f 1 + f 2) + (f 3 + f 4) + (f 5 + f 6) + (f 7 + f 8) + (f 9 + f 10) + (f 11 + f 12) + (f 13 + f 14) -/ ring

theorem ang_real {d e m t u : ℕ} (hd : d < 15) (he : e < 15) (hm : m < 8) (ht : t < 2) (hu : u < 2) :
    ∑ c ∈ chl m, (if pMn t (chm d) m = pMn u (chm e) m then eang t d c u e c else 0) =
    if d = e then (if m = 0 then 2 else if d = 0 then 4 else if t = u then 8 else 0) / 8 else 0 := by
  have h := congrArg (Int.cast (R := ℝ)) (ang_int d hd e he m hm t ht u hu)
  --> h : ↑(kap2 d * ∑ c ∈ chl m, if pMn t (chm d) m = pMn u (chm e) m then kap2 c * iZ t d c u e c else 0) = ↑(if d = e then if m = 0 then 2 else if d = 0 then 4 else if t = u then 8 else 0 else 0)
  rw [Int.cast_mul] at h
  --> h : ↑(kap2 d) * ↑(∑ c ∈ chl m, …) = …
  have e1 : ∑ c ∈ chl m, (if pMn t (chm d) m = pMn u (chm e) m then eang t d c u e c else 0) =
      kap d * kap e / 8 * ((∑ c ∈ chl m, (if pMn t (chm d) m = pMn u (chm e) m then kap2 c * iZ t d c u e c else 0) : ℤ) : ℝ) := by
    rw [Int.cast_sum, mul_sum]; refine sum_congr rfl fun c _ => ?_
    --> c : ℕ;  x✝ : c ∈ chl m
    --> ⊢ (if pMn t (chm d) m = pMn u (chm e) m then eang t d c u e c else 0) = kap d * kap e / 8 * ↑(if pMn t (chm d) m = pMn u (chm e) m then kap2 c * iZ t d c u e c else 0)
    split_ifs
    --> h✝ : pMn t (chm d) m = pMn u (chm e) m
    --> ⊢ eang t d c u e c = kap d * kap e / 8 * ↑(kap2 c * iZ t d c u e c)
    · rw [eang_int, Int.cast_mul, kap_sq]; /-> ⊢ kap d * kap c * kap e * kap c * ↑(iZ t d c u e c) / 8 = kap d * kap e / 8 * (kap c * kap c * ↑(iZ t d c u e c)) -/ ring
    --> h✝ : ¬pMn t (chm d) m = pMn u (chm e) m  ⊢ 0 = kap d * kap e / 8 * ↑0
    · simp
  rw [e1]
  --> ⊢ kap d * kap e / 8 * ↑(∑ c ∈ chl m, if pMn t (chm d) m = pMn u (chm e) m then kap2 c * iZ t d c u e c else 0) = …
  generalize ((∑ c ∈ chl m, (if pMn t (chm d) m = pMn u (chm e) m then kap2 c * iZ t d c u e c else 0) : ℤ) : ℝ) = X at h
  --> X : ℝ
  --> h : ↑(kap2 d) * X = ↑(if d = e then if m = 0 then 2 else if d = 0 then 4 else if t = u then 8 else 0 else 0)
  --> ⊢ kap d * kap e / 8 * X = …
  by_cases hde : d = e
  --> hde : d = e
  · subst hde; rw [if_pos rfl] at h ⊢; push_cast at h; rw [← h, kap_sq]; /-> he : d < 15;  e1 : (∑ c ∈ chl m, if pMn t (chm d) m = pMn u (chm d) m then eang t d c u d c else 0) = kap d * kap d / 8 * ↑(∑ c ∈ chl m, if pMn t (chm d) m = pMn u (chm d) m then kap2 c * iZ t d c u d c else 0);  h : ↑(kap2 d) * X = if m = 0 then 2 else if d = 0 then 4 else if t = u then 8 else 0  ⊢ kap d * kap d / 8 * X = kap d * kap d * X / 8 -/ ring
  --> hde : ¬d = e
  · rw [if_neg hde] at h ⊢
    --> h : ↑(kap2 d) * X = ↑0  ⊢ kap d * kap e / 8 * X = 0
    have : (kap2 d : ℝ) ≠ 0 := by unfold kap2; /-> ⊢ ↑(if d = 0 then 1 else 2) ≠ 0 -/ split_ifs <;> simp
    have : X = 0 := (mul_eq_zero.1 (by simpa using h : (kap2 d : ℝ) * X = 0)).resolve_left this
    simp [this]

def II (n m : ℕ) (p q d : ℝ) : ℝ := (if m = 0 then 1 / 2 else 1) *
  ∑ t ∈ range 2, Ip 0 ((n + m - pMn t n m) / 2) ((n + m - pMn t n m) / 2) (pMn t n m) p q d

theorem ang_sum {d e m : ℕ} (hd : d < 15) (he : e < 15) (hm : m < 8) (p q r : ℝ) :
    ∑ c ∈ chl m, Id4 0 d c e c p q r = if d = e then II (chm d) m p q r else 0 := by
  have : ∑ c ∈ chl m, Id4 0 d c e c p q r = ∑ t ∈ range 2, ∑ u ∈ range 2,
      (if d = e then (if m = 0 then 2 else if d = 0 then 4 else if t = u then 8 else 0) / 8 else 0) *
      Ip 0 ((chm d + m - pMn t (chm d) m) / 2) ((chm e + m - pMn u (chm e) m) / 2) (pMn t (chm d) m) p q r := by
    unfold Id4; rw [sum_comm]; refine sum_congr rfl fun t ht => ?_
    --> t : ℕ;  ht : t ∈ range 2
    --> ⊢ ∑ x ∈ chl m, ∑ u ∈ range 2, (if pMn t (chm d) (chm x) = pMn u (chm e) (chm x) then eang t d x u e x else 0) * Ip 0 ((chm d + chm x - pMn t (chm d) (chm x)) / 2) ((chm e + chm x - pMn u (chm e) (chm x)) / 2) (pMn t (chm d) (chm x)) p q r = …
    rw [sum_comm]; refine sum_congr rfl fun u hu => ?_
    --> u : ℕ;  hu : u ∈ range 2  ⊢ ∑ x ∈ chl m, … = …
    rw [← ang_real hd he hm (mem_range.1 ht) (mem_range.1 hu), sum_mul]
    --> ⊢ … = ∑ i ∈ chl m, (if pMn t (chm d) m = pMn u (chm e) m then eang t d i u e i else 0) * …
    refine sum_congr rfl fun c hc => ?_
    --> c : ℕ;  hc : c ∈ chl m
    --> ⊢ (if pMn t (chm d) (chm c) = pMn u (chm e) (chm c) then eang t d c u e c else 0) * Ip 0 ((chm d + chm c - pMn t (chm d) (chm c)) / 2) ((chm e + chm c - pMn u (chm e) (chm c)) / 2) (pMn t (chm d) (chm c)) p q r = (if pMn t (chm d) m = pMn u (chm e) m then eang t d c u e c else 0) * …
    rw [chl_chm hc]
  rw [this]
  --> ⊢ ∑ t ∈ range 2, ∑ u ∈ range 2, (if d = e then (if m = 0 then 2 else if d = 0 then 4 else if t = u then 8 else 0) / 8 else 0) * Ip 0 ((chm d + m - pMn t (chm d) m) / 2) ((chm e + m - pMn u (chm e) m) / 2) (pMn t (chm d) m) p q r = …
  by_cases hde : d = e
  --> hde : d = e
  · subst hde
    --> he : d < 15
    --> this : ∑ c ∈ chl m, Id4 0 d c d c p q r = ∑ t ∈ range 2, ∑ u ∈ range 2, (if d = d then … else 0) * Ip 0 ((chm d + m - pMn t (chm d) m) / 2) ((chm d + m - pMn u (chm d) m) / 2) (pMn t (chm d) m) p q r
    --> ⊢ ∑ t ∈ range 2, ∑ u ∈ range 2, (if d = d then … else 0) * Ip 0 ((chm d + m - pMn t (chm d) m) / 2) ((chm d + m - pMn u (chm d) m) / 2) (pMn t (chm d) m) p q r = if d = d then II (chm d) m p q r else 0
    by_cases h0 : m = 0
    --> h0 : m = 0
    · subst h0; simp [II, sum_range_succ, pMn]; /-> hm : 0 < 8;  this : ∑ c ∈ chl 0, Id4 0 d c d c p q r = ∑ t ∈ range 2, ∑ u ∈ range 2, (if d = d then (if 0 = 0 then 2 else …) / 8 else 0) * Ip 0 ((chm d + 0 - pMn t (chm d) 0) / 2) ((chm d + 0 - pMn u (chm d) 0) / 2) (pMn t (chm d) 0) p q r  ⊢ 2 * (2 * (2 / 8 * Ip 0 0 0 (chm d) p q r)) = Ip 0 0 0 (chm d) p q r -/ ring
    --> h0 : ¬m = 0
    by_cases h1 : d = 0
    --> h1 : d = 0
    · subst h1; simp [II, sum_range_succ, pMn, h0, chm]; /-> hd he : 0 < 15;  this : ∑ c ∈ chl m, Id4 0 0 c 0 c p q r = ∑ t ∈ range 2, ∑ u ∈ range 2, (if 0 = 0 then (if m = 0 then 2 else if 0 = 0 then 4 else if t = u then 8 else 0) / 8 else 0) * Ip 0 ((chm 0 + m - pMn t (chm 0) m) / 2) ((chm 0 + m - pMn u (chm 0) m) / 2) (pMn t (chm 0) m) p q r  ⊢ 2 * (4 / 8 * Ip 0 0 0 m p q r) = Ip 0 0 0 m p q r -/ ring
    --> h1 : ¬d = 0
    · simp [II, sum_range_succ, h0, h1]
  --> hde : ¬d = e
  · simp [hde]

theorem bea_pos (g m r) : 0 < bea g m r := a1_pos _ _
def spr (g e c r : ℕ) : Fn := prim c (bea g (chm c) r) (sg e * bez g (chm c) r)
theorem trial_spr (g e c r) : Trial (spr g e c r) := trial_prim _ _ (bea_pos ..)
def Phi (t e : ℕ) : Config 2 → ℝ := ∑ k ∈ (range 15).sigma fun c => range (bnn t (chm c)) ×ˢ range (bnn t (chm c)),
  bX t (chm k.1) k.2.1 k.2.2 • tp (spr t e k.1 k.2.1) (spr t e k.1 k.2.2)
theorem rapid_Phi (t e) : Rapid (Phi t e) := rapid_lin _ _ fun _ => rapid_tp (trial_spr ..) (trial_spr ..)
theorem RF_Phi (t e) {G} (hG : Rapid G) : RF (Phi t e) G = ∑ c ∈ range 15, ∑ r ∈ range (bnn t (chm c)), ∑ s ∈ range (bnn t (chm c)),
    bX t (chm c) r s * RF (tp (spr t e c r) (spr t e c s)) G := by
  rw [Phi, RF_lin _ _ (fun _ => rapid_tp (trial_spr ..) (trial_spr ..)) hG, sum_sigma]
  --> ⊢ ∑ a ∈ range 15, ∑ s ∈ range (bnn t (chm a)) ×ˢ range (bnn t (chm a)), bX t (chm ⟨a, s⟩.fst) ⟨a, s⟩.snd.1 ⟨a, s⟩.snd.2 * RF (tp (spr t e ⟨a, s⟩.fst ⟨a, s⟩.snd.1) (spr t e ⟨a, s⟩.fst ⟨a, s⟩.snd.2)) G = …
  simp only [sum_product]

def JJ (t n : ℕ) (a z b y : ℝ) : ℝ := ∑ m ∈ range 8, ∑ r ∈ range (bnn t m), ∑ s ∈ range (bnn t m),
  bX t m r s * (gk a z (bea t m r) (bez t m r) * gk b y (bea t m s) (bez t m s) *
    II n m (a + bea t m r) (b + bea t m s) ((Numerics.gc a z (bea t m r) (bez t m r) - Numerics.gc b y (bea t m s) (bez t m s)) ^ 2))

theorem JJ_comm (t n) {a b : ℝ} (ha : 0 < a) (hb : 0 < b) (z y) : JJ t n a z b y = JJ t n b y a z := by
  refine sum_congr rfl fun m _ => ?_
  --> m : ℕ;  x✝ : m ∈ range 8  ⊢ (long)
  rw [sum_comm]; refine sum_congr rfl fun r _ => sum_congr rfl fun s _ => ?_
  --> r : ℕ;  x✝¹ : r ∈ range (bnn t m);  s : ℕ;  x✝ : s ∈ range (bnn t m)
  --> ⊢ bX t m s r * (gk a z (bea t m s) (bez t m s) * gk b y (bea t m r) (bez t m r) * II n m (a + bea t m s) (b + bea t m r) ((gc a z (bea t m s) (bez t m s) - gc b y (bea t m r) (bez t m r)) ^ 2)) = bX t m r s * (gk b y (bea t m r) (bez t m r) * gk a z (bea t m s) (bez t m s) * II n m (b + bea t m r) (a + bea t m s) ((gc b y (bea t m r) (bez t m r) - gc a z (bea t m s) (bez t m s)) ^ 2))
  congr 1
  --> ⊢ bX t m s r = bX t m r s
  · unfold bX; /-> ⊢ ∑ j ∈ range (nX m), bsj t m j * CS m j s * CS m j r = ∑ j ∈ range (nX m), bsj t m j * CS m j r * CS m j s -/ exact sum_congr rfl fun _ _ => by ring
  --> ⊢ gk a z (bea t m s) (bez t m s) * gk b y (bea t m r) (bez t m r) * II n m (a + bea t m s) (b + bea t m r) ((gc a z (bea t m s) (bez t m s) - gc b y (bea t m r) (bez t m r)) ^ 2) = gk b y (bea t m r) (bez t m r) * gk a z (bea t m s) (bez t m s) * II n m (b + bea t m r) (a + bea t m s) ((gc b y (bea t m r) (bez t m r) - gc a z (bea t m s) (bez t m s)) ^ 2)
  congr 1
  --> ⊢ gk a z (bea t m s) (bez t m s) * gk b y (bea t m r) (bez t m r) = gk b y (bea t m r) (bez t m r) * gk a z (bea t m s) (bez t m s)
  · ring
  --> ⊢ II n m (a + bea t m s) (b + bea t m r) ((gc a z (bea t m s) (bez t m s) - gc b y (bea t m r) (bez t m r)) ^ 2) = II n m (b + bea t m r) (a + bea t m s) ((gc b y (bea t m r) (bez t m r) - gc a z (bea t m s) (bez t m s)) ^ 2)
  unfold II; congr 1; refine sum_congr rfl fun u _ => ?_
  --> u : ℕ;  x✝ : u ∈ range 2
  --> ⊢ Ip 0 ((n + m - pMn u n m) / 2) ((n + m - pMn u n m) / 2) (pMn u n m) (a + bea t m s) (b + bea t m r) … = Ip 0 ((n + m - pMn u n m) / 2) ((n + m - pMn u n m) / 2) (pMn u n m) (b + bea t m r) (a + bea t m s) …
  rw [Ip_comm _ _ _ _ (add_pos ha (bea_pos ..)) (add_pos hb (bea_pos ..))]; congr 1; /-> ⊢ (gc a z (bea t m s) (bez t m s) - gc b y (bea t m r) (bez t m r)) ^ 2 = (gc b y (bea t m r) (bez t m r) - gc a z (bea t m s) (bez t m s)) ^ 2 -/ ring

theorem RF_prims (c d e f) {a b a' b' : ℝ} (ha : 0 < a) (hb : 0 < b) (ha' : 0 < a') (hb' : 0 < b') (z y z' y' : ℝ) (k : ℕ) :
    RF (tp (prim d a' (sg k * z')) (prim f b' (sg k * y'))) (tp (prim c a z) (prim e b y)) =
    gk a (sg k * z) a' z' * gk b (sg k * y) b' y' * Id4 0 c d e f (a + a') (b + b')
      ((Numerics.gc a (sg k * z) a' z' - Numerics.gc b (sg k * y) b' y') ^ 2) := by
  have key (z' y') : RF (tp (prim d a' z') (prim f b' y')) (tp (prim c a z) (prim e b y)) =
      gk a z a' z' * gk b y b' y' * Id4 0 c d e f (a + a') (b + b') ((Numerics.gc a z a' z' - Numerics.gc b y b' y') ^ 2) := by
    rw [RF_comm, RF_tp (trial_prim _ _ ha) (trial_prim _ _ hb) (trial_prim _ _ ha') (trial_prim _ _ hb'),
      ← dn_KK _ _ _ _ _ (add_pos ha ha') (add_pos hb hb')]
    --> ⊢ inter (KK 0) (prim c a z * prim d a' z') (prim e b y * prim f b' y') = gk a z a' z' * gk b y b' y' * inter (KK 0) (dn c d (a + a') (gc a z a' z')) (dn e f (b + b') (gc b y b' y'))
    simp only [inter, ← integral_const_mul, Pi.mul_apply, prim_mul _ _ (add_pos ha ha'), prim_mul _ _ (add_pos hb hb'), YY, dn]
    --> ⊢ ∫ (x : Space) (y_1 : Space), gk a z a' z' * (Y c x * Y d x * gs (a + a') (gc a z a' z') x) * (gk b y b' y' * (Y e y_1 * Y f y_1 * gs (b + b') (gc b y b' y') y_1)) * KK 0 (x - y_1) = ∫ (a_1 : Space) (a_2 : Space), gk a z a' z' * gk b y b' y' * (Y c a_1 * Y d a_1 * gs (a + a') (gc a z a' z') a_1 * (Y e a_2 * Y f a_2 * gs (b + b') (gc b y b' y') a_2) * KK 0 (a_1 - a_2))
    congr 1; ext x; congr 1; ext w; /-> x w : Space  ⊢ … * (gk b y b' y' * (Y e w * Y f w * gs (b + b') (gc b y b' y') w)) * KK 0 (x - w) = gk a z a' z' * gk b y b' y' * (Y c x * Y d x * gs (a + a') (gc a z a' z') x * (Y e w * Y f w * gs (b + b') (gc b y b' y') w) * KK 0 (x - w)) -/ ring
  rw [key]
  --> ⊢ gk a z a' (sg k * z') * gk b y b' (sg k * y') * Id4 0 c d e f (a + a') (b + b') ((gc a z a' (sg k * z') - gc b y b' (sg k * y')) ^ 2) = …
  rcases sg_cases k with h | h <;> simp only [h, one_mul, neg_mul, gk_neg, gc_neg]
  --> h : sg k = -1
  --> ⊢ gk a z a' (-z') * gk b y b' (-y') * Id4 0 c d e f (a + a') (b + b') ((gc a z a' (-z') - gc b y b' (-y')) ^ 2) = gk a z a' (-z') * gk b y b' (-y') * Id4 0 c d e f (a + a') (b + b') ((-gc a z a' (-z') - -gc b y b' (-y')) ^ 2)
  congr 2; /-> ⊢ (gc a z a' (-z') - gc b y b' (-y')) ^ 2 = (-gc a z a' (-z') - -gc b y b' (-y')) ^ 2 -/ ring

theorem RF_prim {d f : ℕ} (hd : d < 15) (hf : f < 15) {a b : ℝ} (ha : 0 < a) (hb : 0 < b) (z y : ℝ) (t e) :
    RF (tp (prim d a z) (prim f b y)) (Phi t e) = if d = f then JJ t (chm d) a (sg e * z) b (sg e * y) else 0 := by
  rw [RF_comm, RF_Phi _ _ (rapid_tp (trial_prim _ _ ha) (trial_prim _ _ hb)), sum_chl]
  --> ⊢ ∑ m ∈ range 8, ∑ c ∈ chl m, ∑ r ∈ range (bnn t (chm c)), ∑ s ∈ range (bnn t (chm c)), bX t (chm c) r s * RF (tp (spr t e c r) (spr t e c s)) (tp (prim d a z) (prim f b y)) = …
  simp only [spr, RF_prims _ _ _ _ ha hb (bea_pos ..) (bea_pos ..)]
  --> ⊢ ∑ x ∈ range 8, ∑ x ∈ chl x, ∑ x_1 ∈ range (bnn t (chm x)), ∑ x_2 ∈ range (bnn t (chm x)), bX t (chm x) x_1 x_2 * (gk a (sg e * z) (bea t (chm x) x_1) (bez t (chm x) x_1) * gk b (sg e * y) (bea t (chm x) x_2) (bez t (chm x) x_2) * Id4 0 d x f x (a + bea t (chm x) x_1) (b + bea t (chm x) x_2) ((gc a (sg e * z) (bea t (chm x) x_1) (bez t (chm x) x_1) - gc b (sg e * y) (bea t (chm x) x_2) (bez t (chm x) x_2)) ^ 2)) = …
  rw [sum_congr rfl fun m hm => (sum_congr rfl fun c hc => by rw [chl_chm hc]).trans <| sum_comm.trans <|
    sum_congr rfl fun r _ => sum_comm.trans <| sum_congr rfl fun s _ => by
      --> m : ℕ;  hm : m ∈ range 8;  r : ℕ;  x✝¹ : r ∈ range (bnn t m);  s : ℕ;  x✝ : s ∈ range (bnn t m)
      --> ⊢ ∑ x ∈ chl m, bX t m r s * (gk a (sg e * z) (bea t m r) (bez t m r) * gk b (sg e * y) (bea t m s) (bez t m s) * Id4 0 d x f x (a + bea t m r) (b + bea t m s) ((gc a (sg e * z) (bea t m r) (bez t m r) - gc b (sg e * y) (bea t m s) (bez t m s)) ^ 2)) = ?m.151 m r s
      rw [← mul_sum, ← mul_sum, ang_sum hd hf (mem_range.1 hm)]]
  --> ⊢ ∑ m ∈ range 8, ∑ r ∈ range (bnn t m), ∑ s ∈ range (bnn t m), bX t m r s * (gk a (sg e * z) (bea t m r) (bez t m r) * gk b (sg e * y) (bea t m s) (bez t m s) * if d = f then II (chm d) m (a + bea t m r) (b + bea t m s) ((gc a (sg e * z) (bea t m r) (bez t m r) - gc b (sg e * y) (bea t m s) (bez t m s)) ^ 2) else 0) = …
  split_ifs
  --> h✝ : d = f
  --> ⊢ ∑ x ∈ range 8, ∑ x_1 ∈ range (bnn t x), ∑ x_2 ∈ range (bnn t x), bX t x x_1 x_2 * (gk a (sg e * z) (bea t x x_1) (bez t x x_1) * gk b (sg e * y) (bea t x x_2) (bez t x x_2) * II (chm d) x (a + bea t x x_1) (b + bea t x x_2) ((gc a (sg e * z) (bea t x x_1) (bez t x x_1) - gc b (sg e * y) (bea t x x_2) (bez t x x_2)) ^ 2)) = …
  · rfl
  --> h✝ : ¬d = f
  --> ⊢ ∑ x ∈ range 8, ∑ x_1 ∈ range (bnn t x), ∑ x_2 ∈ range (bnn t x), bX t x x_1 x_2 * (gk a (sg e * z) (bea t x x_1) (bez t x x_1) * gk b (sg e * y) (bea t x x_2) (bez t x x_2) * 0) = 0
  · simp

theorem bJ_eq (h : Spe.Facts) {t g n i j : ℕ} (ht : t < 3) (hg : g < 3) (hn : n < 8) (hi : i < 2 * bnn g n) (hj : j < 2 * bnn g n) :
    bJ t g n i j = JJ t n (bea g n (i / 2)) (sg i * bez g n (i / 2)) (bea g n (j / 2)) (sg j * bez g n (j / 2)) := by
  obtain ⟨e1, e2, e3⟩ := h.1 g hg n hn (i / 2) (by omega) (j / 2) (by omega)
  --> e1 : bxm (bx g n (i / 2) (j / 2)) = n;  e2 : bxa (bx g n (i / 2) (j / 2)) = bea g n (i / 2)
  --> e3 : bxb (bx g n (i / 2) (j / 2)) = bea g n (j / 2)
  unfold bJ JJ
  refine sum_congr rfl fun m hm => ?_
  --> m : ℕ;  hm : m ∈ range 8  ⊢ (long)
  simp only [bJm]
  refine sum_congr rfl fun r hr => ?_
  --> r : ℕ;  hr : r ∈ range (bnn t m)  ⊢ (long)
  rw [mul_sum]; refine sum_congr rfl fun s hs => ?_
  --> s : ℕ;  hs : s ∈ range (bnn t m)  ⊢ (long)
  obtain ⟨f1, f2, f3⟩ := h.1 t ht m (mem_range.1 hm) r (mem_range.1 hr) s (mem_range.1 hs)
  --> f1 : bxm (bx t m r s) = m;  f2 : bxa (bx t m r s) = bea t m r;  f3 : bxb (bx t m r s) = bea t m s
  --> ⊢ (long)
  have hI (d : ℝ) : bI (bx g n (i / 2) (j / 2)) (bx t m r s) d = II n m (bea g n (i / 2) + bea t m r) (bea g n (j / 2) + bea t m s) d := by
    simp only [bI, bpre, bbe, e1, e2, e3, f1, f2, f3, II, Ip]
    rw [sum_comm]; simp only [mul_sum, sum_mul]
    refine sum_congr rfl fun _ _ => sum_congr rfl fun _ _ => ?_
    --> x✝² : x✝³ ∈ range (eng 0);  x✝ : x✝¹ ∈ range 2  ⊢ (long)
    split_ifs <;> push_cast <;> ring
  rw [hI, e2, e3]; ring

theorem bJs_eq (h : Spe.Facts) {t g n i j : ℕ} (ht : t ≤ g) (hg : g < 3) (hn : n < 8) (hi : i < 2 * bnn g n) (hj : j < 2 * bnn g n)
    (hp : g = 2 ∨ i % 2 = j % 2) :
    bJs t g n i j = JJ t n (bea g n (i / 2)) (sg i * bez g n (i / 2)) (bea g n (j / 2)) (sg j * bez g n (j / 2)) := by
  unfold bJs
  --> ⊢ (if j ≤ i then bJt i j t g n else bJt j i t g n) = …
  split_ifs with hij
  --> hij : j ≤ i
  --> ⊢ bJt i j t g n = JJ t n (bea g n (i / 2)) (sg i * bez g n (i / 2)) (bea g n (j / 2)) (sg j * bez g n (j / 2))
  · rw [bJt, if_pos (by omega), bJ_eq h (by omega) hg hn hi hj]
  --> hij : ¬j ≤ i
  --> ⊢ bJt j i t g n = JJ t n (bea g n (i / 2)) (sg i * bez g n (i / 2)) (bea g n (j / 2)) (sg j * bez g n (j / 2))
  · rw [bJt, if_pos (by omega), bJ_eq h (by omega) hg hn hj hi, JJ_comm _ _ (bea_pos ..) (bea_pos ..)]

theorem RF_spr (h : Spe.Facts) {t g c r s : ℕ} (e u v : ℕ) (ht : t ≤ g) (hg : g < 3) (hc : c < 15) (hr : r < bnn g (chm c)) (hs : s < bnn g (chm c))
    (hp : g = 2 ∨ u = v) : RF (tp (spr g u c r) (spr g v c s)) (Phi t e) = bJs t g (chm c) (2 * r + (u + e) % 2) (2 * s + (v + e) % 2) := by
  have e1 (r u : ℕ) : (2 * r + (u + e) % 2) / 2 = r := by omega
  have e2 (r u : ℕ) : sg (2 * r + (u + e) % 2) = sg e * sg u := by
    rw [sg_mod (b := e + u) (by omega)]; /-> ⊢ sg (e + u) = sg e * sg u -/ simp only [sg_eq, pow_add]
  rw [spr, spr, RF_prim hc hc (bea_pos ..) (bea_pos ..), if_pos rfl, bJs_eq h ht hg (by unfold chm; omega) (by omega) (by omega) (by omega)]
  --> ⊢ JJ t (chm c) (bea g (chm c) r) (sg e * (sg u * bez g (chm c) r)) (bea g (chm c) s) (sg e * (sg v * bez g (chm c) s)) = JJ t (chm c) (bea g (chm c) ((2 * r + (u + e) % 2) / 2)) (sg (2 * r + (u + e) % 2) * bez g (chm c) ((2 * r + (u + e) % 2) / 2)) (bea g (chm c) ((2 * s + (v + e) % 2) / 2)) (sg (2 * s + (v + e) % 2) * bez g (chm c) ((2 * s + (v + e) % 2) / 2))
  simp only [e1, e2, mul_assoc]

theorem RF_PhiPhi (h : Spe.Facts) {g t : ℕ} (hg : g < 2) (ht : t < 2) (f e) : RF (Phi g f) (Phi t e) = bR3 g f t e := by
  have key {g t : ℕ} (hg : g < 2) (ht : t ≤ g) (f e) : RF (Phi g f) (Phi t e) = bR2 g f t e := by
    rw [RF_Phi _ _ (rapid_Phi ..), bR2]
    --> ⊢ ∑ c ∈ range 15, ∑ r ∈ range (bnn g (chm c)), ∑ s ∈ range (bnn g (chm c)), bX g (chm c) r s * RF (tp (spr g f c r) (spr g f c s)) (Phi t e) = ∑ c ∈ range 15, ∑ r ∈ range (bnn g (chm c)), ∑ s ∈ range (bnn g (chm c)), bX g (chm c) r s * bJs t g (chm c) (2 * r + (f + e) % 2) (2 * s + (f + e) % 2)
    refine sum_congr rfl fun c hc => sum_congr rfl fun r hr => sum_congr rfl fun s hs => ?_
    --> c : ℕ;  hc : c ∈ range 15;  r : ℕ;  hr : r ∈ range (bnn g (chm c));  s : ℕ
    --> hs : s ∈ range (bnn g (chm c))
    --> ⊢ bX g (chm c) r s * RF (tp (spr g f c r) (spr g f c s)) (Phi t e) = bX g (chm c) r s * bJs t g (chm c) (2 * r + (f + e) % 2) (2 * s + (f + e) % 2)
    rw [RF_spr h _ _ _ ht (by omega) (mem_range.1 hc) (mem_range.1 hr) (mem_range.1 hs) (.inr rfl)]
  unfold bR3; split_ifs with hh
  --> hh : t ≤ g  ⊢ RF (Phi g f) (Phi t e) = bR2 g f t e
  · exact key hg hh ..
  --> hh : ¬t ≤ g  ⊢ RF (Phi g f) (Phi t e) = bR2 t e g f
  · rw [RF_comm]; /-> ⊢ RF (Phi t e) (Phi g f) = bR2 t e g f -/ exact key ht (by omega) ..

theorem tp_sums {ι κ : Type} (s : Finset ι) (t : Finset κ) (x : ι → ℝ) (y : κ → ℝ) (u : ι → Fn) (v : κ → Fn) :
    tp (∑ i ∈ s, x i • u i) (∑ j ∈ t, y j • v j) = ∑ k ∈ s ×ˢ t, (x k.1 * y k.2) • tp (u k.1) (v k.2) := by
  ext w; simp only [tp, Finset.sum_apply, Pi.smul_apply, smul_eq_mul, sum_product, sum_mul_sum]
  --> w : Config 2
  --> ⊢ ∑ i ∈ s, ∑ j ∈ t, x i * u i (w 0) * (y j * v j (w 1)) = ∑ x_1 ∈ s, ∑ x_2 ∈ t, x x_1 * y x_2 * (u x_1 (w 0) * v x_2 (w 1))
  exact sum_congr rfl fun _ _ => sum_congr rfl fun _ _ => by ring

theorem OE_spr (c k) : OE 0 c k = ∑ i ∈ range (2 * hPp (chm c)), (sg (k * i) * eoC 0 (chm c) k (i / 2)) • spr 2 i c (i / 2) := by
  simp [OE, orb, eoh, eoa, eoz, spr, bea, bez, bof]

theorem RF_GO (h : Spe.Facts) {a b t : ℕ} (ha : goc 0 a < 15) (hb : goc 0 b < 15) (ht : t < 2) (e) :
    RF (tp (GO 0 a) (GO 0 b)) (Phi t e) = br2 t e a b := by
  rw [GO, GO, OE_spr, OE_spr, tp_sums, RF_lin _ _ (fun _ => rapid_tp (trial_spr ..) (trial_spr ..)) (rapid_Phi ..), sum_product]
  --> ⊢ ∑ x ∈ range (2 * hPp (chm (goc 0 a))), ∑ y ∈ range (2 * hPp (chm (goc 0 b))), sg (gok 0 a * (x, y).1) * eoC 0 (chm (goc 0 a)) (gok 0 a) ((x, y).1 / 2) * (sg (gok 0 b * (x, y).2) * eoC 0 (chm (goc 0 b)) (gok 0 b) ((x, y).2 / 2)) * RF (tp (spr 2 (x, y).1 (goc 0 a) ((x, y).1 / 2)) (spr 2 (x, y).2 (goc 0 b) ((x, y).2 / 2))) (Phi t e) = br2 t e a b
  simp only [br2, br1]
  split_ifs with hh
  --> hh : goc 0 a = goc 0 b  ⊢ (long)
  · rw [hh]; refine sum_congr rfl fun i hi => ?_
    --> i : ℕ;  hi : i ∈ range (2 * hPp (chm (goc 0 b)))  ⊢ (long)
    rw [mul_sum]; refine sum_congr rfl fun j hj => ?_
    --> j : ℕ;  hj : j ∈ range (2 * hPp (chm (goc 0 b)))
    --> ⊢ sg (gok 0 a * i) * eoC 0 (chm (goc 0 b)) (gok 0 a) (i / 2) * (sg (gok 0 b * j) * eoC 0 (chm (goc 0 b)) (gok 0 b) (j / 2)) * RF (tp (spr 2 i (goc 0 b) (i / 2)) (spr 2 j (goc 0 b) (j / 2))) (Phi t e) = sg (gok 0 a * i) * eoC 0 (chm (goc 0 b)) (gok 0 a) (i / 2) * (sg (gok 0 b * j) * eoC 0 (chm (goc 0 b)) (gok 0 b) (j / 2) * bJs t 2 (chm (goc 0 b)) (2 * (i / 2) + (i + e) % 2) (2 * (j / 2) + (j + e) % 2))
    rw [mem_range] at hi hj
    --> hi : i < 2 * hPp (chm (goc 0 b));  hj : j < 2 * hPp (chm (goc 0 b))
    rw [RF_spr h _ _ _ ht.le (by omega) hb (by simp only [bnn, if_true]; omega) (by simp only [bnn, if_true]; omega) (.inl rfl)]
    --> ⊢ … * … = sg (gok 0 a * i) * eoC 0 (chm (goc 0 b)) (gok 0 a) (i / 2) * (sg (gok 0 b * j) * eoC 0 (chm (goc 0 b)) (gok 0 b) (j / 2) * bJs t 2 (chm (goc 0 b)) (2 * (i / 2) + (i + e) % 2) (2 * (j / 2) + (j + e) % 2))
    ring
  --> hh : ¬goc 0 a = goc 0 b
  --> ⊢ ∑ x ∈ range (2 * hPp (chm (goc 0 a))), ∑ x_1 ∈ range (2 * hPp (chm (goc 0 b))), sg (gok 0 a * x) * eoC 0 (chm (goc 0 a)) (gok 0 a) (x / 2) * (sg (gok 0 b * x_1) * eoC 0 (chm (goc 0 b)) (gok 0 b) (x_1 / 2)) * RF (tp (spr 2 x (goc 0 a) (x / 2)) (spr 2 x_1 (goc 0 b) (x_1 / 2))) (Phi t e) = 0
  · simp [spr, RF_prim ha hb (bea_pos ..) (bea_pos ..), hh]

def SS (e c j : ℕ) : Fn := ∑ r ∈ range (bnn (tyS (chm c) j) (chm c)), CS (chm c) j r • spr (tyS (chm c) j) e c r

theorem Phi_eq (t e) : Phi t e = ∑ c ∈ range 15, ∑ j ∈ range (nX (chm c)), bsj t (chm c) j • tp (SS e c j) (SS e c j) := by
  rw [Phi, sum_sigma]; refine sum_congr rfl fun c _ => ?_
  --> c : ℕ;  x✝ : c ∈ range 15
  --> ⊢ ∑ s ∈ range (bnn t (chm c)) ×ˢ range (bnn t (chm c)), bX t (chm ⟨c, s⟩.fst) ⟨c, s⟩.snd.1 ⟨c, s⟩.snd.2 • tp (spr t e ⟨c, s⟩.fst ⟨c, s⟩.snd.1) (spr t e ⟨c, s⟩.fst ⟨c, s⟩.snd.2) = …
  simp only [bX, sum_smul]; rw [sum_comm]; refine sum_congr rfl fun j _ => ?_
  --> j : ℕ;  x✝ : j ∈ range (nX (chm c))
  --> ⊢ ∑ x ∈ …, (bsj t (chm c) j * CS (chm c) j x.1 * CS (chm c) j x.2) • tp (spr t e c x.1) (spr t e c x.2) = …
  by_cases hh : tyS (chm c) j = t
  --> hh : tyS (chm c) j = t
  · rw [SS, tp_sums, hh, smul_sum]; /-> ⊢ … = ∑ x ∈ range (bnn t (chm c)) ×ˢ range (bnn t (chm c)), bsj t (chm c) j • (CS (chm c) j x.1 * CS (chm c) j x.2) • tp (spr t e c x.1) (spr t e c x.2) -/ simp only [smul_smul, mul_assoc]
  --> hh : ¬tyS (chm c) j = t
  · simp [bsj, hh]

end BH
end
end

-- Module Baz
def Baz.Facts : Prop :=
  (∀ «a» : ℕ, «a» < (106 : ℕ) → (((Numerics.«goc» (0 : ℕ) «a») < (15 : ℕ)) ∧ (((Numerics.«gok» (0 : ℕ) «a») < (Numerics.«nP» (Numerics.«chm» (Numerics.«goc» (0 : ℕ) «a»)))) ∧ ((Numerics.«bgi» (Numerics.«goc» (0 : ℕ) «a») (Numerics.«gok» (0 : ℕ) «a»)) = «a»)))) ∧
  (∀ «c» : … (the rest restates the numerics in Lean)
section
noncomputable section
namespace BH
open Real Finset QM Numerics

abbrev SK := Σ _ : ℕ, ℕ × ℕ
def ST : Finset SK := (range 15).sigma fun c => range 2 ×ˢ range (nX (chm c))
lemma sum_ST {M} [AddCommMonoid M] (F : SK → M) :
    ∑ k ∈ ST, F k = ∑ c ∈ range 15, ∑ e ∈ range 2, ∑ j ∈ range (nX (chm c)), F ⟨c, e, j⟩ := by
  rw [ST, sum_sigma]; /-> ⊢ ∑ a ∈ range 15, ∑ s ∈ range 2 ×ˢ range (nX (chm a)), F ⟨a, s⟩ = … -/ simp only [sum_product]
lemma mem_ST {k : SK} : k ∈ ST ↔ k.1 < 15 ∧ k.2.1 < 2 ∧ k.2.2 < nX (chm k.1) := by
  simp only [ST, mem_sigma, mem_product, mem_range]
lemma chm8 {c} (h : c < 15) : chm c < 8 := by unfold chm; omega

lemma sum_go (h : Baz.Facts) {M} [AddCommMonoid M] (F : ℕ → ℕ → M) :
    ∑ a ∈ range 106, F (goc 0 a) (gok 0 a) = ∑ c ∈ range 15, ∑ k ∈ range (nP (chm c)), F c k := by
  rw [sum_sigma']
  --> ⊢ ∑ a ∈ range 106, F (goc 0 a) (gok 0 a) = ∑ x ∈ (range 15).sigma fun c => range (nP (chm c)), F x.fst x.snd
  refine sum_nbij' (fun a => ⟨goc 0 a, gok 0 a⟩) (fun k => bgi k.1 k.2) ?_ ?_ ?_ ?_ (fun _ _ => rfl)
  --> ⊢ ∀ a ∈ range 106, ⟨goc 0 a, gok 0 a⟩ ∈ (range 15).sigma fun c => range (nP (chm c))
  · intro a ha; have := h.1 a (mem_range.1 ha)
    --> a : ℕ;  ha : a ∈ range 106
    --> this : goc 0 a < 15 ∧ gok 0 a < nP (chm (goc 0 a)) ∧ bgi (goc 0 a) (gok 0 a) = a
    exact mem_sigma.2 ⟨mem_range.2 this.1, mem_range.2 this.2.1⟩
  --> ⊢ ∀ a ∈ (range 15).sigma fun c => range (nP (chm c)), bgi a.fst a.snd ∈ range 106
  · intro k hk; simp only [mem_sigma, mem_range] at hk ⊢; /-> k : (_ : ℕ) × ℕ;  hk : k.fst < 15 ∧ k.snd < nP (chm k.fst)  ⊢ bgi k.fst k.snd < 106 -/ exact (h.2.1 _ hk.1 _ hk.2).1
  --> ⊢ ∀ a ∈ range 106, bgi ⟨goc 0 a, gok 0 a⟩.fst ⟨goc 0 a, gok 0 a⟩.snd = a
  · intro a ha; /-> a : ℕ;  ha : a ∈ range 106 -/ exact (h.1 a (mem_range.1 ha)).2.2
  --> ⊢ ∀ a ∈ (range 15).sigma fun c => range (nP (chm c)), ⟨goc 0 (bgi a.fst a.snd), gok 0 (bgi a.fst a.snd)⟩ = a
  · rintro ⟨c, k⟩ hk; simp only [mem_sigma, mem_range] at hk
    --> c k : ℕ;  hk : c < 15 ∧ k < nP (chm c)
    --> ⊢ ⟨goc 0 (bgi ⟨c, k⟩.fst ⟨c, k⟩.snd), gok 0 (bgi ⟨c, k⟩.fst ⟨c, k⟩.snd)⟩ = ⟨c, k⟩
    have := (h.2.1 _ hk.1 _ hk.2).2
    --> this : goc 0 (bgi c k) = c ∧ gok 0 (bgi c k) = k
    simp only [this.1, this.2]

lemma sum_go1 (h : Baz.Facts) {M} [AddCommMonoid M] {c} (hc : c < 15) (F : ℕ → M) :
    ∑ a ∈ range 106, (if goc 0 a = c then F (gok 0 a) else 0) = ∑ k ∈ range (nP (chm c)), F k := by
  rw [sum_go h (fun d k => if d = c then F k else 0), sum_eq_single_of_mem c (mem_range.2 hc)]
  --> ⊢ (∑ k ∈ range (nP (chm c)), if c = c then F k else 0) = ∑ k ∈ range (nP (chm c)), F k
  · simp
  --> ⊢ ∀ b ∈ range 15, b ≠ c → (∑ k ∈ range (nP (chm b)), if b = c then F k else 0) = 0
  · intro b _ hb; /-> b : ℕ;  a✝ : b ∈ range 15;  hb : b ≠ c -/ simp [hb]

lemma orb_embed (h : Baz.Facts) {c k} (hc : c < 15) (hk : k < nP (chm c)) : OE 0 c k = O1 cF c k := by
  have H := (h.2.2.1 _ (chm8 hc)).1
  --> H : hPp (chm c) ≤ h1 (chm c)
  unfold OE O1 orb
  --> ⊢ ∑ i ∈ range (2 * eoh 0 (chm c)), (fun i => sg (k * i) * eoC 0 (chm c) k (i / 2)) i • prim c ((fun i => eoa 0 (chm c) (i / 2)) i) ((fun i => sg i * eoz 0 (chm c) (i / 2)) i) = ∑ i ∈ range (n1 (chm c)), cF (chm c) k i • prim c (a1 (chm c) i) (z1 (chm c) i)
  have e : eoh 0 (chm c) = hPp (chm c) := by simp [eoh]
  rw [e]
  --> ⊢ ∑ i ∈ range (2 * hPp (chm c)), … = …
  refine sum_subset_zero_on_sdiff (range_subset_range.2 (by unfold n1; omega)) ?_ ?_
  --> ⊢ ∀ x ∈ range (n1 (chm c)) \ range (2 * hPp (chm c)), cF (chm c) k x • prim c (a1 (chm c) x) (z1 (chm c) x) = 0
  · intro i hi
    --> i : ℕ;  hi : i ∈ range (n1 (chm c)) \ range (2 * hPp (chm c))
    --> ⊢ cF (chm c) k i • prim c (a1 (chm c) i) (z1 (chm c) i) = 0
    have : ¬ i < 2 * hPp (chm c) := fun h => (mem_sdiff.1 hi).2 (mem_range.2 h)
    simp [cF, hk, cPe, this]
  --> ⊢ ∀ x ∈ range (2 * hPp (chm c)), … x • prim c ((fun i => eoa 0 (chm c) (i / 2)) x) (… x) = cF (chm c) k x • prim c (a1 (chm c) x) (z1 (chm c) x)
  · intro i hi
    --> i : ℕ;  hi : i ∈ range (2 * hPp (chm c))
    --> ⊢ … i • prim c ((fun i => eoa 0 (chm c) (i / 2)) i) (… i) = cF (chm c) k i • prim c (a1 (chm c) i) (z1 (chm c) i)
    have hi := mem_range.1 hi
    --> hi : i < 2 * hPp (chm c)
    have : i / 2 < hPp (chm c) := by omega
    simp [cF, hk, cPe, hi, CP, eoC, eon, e, this, eoa, eoz, a1, z1]

def Xi (k : SK) : Fn := O1 cF k.1 (nP (chm k.1) + (2 * k.2.2 + k.2.1))
def Sg (k : SK) : Fn := SS k.2.1 k.1 k.2.2
def Pk (k : SK) (a : ℕ) : ℝ := bP k.1 k.2.1 k.2.2 a
def Pp (k : SK) : Fn := ∑ a ∈ range 106, Pk k a • GO 0 a
def sgk (t : ℕ) (k : SK) : ℝ := bsg t k.1 k.2.1 k.2.2
def wk (k : SK) : ℝ := wS (chm k.1) k.2.2
def Nk (k : SK) : ℝ := bN (2 * k.2.2 + k.2.1) (chm k.1)

lemma trial_lin {ι} (s : Finset ι) (c : ι → ℝ) {F : ι → Fn} (h : ∀ i, Trial (F i)) : Trial (∑ i ∈ s, c i • F i) := by
  have : ∑ i ∈ s, c i • F i = fun x => ∑ i ∈ s, c i * F i x := by ext; simp
  rw [this]; fun_prop
lemma trial_Xi (k) : Trial (Xi k) := trial_O1 ..
lemma trial_Sg (k) : Trial (Sg k) := by unfold Sg SS; /-> ⊢ Trial (∑ r ∈ range (bnn (tyS (chm k.fst) k.snd.2) (chm k.fst)), CS (chm k.fst) k.snd.2 r • spr (tyS (chm k.fst) k.snd.2) k.snd.1 k.fst r) -/ exact trial_lin _ _ fun r => trial_spr _ _ _ _
lemma trial_Pp (k) : Trial (Pp k) := trial_lin _ _ fun _ => trial_GO ..

lemma Pp_eq (h : Baz.Facts) {c} (hc : c < 15) (e j) :
    Pp ⟨c, e, j⟩ = ∑ a ∈ range (nP (chm c)), pS e (chm c) j a • O1 cF c a := by
  rw [← sum_go1 h hc]
  --> ⊢ Pp ⟨c, (e, j)⟩ = ∑ a ∈ range 106, if goc 0 a = c then pS e (chm c) j (gok 0 a) • O1 cF c (gok 0 a) else 0
  refine sum_congr rfl fun a ha => ?_
  --> a : ℕ;  ha : a ∈ range 106
  --> ⊢ Pk ⟨c, (e, j)⟩ a • GO 0 a = if goc 0 a = c then pS e (chm c) j (gok 0 a) • O1 cF c (gok 0 a) else 0
  have := h.1 a (mem_range.1 ha)
  --> this : goc 0 a < 15 ∧ gok 0 a < nP (chm (goc 0 a)) ∧ bgi (goc 0 a) (gok 0 a) = a
  simp only [Pk, bP, GO]
  --> ⊢ (if goc 0 a = c then pS e (chm c) j (gok 0 a) else 0) • OE 0 (goc 0 a) (gok 0 a) = …
  split_ifs with H
  --> H : goc 0 a = c
  --> ⊢ pS e (chm c) j (gok 0 a) • OE 0 (goc 0 a) (gok 0 a) = pS e (chm c) j (gok 0 a) • O1 cF c (gok 0 a)
  · rw [orb_embed h this.1 this.2.1, H]
  --> H : ¬goc 0 a = c  ⊢ 0 • OE 0 (goc 0 a) (gok 0 a) = 0
  · simp

lemma Pp_orb (h : Baz.Facts) {c} (hc : c < 15) (e j) :
    Pp ⟨c, e, j⟩ = ∑ i ∈ range (n1 (chm c)), (∑ a ∈ range (nP (chm c)), pS e (chm c) j a * cF (chm c) a i) •
      prim c (a1 (chm c) i) (z1 (chm c) i) := by
  rw [Pp_eq h hc]
  --> ⊢ ∑ a ∈ range (nP (chm c)), pS e (chm c) j a • O1 cF c a = …
  simp only [O1, orb, smul_sum, sum_smul, mul_smul]
  --> ⊢ ∑ a ∈ range (nP (chm c)), ∑ x ∈ range (n1 (chm c)), pS e (chm c) j a • cF (chm c) a x • prim c (a1 (chm c) x) (z1 (chm c) x) = ∑ x ∈ range (n1 (chm c)), ∑ x_1 ∈ range (nP (chm c)), pS e (chm c) j x_1 • cF (chm c) x_1 x • prim c (a1 (chm c) x) (z1 (chm c) x)
  exact sum_comm

lemma Sg_eq (h : Baz.Facts) {k} (hk : k ∈ ST) : Sg k = Xi k + Pp k := by
  obtain ⟨c, e, j⟩ := k
  --> c e j : ℕ;  hk : ⟨c, (e, j)⟩ ∈ ST  ⊢ Sg ⟨c, (e, j)⟩ = Xi ⟨c, (e, j)⟩ + Pp ⟨c, (e, j)⟩
  obtain ⟨hc, he, hj⟩ := mem_ST.1 hk
  --> hc : ⟨c, (e, j)⟩.fst < 15;  he : ⟨c, (e, j)⟩.snd.1 < 2
  --> hj : ⟨c, (e, j)⟩.snd.2 < nX (chm ⟨c, (e, j)⟩.fst)
  dsimp only at hc he hj
  --> hc : c < 15;  he : e < 2;  hj : j < nX (chm c)
  obtain ⟨t2, ho, -⟩ := (h.2.2.1 _ (chm8 hc)).2 j hj
  --> t2 : tyS (chm c) j < 2;  ho : oS (tyS (chm c) j) (chm c) + nSp (tyS (chm c) j) (chm c) ≤ h1 (chm c)
  rw [Pp_orb h hc]
  --> ⊢ Sg ⟨c, (e, j)⟩ = Xi ⟨c, (e, j)⟩ + ∑ i ∈ range (n1 (chm c)), (∑ a ∈ range (nP (chm c)), pS e (chm c) j a * cF (chm c) a i) • prim c (a1 (chm c) i) (z1 (chm c) i)
  simp only [Sg, Xi, SS, O1, orb, ← sum_add_distrib, ← add_smul]
  --> ⊢ ∑ x ∈ range (bnn (tyS (chm c) j) (chm c)), CS (chm c) j x • spr (tyS (chm c) j) e c x = ∑ x ∈ range (n1 (chm c)), (cF (chm c) (nP (chm c) + (2 * j + e)) x + ∑ a ∈ range (nP (chm c)), pS e (chm c) j a * cF (chm c) a x) • prim c (a1 (chm c) x) (z1 (chm c) x)
  have e1 (i : ℕ) : cF (chm c) (nP (chm c) + (2 * j + e)) i + ∑ a ∈ range (nP (chm c)), pS e (chm c) j a * cF (chm c) a i
      = ∑ r ∈ range (nSp (tyS (chm c) j) (chm c)), if 2 * (oS (tyS (chm c) j) (chm c) + r) + e = i then CS (chm c) j r else 0 := by
    rw [cF, if_neg (by omega), if_pos (by omega), Nat.add_sub_cancel_left,
      show (2 * j + e) % 2 = e by omega, show (2 * j + e) / 2 = j by omega, cXi,
      sum_congr rfl (g := fun a => pS e (chm c) j a * cPe (chm c) a i) (f := fun a => pS e (chm c) j a * cF (chm c) a i)
        (fun a ha => by rw [cF, if_pos (mem_range.1 ha)])]
    --> ⊢ (∑ r ∈ range (nSp (tyS (chm c) j) (chm c)), …) - ∑ a ∈ range (nP (chm c)), pS e (chm c) j a * cPe (chm c) a i + ∑ a ∈ range (nP (chm c)), pS e (chm c) j a * cPe (chm c) a i = ∑ r ∈ range (nSp (tyS (chm c) j) (chm c)), if 2 * (oS (tyS (chm c) j) (chm c) + r) + e = i then CS (chm c) j r else 0
    simp
  have t2' : tyS (chm c) j ≠ 2 := by omega
  simp only [e1, sum_smul, bnn, if_neg t2']
  --> ⊢ ∑ x ∈ range (nSp (tyS (chm c) j) (chm c)), … = ∑ x ∈ range (n1 (chm c)), ∑ i ∈ range (nSp (tyS (chm c) j) (chm c)), (if 2 * (oS (tyS (chm c) j) (chm c) + i) + e = x then CS (chm c) j i else 0) • …
  rw [sum_comm]
  --> ⊢ … = ∑ y ∈ range (nSp (tyS (chm c) j) (chm c)), ∑ x ∈ range (n1 (chm c)), (if 2 * (oS (tyS (chm c) j) (chm c) + y) + e = x then CS (chm c) j y else 0) • …
  refine sum_congr rfl fun r hr => ?_
  --> r : ℕ;  hr : r ∈ range (nSp (tyS (chm c) j) (chm c))
  --> ⊢ CS (chm c) j r • spr (tyS (chm c) j) e c r = ∑ x ∈ range (n1 (chm c)), (if 2 * (oS (tyS (chm c) j) (chm c) + r) + e = x then CS (chm c) j r else 0) • …
  have hr := mem_range.1 hr
  --> hr : r < nSp (tyS (chm c) j) (chm c)
  simp only [ite_smul, zero_smul]
  --> ⊢ … = ∑ x ∈ range (n1 (chm c)), if … then CS (chm c) j r • … else 0
  rw [sum_ite_eq, if_pos (mem_range.2 (by unfold n1; /-> ⊢ 2 * (oS (tyS (chm c) j) (chm c) + r) + e < 2 * h1 (chm c) -/ omega))]
  --> ⊢ … = CS (chm c) j r • prim c (a1 (chm c) (… + e)) (z1 (chm c) (2 * (oS (tyS (chm c) j) (chm c) + r) + e))
  simp only [spr, bea, bez, bof, if_neg t2', a1, z1]
  --> ⊢ CS (chm c) j r • prim c (max (a1d (chm c) (… / 2)) (17 / 1024)) (sg e * z1d (chm c) (oS (tyS (chm c) j) (chm c) + r)) = CS (chm c) j r • prim c (max (a1d (chm c) (… / 2)) (17 / 1024)) (sg (2 * (oS (tyS (chm c) j) (chm c) + r) + e) * z1d (chm c) ((2 * (oS (tyS (chm c) j) (chm c) + r) + e) / 2))
  rw [show (2 * (oS (tyS (chm c) j) (chm c) + r) + e) / 2 = oS (tyS (chm c) j) (chm c) + r by omega,
    show 2 * (oS (tyS (chm c) j) (chm c) + r) / 2 = oS (tyS (chm c) j) (chm c) + r by omega,
    show sg (2 * (oS (tyS (chm c) j) (chm c) + r) + e) = sg e from sg_mod (by omega)]

lemma Nk_eq (h : Baz.Facts) {k} (hk : k ∈ ST) : ip (Xi k + (2:ℝ) • Pp k) (Xi k + (2:ℝ) • Pp k) = Nk k := by
  obtain ⟨c, e, j⟩ := k
  --> c e j : ℕ;  hk : ⟨c, (e, j)⟩ ∈ ST
  --> ⊢ ip (Xi ⟨c, (e, j)⟩ + 2 • Pp ⟨c, (e, j)⟩) (Xi ⟨c, (e, j)⟩ + 2 • Pp ⟨c, (e, j)⟩) = Nk ⟨c, (e, j)⟩
  obtain ⟨hc, he, hj⟩ := mem_ST.1 hk
  --> hc : ⟨c, (e, j)⟩.fst < 15;  he : ⟨c, (e, j)⟩.snd.1 < 2
  --> hj : ⟨c, (e, j)⟩.snd.2 < nX (chm ⟨c, (e, j)⟩.fst)
  dsimp only at hc he hj
  --> hc : c < 15;  he : e < 2;  hj : j < nX (chm c)
  have hl : 2 * j + e < 2 * nX (chm c) := by omega
  have : Xi ⟨c, e, j⟩ + (2:ℝ) • Pp ⟨c, e, j⟩ = orb (n1 (chm c)) (a1 (chm c)) (z1 (chm c)) (bet (chm c) (2 * j + e)) c := by
    rw [Pp_orb h hc]
    --> ⊢ Xi ⟨c, (e, j)⟩ + 2 • ∑ i ∈ range (n1 (chm c)), (∑ a ∈ range (nP (chm c)), pS e (chm c) j a * cF (chm c) a i) • prim c (a1 (chm c) i) (z1 (chm c) i) = …
    simp only [Xi, O1, orb, smul_sum, ← sum_add_distrib, ← mul_smul, ← add_smul]
    --> ⊢ ∑ x ∈ range (n1 (chm c)), (cF (chm c) (nP (chm c) + (2 * j + e)) x + 2 * ∑ a ∈ range (nP (chm c)), pS e (chm c) j a * cF (chm c) a x) • prim c (a1 (chm c) x) (z1 (chm c) x) = ∑ i ∈ range (n1 (chm c)), bet (chm c) (2 * j + e) i • …
    refine sum_congr rfl fun i hi => ?_
    --> i : ℕ;  hi : i ∈ range (n1 (chm c))
    --> ⊢ (cF (chm c) (nP (chm c) + (2 * j + e)) i + 2 * ∑ a ∈ range (nP (chm c)), pS e (chm c) j a * cF (chm c) a i) • … = bet (chm c) (2 * j + e) i • prim c (a1 (chm c) i) (z1 (chm c) i)
    rw [bet, if_pos ⟨hl, mem_range.1 hi⟩, show (2 * j + e) % 2 = e by omega, show (2 * j + e) / 2 = j by omega]
  rw [this]
  --> ⊢ ip (orb (n1 (chm c)) (a1 (chm c)) (z1 (chm c)) (bet (chm c) (2 * j + e)) c) (orb (n1 (chm c)) (a1 (chm c)) (z1 (chm c)) (bet (chm c) (2 * j + e)) c) = Nk ⟨c, (e, j)⟩
  refine (axial_S.orb (fun _ => a1_pos _ _) (fun _ => a1_pos _ _) ..).trans ?_
  --> ⊢ (if c = c then ∑ i ∈ range (n1 (chm c)), bet (chm c) (2 * j + e) i * ∑ j_1 ∈ range (n1 (chm c)), kS (chm c) (a1 (chm c) i) (z1 (chm c) i) (a1 (chm c) j_1) (z1 (chm c) j_1) * bet (chm c) (2 * j + e) j_1 else 0) = Nk ⟨c, (e, j)⟩
  simp only [Nk, bN, if_pos hl, if_true]
  --> ⊢ … = ∑ x ∈ range (n1 (chm c)), bet (chm c) (2 * j + e) x * ∑ x_1 ∈ range (n1 (chm c)), bS (chm c) x x_1 * bet (chm c) (2 * j + e) x_1
  refine sum_congr rfl fun i hi => congrArg _ (sum_congr rfl fun l hl => ?_)
  --> i : ℕ;  hi : i ∈ range (n1 (chm c));  l : ℕ;  hl : l ∈ range (n1 (chm c))
  --> ⊢ kS (chm c) (a1 (chm c) i) (z1 (chm c) i) (a1 (chm c) l) (z1 (chm c) l) * bet (chm c) (2 * j + e) l = bS (chm c) i l * bet (chm c) (2 * j + e) l
  rw [bS, if_pos ⟨mem_range.1 hi, mem_range.1 hl⟩]

lemma wN_pos (h : Baz.Facts) {k} (hk : k ∈ ST) : 0 < wk k ∧ 0 < Nk k := by
  obtain ⟨hc, he, hj⟩ := mem_ST.1 hk
  --> hc : k.fst < 15;  he : k.snd.1 < 2;  hj : k.snd.2 < nX (chm k.fst)
  obtain ⟨-, -, a, b⟩ := (h.2.2.1 _ (chm8 hc)).2 _ hj
  --> a : 0 < wS (chm k.fst) k.snd.2;  b : ∀ e < 2, 0 < bN (2 * k.snd.2 + e) (chm k.fst)
  exact ⟨a, b _ he⟩

lemma bG_eq (a b) : ip (GO 0 a) (GO 0 b) = bG a b :=
  (axial_S.orb (fun _ => eoa_pos _ _ _) (fun _ => eoa_pos _ _ _) ..).trans (by
    --> ⊢ (if goc 0 a = goc 0 b then ∑ i ∈ range (2 * eoh 0 (chm (goc 0 a))), sg (gok 0 a * i) * eoC 0 (chm (goc 0 a)) (gok 0 a) (i / 2) * ∑ j ∈ range (2 * eoh 0 (chm (goc 0 b))), kS (chm (goc 0 a)) (eoa 0 (chm (goc 0 a)) (i / 2)) (sg i * eoz 0 (chm (goc 0 a)) (i / 2)) (eoa 0 (chm (goc 0 b)) (j / 2)) (sg j * eoz 0 (chm (goc 0 b)) (j / 2)) * (sg (gok 0 b * j) * eoC 0 (chm (goc 0 b)) (gok 0 b) (j / 2)) else 0) = bG a b
    unfold bG
    --> ⊢ … = have m := chm (goc 0 a); if goc 0 a = goc 0 b then ∑ i ∈ range (2 * eoh 0 m), sg (gok 0 a * i) * eoC 0 m (gok 0 a) (i / 2) * ∑ j ∈ range (2 * eoh 0 m), kS m (eoa 0 m (i / 2)) (sg i * eoz 0 m (i / 2)) (eoa 0 m (j / 2)) (sg j * eoz 0 m (j / 2)) * (sg (gok 0 b * j) * eoC 0 m (gok 0 b) (j / 2)) else 0
    by_cases H : goc 0 a = goc 0 b
    --> H : goc 0 a = goc 0 b
    · simp only [H, if_true]
    --> H : ¬goc 0 a = goc 0 b
    · simp only [H, if_false])

def TP (A : ℕ) := tp (GO 0 (A / 106)) (GO 0 (A % 106))
lemma rapid_TP (A) : Rapid (TP A) := rapid_tp (trial_GO ..) (trial_GO ..)
def PH (t : ℕ) := ∑ e ∈ range 2, sg (e * t) • Phi (t / 2) e
lemma rapid_PH (t) : Rapid (PH t) := rapid_lin _ _ fun _ => rapid_Phi ..
lemma PH_eq (t) : PH t = ∑ k ∈ ST, sgk t k • tp (Sg k) (Sg k) := by
  rw [sum_ST, sum_comm]
  --> ⊢ PH t = ∑ y ∈ range 2, ∑ x ∈ range 15, ∑ j ∈ range (nX (chm x)), sgk t ⟨x, (y, j)⟩ • tp (Sg ⟨x, (y, j)⟩) (Sg ⟨x, (y, j)⟩)
  simp only [PH, Phi_eq, smul_sum, sgk, bsg, mul_smul, Sg]

lemma RF_TT (hv : Vee.Facts) (he : Eri.Facts) {A B} (hA : A < 11236) (hB : B < 11236) : RF (TP A) (TP B) = vR A B := by
  have := gon0 hv
  --> this : gon 0 = 106
  rw [TP, TP, RF_tp (trial_GO ..) (trial_GO ..) (trial_GO ..) (trial_GO ..)]
  --> ⊢ inter (KK 0) (GO 0 (A / 106) * GO 0 (B / 106)) (GO 0 (A % 106) * GO 0 (B % 106)) = vR A B
  exact geri_eq he (by omega) (by omega) (by omega) (by omega) (by omega)
lemma RF_PT (h : Baz.Facts) (hs : Spe.Facts) {t A} (ht : t < 4) (hA : A < 11236) : RF (PH t) (TP A) = br t A := by
  rw [PH, RF_lin _ _ (fun _ => rapid_Phi ..) (rapid_TP A)]
  --> ⊢ ∑ i ∈ range 2, sg (i * t) * RF (Phi (t / 2) i) (TP A) = br t A
  refine sum_congr rfl fun e _ => ?_
  --> e : ℕ;  x✝ : e ∈ range 2
  --> ⊢ sg (e * t) * RF (Phi (t / 2) e) (TP A) = sg (e * t) * br2 (t / 2) e (A / 106) (A % 106)
  rw [RF_comm, TP, RF_GO hs (h.1 _ (by omega)).1 (h.1 _ (by omega)).1 (by omega)]
lemma RF_PP (hs : Spe.Facts) {t u} (ht : t < 4) (hu : u < 4) : RF (PH t) (PH u) = bRR t u := by
  rw [PH, RF_lin _ _ (fun _ => rapid_Phi ..) (rapid_PH u)]
  --> ⊢ ∑ i ∈ range 2, sg (i * t) * RF (Phi (t / 2) i) (PH u) = bRR t u
  refine sum_congr rfl fun e _ => congrArg _ ?_
  --> e : ℕ;  x✝ : e ∈ range 2
  --> ⊢ RF (Phi (t / 2) e) (PH u) = ∑ f ∈ range 2, sg (f * u) * bR3 (u / 2) f (t / 2) e
  rw [RF_comm, PH, RF_lin _ _ (fun _ => rapid_Phi ..) (rapid_Phi ..)]
  --> ⊢ ∑ i ∈ range 2, sg (i * u) * RF (Phi (u / 2) i) (Phi (t / 2) e) = …
  refine sum_congr rfl fun f _ => ?_
  --> f : ℕ;  x✝ : f ∈ range 2
  --> ⊢ sg (f * u) * RF (Phi (u / 2) f) (Phi (t / 2) e) = sg (f * u) * bR3 (u / 2) f (t / 2) e
  rw [RF_PhiPhi hs (by omega) (by omega)]

def w2 (y : Config 2) : ℝ := 1 / ‖y 0 - y 1‖

def LU (u F : Config 2 → ℝ) : ℝ := ∫ y, F y * u y
lemma LU_lin {ι} (s : Finset ι) (c : ι → ℝ) {F : ι → Config 2 → ℝ} (h : ∀ i, Rapid (F i)) {u} (hu : Rapid u) :
    LU u (∑ i ∈ s, c i • F i) = ∑ i ∈ s, c i * LU u (F i) := by
  simp only [LU, Finset.sum_apply, Pi.smul_apply, smul_eq_mul, sum_mul, mul_assoc]
  --> ⊢ ∫ (y : Config 2), ∑ x ∈ s, c x * (F x y * u y) = ∑ i ∈ s, c i * ∫ (y : Config 2), F i y * u y
  rw [integral_finsetSum _ fun i _ => by have := h i; /-> i : ι;  x✝ : i ∈ s;  this : Rapid (F i)  ⊢ Integrable (fun y => c i * (F i y * u y)) volume -/ fun_prop]
  --> ⊢ ∑ i ∈ s, ∫ (a : Config 2), c i * (F i a * u a) = ∑ i ∈ s, c i * ∫ (y : Config 2), F i y * u y
  simp only [integral_const_mul]

/-- The weights that dominate the reciprocal of the kernel. -/
structure Dom (w : Config 2 → ℝ) : Prop where
  weight : Weight w
  le : ∀ y, y 0 ≠ y 1 → 0 < KK 0 (y 0 - y 1) ∧ 1 / KK 0 (y 0 - y 1) ≤ w y

lemma Dom.baz {w} (hw : Dom w) {u F G} (hu : Rapid u) (hF : Rapid F) (hG : Rapid G) :
    2 * (LU u F + LU u G) - (RF F F + 2 * RF G F + RF G G) ≤ ∫ y, w y * u y ^ 2 := by
  have := hw.weight
  --> this : Weight w
  have i1 : Integrable fun y => F y * u y := by fun_prop
  have i2 : Integrable fun y => G y * u y := by fun_prop
  have i3 := int_RF hF hF
  --> i3 : Integrable (fun y => KK 0 (y 0 - y 1) * (F y * F y)) volume
  have i4 := (int_RF hG hF).const_mul 2
  --> i4 : Integrable (fun x => 2 * (KK 0 (x 0 - x 1) * (G x * F x))) volume
  have i5 := int_RF hG hG
  --> i5 : Integrable (fun y => KK 0 (y 0 - y 1) * (G y * G y)) volume
  simp only [LU, RF]
  --> ⊢ 2 * ((∫ (y : Config 2), F y * u y) + ∫ (y : Config 2), G y * u y) - (((∫ (y : Config 2), KK 0 (y 0 - y 1) * (F y * F y)) + 2 * ∫ (y : Config 2), KK 0 (y 0 - y 1) * (G y * F y)) + ∫ (y : Config 2), KK 0 (y 0 - y 1) * (G y * G y)) ≤ ∫ (y : Config 2), w y * u y ^ 2
  rw [← integral_add i1 i2, ← integral_const_mul, ← integral_const_mul, ← integral_add i3 i4,
    ← integral_add (by exact i3.add i4) i5, ← integral_sub (by exact (i1.add i2).const_mul 2) (by exact (i3.add i4).add i5)]
  --> ⊢ ∫ (a : Config 2), 2 * (F a * u a + G a * u a) - (KK 0 (a 0 - a 1) * (F a * F a) + 2 * (KK 0 (a 0 - a 1) * (G a * F a)) + KK 0 (a 0 - a 1) * (G a * G a)) ≤ ∫ (y : Config 2), w y * u y ^ 2
  refine integral_mono_ae (((i1.add i2).const_mul 2).sub ((i3.add i4).add i5)) (by fun_prop) ?_
  --> ⊢ (fun a => …) ≤ᵐ[volume] fun y => w y * u y ^ 2
  filter_upwards [ae_distinct] with y hy
  --> y : Config 2;  hy : ∀ (i j : Fin 2), i ≠ j → y i ≠ y j
  --> ⊢ 2 * (F y * u y + G y * u y) - (KK 0 (y 0 - y 1) * (F y * F y) + 2 * (KK 0 (y 0 - y 1) * (G y * F y)) + KK 0 (y 0 - y 1) * (G y * G y)) ≤ w y * u y ^ 2
  obtain ⟨p, l⟩ := hw.le y (hy 0 1 (by decide))
  --> p : 0 < KK 0 (y 0 - y 1);  l : 1 / KK 0 (y 0 - y 1) ≤ w y
  refine le_trans ?_ (mul_le_mul_of_nonneg_right l (sq_nonneg _))
  --> ⊢ … ≤ 1 / KK 0 (y 0 - y 1) * u y ^ 2
  rw [one_div_mul_eq_div, le_div_iff₀ p]
  --> ⊢ (2 * (F y * u y + G y * u y) - …) * KK 0 (y 0 - y 1) ≤ u y ^ 2
  nlinarith [sq_nonneg (u y - KK 0 (y 0 - y 1) * (F y + G y))]

lemma RF_lin2 (s t : Finset ℕ) (x y : ℕ → ℝ) {F G : ℕ → Config 2 → ℝ} (hF : ∀ i, Rapid (F i)) (hG : ∀ i, Rapid (G i))
    (M : ℕ → ℕ → ℝ) (h : ∀ i ∈ s, ∀ j ∈ t, RF (F i) (G j) = M i j) :
    RF (∑ i ∈ s, x i • F i) (∑ i ∈ t, y i • G i) = ∑ i ∈ s, x i * ∑ j ∈ t, M i j * y j := by
  rw [RF_lin _ _ hF (rapid_lin _ _ hG)]
  --> ⊢ ∑ i ∈ s, x i * RF (F i) (∑ i ∈ t, y i • G i) = ∑ i ∈ s, x i * ∑ j ∈ t, M i j * y j
  refine sum_congr rfl fun i hi => congrArg _ ?_
  --> i : ℕ;  hi : i ∈ s  ⊢ RF (F i) (∑ i ∈ t, y i • G i) = ∑ j ∈ t, M i j * y j
  rw [RF_comm, RF_lin _ _ hG (hF i)]
  --> ⊢ ∑ i_1 ∈ t, y i_1 * RF (G i_1) (F i) = ∑ j ∈ t, M i j * y j
  refine sum_congr rfl fun j hj => ?_
  --> j : ℕ;  hj : j ∈ t  ⊢ y j * RF (G j) (F i) = M i j * y j
  rw [RF_comm, h i hi j hj, mul_comm]

lemma baz_alg (S I : Finset ℕ) (V r RR : ℕ → ℕ → ℝ) (hV : ∀ A B, V A B = V B A) (c y e x : ℕ → ℝ)
    (he : ∀ A, e A = c A - ∑ t ∈ I, y t * r t A) (hx : ∀ A, x A = ∑ B ∈ S, V A B * e B) :
    2 * ∑ A ∈ S, x A * c A - (∑ A ∈ S, ∑ B ∈ S, e A * V A B * e B + 2 * ∑ t ∈ I, y t * ∑ A ∈ S, r t A * x A
      + ∑ t ∈ I, y t * ∑ u ∈ I, RR t u * y u) = ∑ A ∈ S, ∑ B ∈ S, c A * V A B * c B + ∑ t ∈ I, y t *
      (∑ u ∈ I, (∑ B ∈ S, (∑ A ∈ S, r t A * V A B) * r u B - RR t u) * y u - 2 * ∑ B ∈ S, (∑ A ∈ S, r t A * V A B) * c B) := by
  let b (f g : ℕ → ℝ) := ∑ A ∈ S, ∑ B ∈ S, f A * V A B * g B
  have bs (f g : ℕ → ℝ) : b f g = b g f := by
    simp only [b]; rw [sum_comm]; /-> ⊢ ∑ y ∈ S, ∑ x ∈ S, f x * V x y * g y = ∑ A ∈ S, ∑ B ∈ S, g A * V A B * f B -/ exact sum_congr rfl fun _ _ => sum_congr rfl fun _ _ => by rw [hV]; /-> x✝³ : ℕ;  x✝² : x✝³ ∈ S;  x✝¹ : ℕ;  x✝ : x✝¹ ∈ S  ⊢ f x✝¹ * V x✝³ x✝¹ * g x✝³ = g x✝³ * V x✝³ x✝¹ * f x✝¹ -/ ring
  have be (g : ℕ → ℝ) : b e g = b c g - ∑ t ∈ I, y t * b (r t) g := by
    simp only [b, he, sub_mul, sum_sub_distrib, sum_mul, mul_sum, sum_comm (s := S) (t := I), mul_assoc]
  have b1 (f : ℕ → ℝ) : ∑ A ∈ S, f A * x A = b e f := by rw [bs]; /-> ⊢ ∑ A ∈ S, f A * x A = b f e -/ simp only [b, hx, mul_sum, mul_assoc]
  have b2 (f g : ℕ → ℝ) : ∑ B ∈ S, (∑ A ∈ S, f A * V A B) * g B = b f g := by
    simp only [b, sum_mul]; /-> ⊢ ∑ x ∈ S, ∑ i ∈ S, f i * V i x * g x = ∑ A ∈ S, ∑ B ∈ S, f A * V A B * g B -/ exact sum_comm
  have b3 : ∑ A ∈ S, x A * c A = b e c := by rw [← b1]; /-> ⊢ ∑ A ∈ S, x A * c A = ∑ A ∈ S, c A * x A -/ simp only [mul_comm]
  change 2 * _ - (b e e + _ + _) = b c c + _
  --> ⊢ 2 * ∑ A ∈ S, x A * c A - (b e e + … + …) = b c c + …
  simp only [b3, b1, b2]
  --> ⊢ 2 * b e c - (b e e + 2 * ∑ x ∈ I, y x * b e (r x) + …) = b c c + ∑ x ∈ I, y x * (∑ x_1 ∈ I, (b (r x) (r x_1) - RR x x_1) * y x_1 - 2 * b (r x) c)
  rw [be e, bs c e]
  --> ⊢ 2 * b e c - (b e c - ∑ t ∈ I, y t * b (r t) e + 2 * ∑ x ∈ I, y x * b e (r x) + …) = …
  simp only [bs (r _) e]
  --> ⊢ 2 * b e c - (b e c - ∑ x ∈ I, y x * b e (r x) + 2 * ∑ x ∈ I, y x * b e (r x) + …) = …
  have b4 (t : ℕ) : ∑ u ∈ I, (b (r t) (r u) - RR t u) * y u = b (r t) c - b e (r t) - ∑ u ∈ I, RR t u * y u := by
    rw [be, bs c]; simp only [sub_mul, sum_sub_distrib, bs (r t) (r _), mul_comm (y _)]; /-> ⊢ ∑ x ∈ I, b (r x) (r t) * y x - ∑ x ∈ I, RR t x * y x = b (r t) c - (b (r t) c - ∑ x ∈ I, b (r x) (r t) * y x) - ∑ u ∈ I, RR t u * y u -/ ring
  rw [be c]
  --> ⊢ 2 * (b c c - ∑ t ∈ I, y t * b (r t) c) - (b c c - ∑ t ∈ I, y t * b (r t) c - ∑ x ∈ I, y x * b e (r x) + 2 * ∑ x ∈ I, y x * b e (r x) + …) = …
  simp only [b4, mul_sub, sum_sub_distrib, mul_left_comm (y _) 2, ← mul_sum]
  --> ⊢ 2 * b c c - 2 * ∑ t ∈ I, y t * b (r t) c - … = b c c + (∑ x ∈ I, y x * b (r x) c - ∑ x ∈ I, y x * b e (r x) - ∑ x ∈ I, y x * ∑ u ∈ I, RR x u * y u - 2 * ∑ i ∈ I, y i * b (r i) c)
  ring

lemma brV_eq (B t) : brV B t = ∑ A ∈ range 11236, br t A * vV A B := by
  refine sum_congr rfl fun A _ => ?_
  --> A : ℕ;  x✝ : A ∈ range 11236
  --> ⊢ (if bsm A = 1 ∧ vlab A = vlab B then br t A * vV A B else 0) = br t A * vV A B
  split_ifs with H
  --> H : bsm A = 1 ∧ vlab A = vlab B  ⊢ br t A * vV A B = br t A * vV A B
  · rfl
  --> H : ¬(bsm A = 1 ∧ vlab A = vlab B)  ⊢ 0 = br t A * vV A B
  by_cases l : vlab A = vlab B
  --> l : vlab A = vlab B
  · have : goc 0 (A / 106) ≠ goc 0 (A % 106) := fun e => H ⟨by simp [bsm, e], l⟩
    simp [br, br2, this]
  --> l : ¬vlab A = vlab B
  · rw [vV_lab l, mul_zero]

lemma baz_scalar (h : Baz.Facts) (hs : Spe.Facts) (hv : Vee.Facts) (he : Eri.Facts) {w} (hw : Dom w) {u} (hu : Rapid u) :
    ∑ A ∈ range 11236, ∑ B ∈ range 11236, LU u (TP A) * vV A B * LU u (TP B) +
    ∑ t ∈ range 4, (∑ A ∈ range 11236, bch t A * LU u (TP A)) * (∑ B ∈ range 11236, bB1 t B * LU u (TP B)) +
    ∑ t ∈ range 4, (∑ A ∈ range 11236, bch t A * LU u (TP A)) * (∑ k ∈ ST, 2 * sgk t k * LU u (tp (Sg k) (Sg k)))
    ≤ ∫ y, w y * u y ^ 2 := by
  obtain ⟨c, hc⟩ : ∃ c : ℕ → ℝ, ∀ A, LU u (TP A) = c A := ⟨_, fun _ => rfl⟩
  obtain ⟨y, hy⟩ : ∃ y : ℕ → ℝ, ∀ t, ∑ A ∈ range 11236, bch t A * c A = y t := ⟨_, fun _ => rfl⟩
  obtain ⟨e, hE⟩ : ∃ e : ℕ → ℝ, ∀ A, e A = c A - ∑ t ∈ range 4, y t * br t A := ⟨_, fun _ => rfl⟩
  obtain ⟨x, hx⟩ : ∃ x : ℕ → ℝ, ∀ A, x A = ∑ B ∈ range 11236, vV A B * e B := ⟨_, fun _ => rfl⟩
  have H := hw.baz hu (rapid_lin (range 11236) x rapid_TP) (rapid_lin (range 4) y rapid_PH)
  --> H : 2 * (LU u (∑ i ∈ range 11236, x i • TP i) + LU u (∑ i ∈ range 4, y i • PH i)) - (RF (∑ i ∈ range 11236, x i • TP i) (∑ i ∈ range 11236, x i • TP i) + 2 * RF (∑ i ∈ range 4, y i • PH i) (∑ i ∈ range 11236, x i • TP i) + RF (∑ i ∈ range 4, y i • PH i) (∑ i ∈ range 4, y i • PH i)) ≤ ∫ (y : Config 2), w y * u y ^ 2
  rw [RF_lin2 _ _ _ _ rapid_TP rapid_TP vR fun i hi j hj => RF_TT hv he (mem_range.1 hi) (mem_range.1 hj),
    RF_lin2 _ _ _ _ rapid_PH rapid_TP br fun i hi j hj => RF_PT h hs (mem_range.1 hi) (mem_range.1 hj),
    RF_lin2 _ _ _ _ rapid_PH rapid_PH bRR fun i hi j hj => RF_PP hs (mem_range.1 hi) (mem_range.1 hj),
    LU_lin _ _ rapid_TP hu, LU_lin _ _ rapid_PH hu] at H
  --> H : 2 * (∑ i ∈ range 11236, x i * LU u (TP i) + ∑ i ∈ range 4, y i * LU u (PH i)) - (∑ i ∈ range 11236, x i * ∑ j ∈ range 11236, vR i j * x j + 2 * ∑ i ∈ range 4, y i * ∑ j ∈ range 11236, br i j * x j + ∑ i ∈ range 4, y i * ∑ j ∈ range 4, bRR i j * y j) ≤ ∫ (y : Config 2), w y * u y ^ 2
  have H2 := vRV hv he e
  --> H2 : (quad 11236 vR fun A => ∑ B ∈ range 11236, vV A B * e B) ≤ quad 11236 vV e
  simp only [← hx, quad] at H2
  --> H2 : ∑ x_1 ∈ range 11236, ∑ x_2 ∈ range 11236, x x_1 * vR x_1 x_2 * x x_2 ≤ ∑ i ∈ range 11236, ∑ j ∈ range 11236, e i * vV i j * e j
  have H3 := baz_alg (range 11236) (range 4) vV br bRR vV_symm c y e x hE hx
  have e1 (t : ℕ) : ∑ k ∈ ST, 2 * sgk t k * LU u (tp (Sg k) (Sg k)) = 2 * LU u (PH t) := by
    rw [PH_eq, LU_lin _ _ (fun k => rapid_tp (trial_Sg k) (trial_Sg k)) hu]; /-> ⊢ ∑ k ∈ ST, 2 * sgk t k * LU u (tp (Sg k) (Sg k)) = 2 * ∑ i ∈ ST, sgk t i * LU u (tp (Sg i) (Sg i)) -/ simp only [mul_sum, mul_assoc]
  have e2 (t : ℕ) : ∑ B ∈ range 11236, bB1 t B * c B = ∑ u ∈ range 4, bQ t u * y u - 2 * ∑ B ∈ range 11236, brV B t * c B := by
    simp only [bB1, ← hy, sub_mul, sum_sub_distrib, sum_mul, mul_sum, mul_assoc]
    --> ⊢ ∑ x ∈ range 11236, ∑ x_1 ∈ range 4, bQ t x_1 * (bch x_1 x * c x) - ∑ x ∈ range 11236, 2 * (brV x t * c x) = ∑ x ∈ range 4, ∑ i ∈ range 11236, bQ t x * (bch x i * c i) - ∑ i ∈ range 11236, 2 * (brV i t * c i)
    rw [sum_comm]
  have e3 : ∑ i ∈ range 11236, x i * ∑ j ∈ range 11236, vR i j * x j = ∑ i ∈ range 11236, ∑ j ∈ range 11236, x i * vR i j * x j := by
    simp only [mul_sum, mul_assoc]
  simp only [hc] at H
  --> H : 2 * (∑ x_1 ∈ range 11236, x x_1 * c x_1 + ∑ i ∈ range 4, y i * LU u (PH i)) - … ≤ ∫ (y : Config 2), w y * u y ^ 2
  simp only [hc, hy, e1, e2, bQ, brV_eq, mul_left_comm (y _) 2, ← mul_sum]
  --> ⊢ ∑ x ∈ range 11236, ∑ x_1 ∈ range 11236, c x * vV x x_1 * c x_1 + ∑ x ∈ range 4, y x * (∑ x_1 ∈ range 4, (∑ x_2 ∈ range 11236, (∑ A ∈ range 11236, br x A * vV A x_2) * br x_1 x_2 - bRR x x_1) * y x_1 - 2 * ∑ x_1 ∈ range 11236, (∑ A ∈ range 11236, br x A * vV A x_1) * c x_1) + 2 * ∑ i ∈ range 4, y i * LU u (PH i) ≤ ∫ (y : Config 2), w y * u y ^ 2
  linarith

section vec
variable {E : Type*} [SeminormedAddCommGroup E] [InnerProductSpace ℝ E]
lemma lowrank {ι κ} (S : Finset ι) (T : Finset κ) (I : Finset ℕ) (χ : ℕ → ι → ℝ) (b : ℕ → κ → ℝ) (c : ι → E) (d : κ → E) :
    ∑ A ∈ S, ∑ B ∈ T, (∑ t ∈ I, χ t A * b t B) * inner ℝ (c A) (d B) =
      ∑ t ∈ I, inner ℝ (∑ A ∈ S, χ t A • c A) (∑ B ∈ T, b t B • d B) := by
  simp only [sum_inner]
  --> ⊢ … = ∑ x ∈ I, ∑ i ∈ S, inner ℝ (χ x i • c i) (∑ B ∈ T, b x B • d B)
  simp only [inner_sum, real_inner_smul_left, real_inner_smul_right, sum_mul]
  --> ⊢ ∑ x ∈ S, ∑ x_1 ∈ T, ∑ i ∈ I, χ i x * b i x_1 * inner ℝ (c x) (d x_1) = ∑ x ∈ I, ∑ x_1 ∈ S, ∑ x_2 ∈ T, b x x_2 * (χ x x_1 * inner ℝ (c x_1) (d x_2))
  rw [sum_comm (s := I)]
  --> ⊢ … = ∑ y ∈ S, ∑ x ∈ I, ∑ x_1 ∈ T, b x x_1 * (χ x y * inner ℝ (c y) (d x_1))
  refine sum_congr rfl fun _ _ => ?_
  --> x✝¹ : ι;  x✝ : x✝¹ ∈ S
  --> ⊢ ∑ x ∈ T, ∑ i ∈ I, χ i x✝¹ * b i x * inner ℝ (c x✝¹) (d x) = ∑ x ∈ I, ∑ x_1 ∈ T, b x x_1 * (χ x x✝¹ * inner ℝ (c x✝¹) (d x_1))
  rw [sum_comm]
  --> ⊢ ∑ y ∈ I, ∑ x ∈ T, χ y x✝¹ * b y x * inner ℝ (c x✝¹) (d x) = …
  exact sum_congr rfl fun _ _ => sum_congr rfl fun _ _ => by ring

lemma small_off (n : ℕ) (M : ℕ → ℕ → ℝ) (d : ℝ) (h : ∀ A < n, ∀ B < n, |M A B| ≤ d) (c : ℕ → E) :
    ∑ A ∈ range n, ∑ B ∈ range n, M A B * inner ℝ (c A) (c B) ≤ n * d * ∑ A ∈ range n, inner ℝ (c A) (c A) := by
  refine le_trans (b := ∑ A ∈ range n, ∑ B ∈ range n, d / 2 * (inner ℝ (c A) (c A) + inner ℝ (c B) (c B)))
    (sum_le_sum fun A hA => sum_le_sum fun B hB => ?_) (le_of_eq ?_)
  --> A : ℕ;  hA : A ∈ range n;  B : ℕ;  hB : B ∈ range n
  --> ⊢ M A B * inner ℝ (c A) (c B) ≤ d / 2 * (inner ℝ (c A) (c A) + inner ℝ (c B) (c B))
  · have hM := h A (mem_range.1 hA) B (mem_range.1 hB)
    --> hM : |M A B| ≤ d
    have hd := (abs_nonneg _).trans hM
    --> hd : 0 ≤ d
    refine (le_abs_self _).trans ?_
    --> ⊢ |M A B * inner ℝ (c A) (c B)| ≤ d / 2 * (inner ℝ (c A) (c A) + inner ℝ (c B) (c B))
    rw [abs_mul, real_inner_self_eq_norm_sq, real_inner_self_eq_norm_sq]
    --> ⊢ |M A B| * |inner ℝ (c A) (c B)| ≤ d / 2 * (‖c A‖ ^ 2 + ‖c B‖ ^ 2)
    refine (mul_le_mul hM (abs_real_inner_le_norm _ _) (abs_nonneg _) hd).trans ?_
    --> ⊢ d * (‖c A‖ * ‖c B‖) ≤ d / 2 * (‖c A‖ ^ 2 + ‖c B‖ ^ 2)
    nlinarith [mul_nonneg hd (sq_nonneg (‖c A‖ - ‖c B‖))]
  --> ⊢ ∑ A ∈ range n, ∑ B ∈ range n, d / 2 * (inner ℝ (c A) (c A) + inner ℝ (c B) (c B)) = …
  · simp only [← mul_sum, sum_add_distrib, sum_const, card_range, nsmul_eq_mul]; /-> ⊢ d / 2 * (↑n * ∑ x ∈ range n, inner ℝ (c x) (c x) + ↑n * ∑ x ∈ range n, inner ℝ (c x) (c x)) = ↑n * d * ∑ x ∈ range n, inner ℝ (c x) (c x) -/ ring

lemma young (Y v : E) {w N n : ℝ} (hw : 0 < w) (hN : 0 < N) (h : inner ℝ v v ≤ N * n) :
    0 ≤ inner ℝ Y v + w * n + N / (2 * w) * inner ℝ Y Y / 2 := by
  have := real_inner_self_nonneg (x := N • Y + (2 * w) • v)
  --> this : 0 ≤ inner ℝ (N • Y + (2 * w) • v) (N • Y + (2 * w) • v)
  simp only [inner_add_left, inner_add_right, real_inner_smul_left, real_inner_smul_right, real_inner_comm Y v] at this
  --> this : 0 ≤ N * (N * inner ℝ Y Y) + N * (2 * w * inner ℝ Y v) + (2 * w * (N * inner ℝ Y v) + 2 * w * (2 * w * inner ℝ v v))
  have e : inner ℝ Y v + w * n + N / (2 * w) * inner ℝ Y Y / 2 =
    (4 * w * N * inner ℝ Y v + 4 * w ^ 2 * (N * n) + N ^ 2 * inner ℝ Y Y) / (4 * w * N) := by field_simp; /-> ⊢ (w * (inner ℝ Y v + w * n) * 2 ^ 2 + N * inner ℝ Y Y) * 4 = 2 ^ 2 * (w * (inner ℝ Y v + w * n) * 4 + N * inner ℝ Y Y) -/ ring
  rw [e]
  --> ⊢ 0 ≤ (4 * w * N * inner ℝ Y v + 4 * w ^ 2 * (N * n) + N ^ 2 * inner ℝ Y Y) / (4 * w * N)
  refine div_nonneg ?_ (by positivity)
  --> ⊢ 0 ≤ 4 * w * N * inner ℝ Y v + 4 * w ^ 2 * (N * n) + N ^ 2 * inner ℝ Y Y
  nlinarith [mul_le_mul_of_nonneg_left h (sq_nonneg w)]
end vec

end BH
end
end

-- Module Low
section
noncomputable section
namespace BH
open Real Finset QM Numerics QM.Fock

lemma plain_scalar (hv : Vee.Facts) (he : Eri.Facts) {w} (hw : Dom w) {u} (hu : Rapid u) :
    ∑ A ∈ range 11236, ∑ B ∈ range 11236, vV A B * (LU u (TP A) * LU u (TP B)) ≤ ∫ y, w y * u y ^ 2 := by
  obtain ⟨c, hc⟩ : ∃ c : ℕ → ℝ, ∀ A, LU u (TP A) = c A := ⟨_, fun _ => rfl⟩
  obtain ⟨x, hx⟩ : ∃ x : ℕ → ℝ, ∀ A, x A = ∑ B ∈ range 11236, vV A B * c B := ⟨_, fun _ => rfl⟩
  have H := hw.baz hu (rapid_lin (range 11236) x rapid_TP) (rapid_lin ∅ x rapid_TP)
  --> H : 2 * (LU u (∑ i ∈ range 11236, x i • TP i) + LU u (∑ i ∈ ∅, x i • TP i)) - (RF (∑ i ∈ range 11236, x i • TP i) (∑ i ∈ range 11236, x i • TP i) + 2 * RF (∑ i ∈ ∅, x i • TP i) (∑ i ∈ range 11236, x i • TP i) + RF (∑ i ∈ ∅, x i • TP i) (∑ i ∈ ∅, x i • TP i)) ≤ ∫ (y : Config 2), w y * u y ^ 2
  rw [RF_lin2 (range 11236) (range 11236) _ _ rapid_TP rapid_TP vR fun i hi j hj => RF_TT hv he (mem_range.1 hi) (mem_range.1 hj),
    RF_lin2 ∅ (range 11236) _ _ rapid_TP rapid_TP vR fun i hi => absurd hi (notMem_empty i),
    RF_lin2 ∅ ∅ _ _ rapid_TP rapid_TP vR fun i hi => absurd hi (notMem_empty i),
    LU_lin (range 11236) _ rapid_TP hu, LU_lin ∅ _ rapid_TP hu] at H
  --> H : 2 * (∑ i ∈ range 11236, x i * LU u (TP i) + ∑ i ∈ ∅, x i * LU u (TP i)) - (∑ i ∈ range 11236, x i * ∑ j ∈ range 11236, vR i j * x j + 2 * ∑ i ∈ ∅, x i * ∑ j ∈ range 11236, vR i j * x j + ∑ i ∈ ∅, x i * ∑ j ∈ ∅, vR i j * x j) ≤ ∫ (y : Config 2), w y * u y ^ 2
  have H2 := vRV hv he c
  --> H2 : (quad 11236 vR fun A => ∑ B ∈ range 11236, vV A B * c B) ≤ quad 11236 vV c
  simp only [← hx, quad] at H2
  --> H2 : ∑ x_1 ∈ range 11236, ∑ x_2 ∈ range 11236, x x_1 * vR x_1 x_2 * x x_2 ≤ ∑ i ∈ range 11236, ∑ j ∈ range 11236, c i * vV i j * c j
  have e3 : ∑ i ∈ range 11236, x i * ∑ j ∈ range 11236, vR i j * x j = ∑ i ∈ range 11236, ∑ j ∈ range 11236, x i * vR i j * x j := by
    simp only [mul_sum, mul_assoc]
  have e1 : ∑ i ∈ range 11236, x i * c i = ∑ A ∈ range 11236, ∑ B ∈ range 11236, vV A B * (c A * c B) :=
    sum_congr rfl fun _ _ => by rw [hx, sum_mul]; /-> x✝¹ : ℕ;  x✝ : x✝¹ ∈ range 11236  ⊢ ∑ i ∈ range 11236, vV x✝¹ i * c i * c x✝¹ = ∑ B ∈ range 11236, vV x✝¹ B * (c x✝¹ * c B) -/ exact sum_congr rfl fun _ _ => by ring
  have e2 : ∑ A ∈ range 11236, ∑ B ∈ range 11236, c A * vV A B * c B = ∑ A ∈ range 11236, ∑ B ∈ range 11236, vV A B * (c A * c B) :=
    sum_congr rfl fun _ _ => sum_congr rfl fun _ _ => by ring
  simp only [hc, sum_empty] at H ⊢
  --> H : 2 * (∑ x_1 ∈ range 11236, x x_1 * c x_1 + 0) - (… + 2 * 0 + 0) ≤ ∫ (y : Config 2), w y * u y ^ 2
  --> ⊢ ∑ x ∈ range 11236, ∑ x_1 ∈ range 11236, vV x x_1 * (c x * c x_1) ≤ ∫ (y : Config 2), w y * u y ^ 2
  linarith

def bWr (A B : ℕ) : ℝ := if vlab A = vlab B then bW A B else 0

section vec
variable {E : Type*} [SeminormedAddCommGroup E] [InnerProductSpace ℝ E]
lemma ab_alg {κ} (S I : Finset ℕ) (T : Finset κ) (χ b1 b2 : ℕ → ℕ → ℝ) (σ : ℕ → κ → ℝ) (P : κ → ℕ → ℝ) (q n : κ → ℝ)
    (hb : ∀ t B, b2 t B = b1 t B + 2 * ∑ k ∈ T, σ t k * P k B - ∑ u ∈ I, (∑ k ∈ T, q k * σ t k * σ u k) * χ u B)
    (c : ℕ → E) (d p : κ → E) (hp : ∀ k, p k = ∑ A ∈ S, P k A • c A)
    (h : ∀ k ∈ T, ∀ Z, 2 * inner ℝ Z (p k) - q k * inner ℝ Z Z - n k ≤ 2 * inner ℝ Z (d k)) :
    ∑ A ∈ S, ∑ B ∈ S, (∑ t ∈ I, χ t A * b2 t B) * inner ℝ (c A) (c B) - ∑ k ∈ T, n k ≤
    ∑ A ∈ S, ∑ B ∈ S, (∑ t ∈ I, χ t A * b1 t B) * inner ℝ (c A) (c B) +
    ∑ A ∈ S, ∑ k ∈ T, (∑ t ∈ I, χ t A * (2 * σ t k)) * inner ℝ (c A) (d k) := by
  rw [lowrank, lowrank, lowrank S T I χ fun t k => 2 * σ t k]
  --> ⊢ ∑ t ∈ I, inner ℝ (∑ A ∈ S, χ t A • c A) (∑ B ∈ S, b2 t B • c B) - ∑ k ∈ T, n k ≤ ∑ t ∈ I, inner ℝ (∑ A ∈ S, χ t A • c A) (∑ B ∈ S, b1 t B • c B) + ∑ t ∈ I, inner ℝ (∑ A ∈ S, χ t A • c A) (∑ B ∈ T, (2 * σ t B) • d B)
  obtain ⟨Y, hY⟩ : ∃ Y : ℕ → E, ∀ t, ∑ A ∈ S, χ t A • c A = Y t := ⟨_, fun _ => rfl⟩
  have e1 (t : ℕ) : ∑ B ∈ S, b2 t B • c B = ∑ B ∈ S, b1 t B • c B + ∑ k ∈ T, (2 * σ t k) • p k -
      ∑ u ∈ I, (∑ k ∈ T, q k * σ t k * σ u k) • Y u := by
    simp only [hb, sub_smul, add_smul, sum_sub_distrib, sum_add_distrib]
    --> ⊢ ∑ x ∈ S, b1 t x • c x + ∑ x ∈ S, (2 * ∑ k ∈ T, σ t k * P k x) • c x - ∑ x ∈ S, (∑ u ∈ I, (∑ k ∈ T, q k * σ t k * σ u k) * χ u x) • c x = …
    congr 1
    --> ⊢ ∑ x ∈ S, b1 t x • c x + ∑ x ∈ S, (2 * ∑ k ∈ T, σ t k * P k x) • c x = ∑ B ∈ S, b1 t B • c B + ∑ k ∈ T, (2 * σ t k) • p k
    · congr 1
      --> ⊢ ∑ x ∈ S, (2 * ∑ k ∈ T, σ t k * P k x) • c x = ∑ k ∈ T, (2 * σ t k) • p k
      simp only [hp, mul_sum, sum_smul, smul_sum, mul_smul]; /-> ⊢ ∑ x ∈ S, ∑ x_1 ∈ T, 2 • σ t x_1 • P x_1 x • c x = ∑ x ∈ T, ∑ x_1 ∈ S, 2 • σ t x • P x x_1 • c x_1 -/ exact sum_comm
    --> ⊢ ∑ x ∈ S, (∑ u ∈ I, (∑ k ∈ T, q k * σ t k * σ u k) * χ u x) • c x = ∑ u ∈ I, (∑ k ∈ T, q k * σ t k * σ u k) • Y u
    · simp only [← hY, sum_smul (s := I), smul_sum, mul_smul]; /-> ⊢ ∑ x ∈ S, ∑ x_1 ∈ I, (∑ k ∈ T, q k * σ t k * σ x_1 k) • χ x_1 x • c x = ∑ x ∈ I, ∑ x_1 ∈ S, (∑ k ∈ T, q k * σ t k * σ x k) • χ x x_1 • c x_1 -/ exact sum_comm
  have e2 (d : κ → E) : ∑ t ∈ I, inner ℝ (Y t) (∑ k ∈ T, (2 * σ t k) • d k) =
      ∑ k ∈ T, 2 * inner ℝ (∑ t ∈ I, σ t k • Y t) (d k) := by
    simp only [inner_sum, sum_inner, real_inner_smul_left, real_inner_smul_right, mul_sum, mul_assoc]; /-> ⊢ ∑ x ∈ I, ∑ x_1 ∈ T, 2 * (σ x x_1 * inner ℝ (Y x) (d x_1)) = ∑ x ∈ T, ∑ i ∈ I, 2 * (σ i x * inner ℝ (Y i) (d x)) -/ exact sum_comm
  have e3 : ∑ t ∈ I, inner ℝ (Y t) (∑ u ∈ I, (∑ k ∈ T, q k * σ t k * σ u k) • Y u) =
      ∑ k ∈ T, q k * inner ℝ (∑ t ∈ I, σ t k • Y t) (∑ t ∈ I, σ t k • Y t) := by
    simp only [sum_inner]
    --> ⊢ … = ∑ x ∈ T, q x * ∑ i ∈ I, inner ℝ (σ i x • Y i) (∑ t ∈ I, σ t x • Y t)
    simp only [inner_sum, real_inner_smul_left, real_inner_smul_right, mul_sum, sum_mul]
    --> ⊢ ∑ x ∈ I, ∑ x_1 ∈ I, ∑ i ∈ T, q i * σ x i * σ x_1 i * inner ℝ (Y x) (Y x_1) = ∑ x ∈ T, ∑ x_1 ∈ I, ∑ i ∈ I, q x * (σ i x * (σ x_1 x * inner ℝ (Y x_1) (Y i)))
    rw [sum_comm (s := T)]
    --> ⊢ … = ∑ y ∈ I, ∑ x ∈ T, ∑ i ∈ I, q x * (σ i x * (σ y x * inner ℝ (Y y) (Y i)))
    refine sum_congr rfl fun _ _ => ?_
    --> x✝¹ : ℕ;  x✝ : x✝¹ ∈ I
    --> ⊢ ∑ x ∈ I, ∑ i ∈ T, q i * σ x✝¹ i * σ x i * inner ℝ (Y x✝¹) (Y x) = ∑ x ∈ T, ∑ i ∈ I, q x * (σ i x * (σ x✝¹ x * inner ℝ (Y x✝¹) (Y i)))
    rw [sum_comm]
    --> ⊢ ∑ y ∈ T, ∑ x ∈ I, q y * σ x✝¹ y * σ x y * inner ℝ (Y x✝¹) (Y x) = …
    exact sum_congr rfl fun _ _ => sum_congr rfl fun _ _ => by ring
  have H := sum_le_sum fun k hk => h k hk (∑ t ∈ I, σ t k • Y t)
  --> H : ∑ i ∈ T, (2 * inner ℝ (∑ t ∈ I, σ t i • Y t) (p i) - q i * inner ℝ (∑ t ∈ I, σ t i • Y t) (∑ t ∈ I, σ t i • Y t) - n i) ≤ ∑ i ∈ T, 2 * inner ℝ (∑ t ∈ I, σ t i • Y t) (d i)
  simp only [sum_sub_distrib] at H
  --> H : ∑ x ∈ T, 2 * inner ℝ (∑ t ∈ I, σ t x • Y t) (p x) - ∑ x ∈ T, q x * inner ℝ (∑ t ∈ I, σ t x • Y t) (∑ t ∈ I, σ t x • Y t) - ∑ x ∈ T, n x ≤ …
  simp only [hY, e1, inner_sub_right, inner_add_right, sum_sub_distrib, sum_add_distrib, e2, e3]
  --> ⊢ ∑ x ∈ I, inner ℝ (Y x) (∑ B ∈ S, b1 x B • c B) + ∑ k ∈ T, 2 * inner ℝ (∑ t ∈ I, σ t k • Y t) (p k) - ∑ k ∈ T, q k * inner ℝ (∑ t ∈ I, σ t k • Y t) (∑ t ∈ I, σ t k • Y t) - ∑ k ∈ T, n k ≤ ∑ x ∈ I, inner ℝ (Y x) (∑ B ∈ S, b1 x B • c B) + ∑ k ∈ T, 2 * inner ℝ (∑ t ∈ I, σ t k • Y t) (d k)
  linarith

lemma lab_alg (h : Baz.Facts) (c : ℕ → E) :
    ∑ A ∈ range 11236, ∑ B ∈ range 11236, bWr A B * inner ℝ (c A) (c B) ≤
    ∑ A ∈ range 11236, ∑ B ∈ range 11236, vV A B * inner ℝ (c A) (c B) +
    ∑ A ∈ range 11236, ∑ B ∈ range 11236, (∑ t ∈ range 4, bch t A * bB2 B t) * inner ℝ (c A) (c B) := by
  obtain ⟨M, hM⟩ : ∃ M : ℕ → ℕ → ℝ, ∀ A B, M A B = if vlab A = vlab B then 0 else -∑ t ∈ range 4, bch t A * bB2 B t := ⟨_, fun _ _ => rfl⟩
  have H := small_off 11236 M (4 / 10000000000000) (fun A hA B hB => by
    --> A : ℕ;  hA : A < 11236;  B : ℕ;  hB : B < 11236  ⊢ |M A B| ≤ 4 / 10000000000000
    rw [hM]
    --> ⊢ |if vlab A = vlab B then 0 else -∑ t ∈ range 4, bch t A * bB2 B t| ≤ 4 / 10000000000000
    split_ifs with l
    --> l : vlab A = vlab B  ⊢ |0| ≤ 4 / 10000000000000
    · norm_num
    --> l : ¬vlab A = vlab B  ⊢ |(-∑ t ∈ range 4, bch t A * bB2 B t)| ≤ 4 / 10000000000000
    rw [abs_neg]
    --> ⊢ |∑ t ∈ range 4, bch t A * bB2 B t| ≤ 4 / 10000000000000
    refine (abs_sum_le_sum_abs _ _).trans ((sum_le_sum (g := fun _ => (1 / 10000000000000 : ℝ)) fun t ht => ?_).trans (by norm_num))
    --> t : ℕ;  ht : t ∈ range 4  ⊢ |bch t A * bB2 B t| ≤ 1 / 10000000000000
    by_cases e : vlab A = t % 2
    --> e : vlab A = t % 2
    · rw [abs_mul]
      --> ⊢ |bch t A| * |bB2 B t| ≤ 1 / 10000000000000
      have a := (h.2.2.2.1 A hA t (mem_range.1 ht)).1
      --> a : |bch t A| ≤ 1
      have b := (h.2.2.2.1 B hB t (mem_range.1 ht)).2.resolve_left (by omega)
      --> b : |bB2 B t| ≤ 1 / 10000000000000
      exact (mul_le_of_le_one_left (abs_nonneg _) a).trans b
    --> e : ¬vlab A = t % 2
    · simp only [bch, e, if_false]; norm_num) c
  --> H : ∑ A ∈ range 11236, ∑ B ∈ range 11236, M A B * inner ℝ (c A) (c B) ≤ ↑11236 * (4 / 10000000000000) * ∑ A ∈ range 11236, inner ℝ (c A) (c A)
  have e (A B : ℕ) : bWr A B = vV A B + ∑ t ∈ range 4, bch t A * bB2 B t + M A B - if A = B then 44944 / 10000000000000 else 0 := by
    rw [hM, bWr]
    --> ⊢ (if vlab A = vlab B then bW A B else 0) = (… + if vlab A = vlab B then 0 else -∑ t ∈ range 4, bch t A * bB2 B t) - …
    by_cases l : vlab A = vlab B
    --> l : vlab A = vlab B
    · rw [if_pos l, if_pos l, add_zero, bW]
    --> l : ¬vlab A = vlab B
    · rw [if_neg l, if_neg l, vV_lab l, if_neg fun e : A = B => l (congrArg vlab e)]; /-> ⊢ 0 = 0 + ∑ t ∈ range 4, bch t A * bB2 B t + -∑ t ∈ range 4, bch t A * bB2 B t - 0 -/ ring
  have e2 : ∑ A ∈ range 11236, ∑ B ∈ range 11236, (if A = B then 44944 / 10000000000000 else 0) * inner ℝ (c A) (c B) =
      44944 / 10000000000000 * ∑ A ∈ range 11236, inner ℝ (c A) (c A) := by
    rw [mul_sum]
    --> ⊢ … = ∑ i ∈ range 11236, 44944 / 10000000000000 * inner ℝ (c i) (c i)
    exact sum_congr rfl fun A hA => by simp only [ite_mul, zero_mul, sum_ite_eq, hA, if_true]
  simp only [e, sub_mul, add_mul, sum_sub_distrib, sum_add_distrib, e2]
  --> ⊢ ∑ x ∈ range 11236, ∑ x_1 ∈ range 11236, vV x x_1 * inner ℝ (c x) (c x_1) + ∑ x ∈ range 11236, ∑ x_1 ∈ range 11236, (∑ t ∈ range 4, bch t x * bB2 x_1 t) * inner ℝ (c x) (c x_1) + ∑ x ∈ range 11236, ∑ x_1 ∈ range 11236, M x x_1 * inner ℝ (c x) (c x_1) - 44944 / 10000000000000 * ∑ A ∈ range 11236, inner ℝ (c A) (c A) ≤ …
  rw [Nat.cast_ofNat] at H
  --> H : … ≤ 11236 * (4 / 10000000000000) * …
  linarith
end vec

lemma one_body' (h : Baz.Facts) (ho : One.Facts) {f : Fn} (hf : Trial f) :
    ∑ a ∈ range 106, ∑ b ∈ range 106, bh a b * (ip (GO 0 a) f * ip (GO 0 b) f) +
      ∑ k ∈ ST, wk k * (ip (Xi k) f * ip (Xi k) f) ≤ H1 f f := by
  refine le_trans (le_of_eq ?_) (one_body ho hf)
  --> ⊢ … = ∑ c ∈ range 15, quad (nF (chm c)) (hM (chm c)) fun k => ip (O1 cF c k) f
  have e := sum_go h fun c k => ∑ b ∈ range 106, if goc 0 b = c then hP (chm c) k (gok 0 b) * (ip (OE 0 c k) f * ip (OE 0 c (gok 0 b)) f) else 0
  --> e : (∑ a ∈ range 106, ∑ b ∈ range 106, if goc 0 b = goc 0 a then hP (chm (goc 0 a)) (gok 0 a) (gok 0 b) * (ip (OE 0 (goc 0 a) (gok 0 a)) f * ip (OE 0 (goc 0 a) (gok 0 b)) f) else 0) = ∑ c ∈ range 15, ∑ k ∈ range (nP (chm c)), ∑ b ∈ range 106, if goc 0 b = c then hP (chm c) k (gok 0 b) * (ip (OE 0 c k) f * ip (OE 0 c (gok 0 b)) f) else 0
  have e0 (a b : ℕ) : bh a b * (ip (GO 0 a) f * ip (GO 0 b) f) = if goc 0 b = goc 0 a then
      hP (chm (goc 0 a)) (gok 0 a) (gok 0 b) * (ip (OE 0 (goc 0 a) (gok 0 a)) f * ip (OE 0 (goc 0 a) (gok 0 b)) f) else 0 := by
    by_cases l : goc 0 b = goc 0 a
    --> l : goc 0 b = goc 0 a
    · simp only [bh, GO, l, if_true]
    --> l : ¬goc 0 b = goc 0 a
    · simp only [bh, l, Ne.symm l, if_false, zero_mul]
  simp only [e0]
  --> ⊢ (∑ x ∈ range 106, ∑ x_1 ∈ range 106, if goc 0 x_1 = goc 0 x then hP (chm (goc 0 x)) (gok 0 x) (gok 0 x_1) * (ip (OE 0 (goc 0 x) (gok 0 x)) f * ip (OE 0 (goc 0 x) (gok 0 x_1)) f) else 0) + … = …
  rw [e, sum_ST, ← sum_add_distrib]
  --> ⊢ ∑ x ∈ range 15, ((∑ k ∈ range (nP (chm x)), ∑ b ∈ range 106, if goc 0 b = x then hP (chm x) k (gok 0 b) * (ip (OE 0 x k) f * ip (OE 0 x (gok 0 b)) f) else 0) + ∑ e ∈ range 2, ∑ j ∈ range (nX (chm x)), wk ⟨x, (e, j)⟩ * (ip (Xi ⟨x, (e, j)⟩) f * ip (Xi ⟨x, (e, j)⟩) f)) = …
  refine sum_congr rfl fun c hc => ?_
  --> c : ℕ;  hc : c ∈ range 15
  --> ⊢ (∑ k ∈ range (nP (chm c)), ∑ b ∈ range 106, if goc 0 b = c then hP (chm c) k (gok 0 b) * (ip (OE 0 c k) f * ip (OE 0 c (gok 0 b)) f) else 0) + ∑ e ∈ range 2, ∑ j ∈ range (nX (chm c)), wk ⟨c, (e, j)⟩ * (ip (Xi ⟨c, (e, j)⟩) f * ip (Xi ⟨c, (e, j)⟩) f) = …
  rw [mem_range] at hc
  --> hc : c < 15
  have sub : range (nP (chm c)) ⊆ range (nF (chm c)) := range_subset_range.2 (by unfold nF; /-> ⊢ nP (chm c) ≤ nP (chm c) + 2 * nX (chm c) + nL (chm c) -/ omega)
  simp only [quad, hM, mul_add, add_mul, sum_add_distrib]
  --> ⊢ … = ∑ x ∈ range (nF (chm c)), ∑ x_1 ∈ range (nF (chm c)), (ip (O1 cF c x) f * if x < nP (chm c) ∧ x_1 < nP (chm c) then hP (chm c) x x_1 else 0) * ip (O1 cF c x_1) f + ∑ x ∈ range (nF (chm c)), ∑ x_1 ∈ range (nF (chm c)), (ip (O1 cF c x) f * if x = x_1 then ∑ e ∈ range 2, ∑ j ∈ range (nX (chm c)), if nP (chm c) + 2 * j + e = x then wS (chm c) j else 0 else 0) * ip (O1 cF c x_1) f
  congr 1
  --> ⊢ (∑ k ∈ range (nP (chm c)), ∑ b ∈ range 106, if goc 0 b = c then hP (chm c) k (gok 0 b) * (ip (OE 0 c k) f * ip (OE 0 c (gok 0 b)) f) else 0) = ∑ x ∈ range (nF (chm c)), ∑ x_1 ∈ range (nF (chm c)), (ip (O1 cF c x) f * if x < nP (chm c) ∧ x_1 < nP (chm c) then hP (chm c) x x_1 else 0) * ip (O1 cF c x_1) f
  · refine sum_subset_zero_on_sdiff sub (fun k hk => ?_) fun k hk => ?_
    --> k : ℕ;  hk : k ∈ range (nF (chm c)) \ range (nP (chm c))
    --> ⊢ ∑ x ∈ range (nF (chm c)), (ip (O1 cF c k) f * if k < nP (chm c) ∧ x < nP (chm c) then hP (chm c) k x else 0) * ip (O1 cF c x) f = 0
    · have : ¬ k < nP (chm c) := fun e => (mem_sdiff.1 hk).2 (mem_range.2 e)
      simp [this]
    --> k : ℕ;  hk : k ∈ range (nP (chm c))
    --> ⊢ (∑ b ∈ range 106, …) = ∑ x ∈ range (nF (chm c)), (ip (O1 cF c k) f * if k < nP (chm c) ∧ x < nP (chm c) then hP (chm c) k x else 0) * ip (O1 cF c x) f
    rw [mem_range] at hk
    --> hk : k < nP (chm c)
    rw [sum_go1 h hc fun l => hP (chm c) k l * (ip (OE 0 c k) f * ip (OE 0 c l) f)]
    --> ⊢ ∑ k_1 ∈ range (nP (chm c)), hP (chm c) k k_1 * (ip (OE 0 c k) f * ip (OE 0 c k_1) f) = …
    refine sum_subset_zero_on_sdiff sub (fun l hl => ?_) fun l hl => ?_
    --> l : ℕ;  hl : l ∈ range (nF (chm c)) \ range (nP (chm c))
    --> ⊢ (ip (O1 cF c k) f * if k < nP (chm c) ∧ l < nP (chm c) then hP (chm c) k l else 0) * ip (O1 cF c l) f = 0
    · have : ¬ l < nP (chm c) := fun e => (mem_sdiff.1 hl).2 (mem_range.2 e)
      simp [this]
    --> l : ℕ;  hl : l ∈ range (nP (chm c))
    --> ⊢ hP (chm c) k l * (ip (OE 0 c k) f * ip (OE 0 c l) f) = (ip (O1 cF c k) f * if k < nP (chm c) ∧ l < nP (chm c) then hP (chm c) k l else 0) * ip (O1 cF c l) f
    rw [mem_range] at hl
    --> hl : l < nP (chm c)
    rw [if_pos ⟨hk, hl⟩, orb_embed h hc hk, orb_embed h hc hl]; /-> ⊢ hP (chm c) k l * (ip (O1 cF c k) f * ip (O1 cF c l) f) = ip (O1 cF c k) f * hP (chm c) k l * ip (O1 cF c l) f -/ ring
  --> ⊢ ∑ e ∈ range 2, ∑ j ∈ range (nX (chm c)), wk ⟨c, (e, j)⟩ * (ip (Xi ⟨c, (e, j)⟩) f * ip (Xi ⟨c, (e, j)⟩) f) = ∑ x ∈ range (nF (chm c)), ∑ x_1 ∈ range (nF (chm c)), (ip (O1 cF c x) f * if x = x_1 then ∑ e ∈ range 2, ∑ j ∈ range (nX (chm c)), if nP (chm c) + 2 * j + e = x then wS (chm c) j else 0 else 0) * ip (O1 cF c x_1) f
  · symm
    --> ⊢ … = ∑ e ∈ range 2, ∑ j ∈ range (nX (chm c)), wk ⟨c, (e, j)⟩ * (ip (Xi ⟨c, (e, j)⟩) f * ip (Xi ⟨c, (e, j)⟩) f)
    trans ∑ k ∈ range (nF (chm c)), ∑ e ∈ range 2, ∑ j ∈ range (nX (chm c)),
      if nP (chm c) + 2 * j + e = k then wS (chm c) j * (ip (O1 cF c k) f * ip (O1 cF c k) f) else 0
    --> ⊢ … = ∑ k ∈ range (nF (chm c)), ∑ e ∈ range 2, ∑ j ∈ range (nX (chm c)), if nP (chm c) + 2 * j + e = k then wS (chm c) j * (ip (O1 cF c k) f * ip (O1 cF c k) f) else 0
    · refine sum_congr rfl fun k hk => ?_
      --> k : ℕ;  hk : k ∈ range (nF (chm c))
      --> ⊢ ∑ x ∈ range (nF (chm c)), (ip (O1 cF c k) f * if k = x then ∑ e ∈ range 2, ∑ j ∈ range (nX (chm c)), if nP (chm c) + 2 * j + e = k then wS (chm c) j else 0 else 0) * ip (O1 cF c x) f = …
      rw [sum_eq_single_of_mem k hk fun l _ hl => by simp [hl.symm], if_pos rfl]
      --> ⊢ (ip (O1 cF c k) f * …) * ip (O1 cF c k) f = …
      simp only [mul_sum, sum_mul]
      --> ⊢ ∑ x ∈ range 2, ∑ i ∈ range (nX (chm c)), (ip (O1 cF c k) f * if nP (chm c) + 2 * i + x = k then wS (chm c) i else 0) * ip (O1 cF c k) f = …
      exact sum_congr rfl fun _ _ => sum_congr rfl fun _ _ => by split_ifs <;> ring
    --> ⊢ (∑ k ∈ range (nF (chm c)), ∑ e ∈ range 2, ∑ j ∈ range (nX (chm c)), if nP (chm c) + 2 * j + e = k then wS (chm c) j * (ip (O1 cF c k) f * ip (O1 cF c k) f) else 0) = …
    rw [sum_comm]
    --> ⊢ (∑ y ∈ range 2, ∑ x ∈ range (nF (chm c)), ∑ j ∈ range (nX (chm c)), if nP (chm c) + 2 * j + y = x then wS (chm c) j * (ip (O1 cF c x) f * ip (O1 cF c x) f) else 0) = …
    refine sum_congr rfl fun e he => ?_
    --> e : ℕ;  he : e ∈ range 2
    --> ⊢ (∑ x ∈ range (nF (chm c)), ∑ j ∈ range (nX (chm c)), if nP (chm c) + 2 * j + e = x then … else 0) = …
    rw [sum_comm]
    --> ⊢ (∑ y ∈ range (nX (chm c)), ∑ x ∈ range (nF (chm c)), if nP (chm c) + 2 * y + e = x then wS (chm c) y * … else 0) = …
    refine sum_congr rfl fun j hj => ?_
    --> j : ℕ;  hj : j ∈ range (nX (chm c))
    --> ⊢ (∑ x ∈ range (nF (chm c)), if nP (chm c) + 2 * j + e = x then wS (chm c) j * … else 0) = …
    rw [mem_range] at he hj
    --> he : e < 2;  hj : j < nX (chm c)
    rw [sum_ite_eq, if_pos (mem_range.2 (by unfold nF; omega)), add_assoc]; /-> ⊢ wS (chm c) j * (ip (O1 cF c (nP (chm c) + (2 * j + e))) f * ip (O1 cF c (nP (chm c) + (2 * j + e))) f) = … -/ rfl

lemma weight_UU' : Weight UU := aw_U.1

variable {ψ : Config 10 → ℝ}

def T1 (ψ : Config 10 → ℝ) (s : ℕ) : ℝ := ∑ a ∈ range 106, ∑ b ∈ range 106, bh a b * spinRdm₁ 6 ψ s (GO 0 a) (GO 0 b)
def TX (ψ : Config 10 → ℝ) (s : ℕ) : ℝ := ∑ k ∈ ST, wk k * spinRdm₁ 6 ψ s (Xi k) (Xi k)
def T2 (ψ : Config 10 → ℝ) (s t : ℕ) (M : ℕ → ℕ → ℝ) : ℝ := ∑ A ∈ range 11236, ∑ B ∈ range 11236,
  M A B * spinRdm₂ 6 ψ s t (GO 0 (A / 106)) (GO 0 (A % 106)) (GO 0 (B / 106)) (GO 0 (B % 106))
def TW (ψ : Config 10 → ℝ) (w : Config 2 → ℝ) (s t : ℕ) : ℝ :=
  ∑ i with spin 6 i = s, ∑ j with spin 6 j = t ∧ j ≠ i, ∫ x, w ![x i, x j] * ψ x ^ 2

lemma lift_one (h : Baz.Facts) (ho : One.Facts) (hψ : Test ψ) (s : ℕ) :
    spinCount 10 6 s * mu1 * (∫ x, ψ x ^ 2) + T1 ψ s + TX ψ s ≤
      ∑ i with spin 6 i = s, ((∫ x, gradSqOf i ψ x) / 2 + ∫ x, (UU (x i) - vN (x i)) * ψ x ^ 2) := by
  have wu := weight_UU'
  --> wu : Weight UU
  have wv : Weight fun x => UU x - vN x := by fun_prop
  have H := lift_spin (up := 6) (e := mu1) (t := (range 106).disjSum ST) (f := Sum.elim (GO 0) Xi)
    (M := Sum.elim (fun a => Sum.elim (fun b => -bh a b) fun _ => 0) fun k => Sum.elim (fun _ => 0) fun l => if k = l then -wk k else 0)
    s (by norm_num) hψ wv (by rintro (a | k) -; exacts [(trial_GO 0 a).rapid, (trial_Xi k).rapid]) (fun u hu => by
      --> u : Space → ℝ;  hu : Test u
      --> ⊢ mu1 * ∫ (y : Space), u y ^ 2 ≤ form₁ (fun x => UU x - vN x) u u + ∑ a ∈ (range 106).disjSum ST, ∑ b ∈ (range 106).disjSum ST, Sum.elim (fun a => Sum.elim (fun b => -bh a b) fun x => 0) (fun k => Sum.elim (fun x => 0) fun l => if k = l then -wk k else 0) a b * ((∫ (y : Space), Sum.elim (GO 0) Xi a y * u y) * ∫ (y : Space), Sum.elim (GO 0) Xi b y * u y)
      have t := hu.trial
      --> t : Trial u
      have H := one_body' h ho t
      --> H : ∑ a ∈ range 106, ∑ b ∈ range 106, bh a b * (ip (GO 0 a) u * ip (GO 0 b) u) + ∑ k ∈ ST, wk k * (ip (Xi k) u * ip (Xi k) u) ≤ H1 u u
      have e : wf (fun x => UU x - vN x) u u = wf UU u u - wf vN u u := by
        simp only [wf, sub_mul]; /-> ⊢ ∫ (x : Space), UU x * (u x * u x) - vN x * (u x * u x) = (∫ (x : Space), UU x * (u x * u x)) - ∫ (x : Space), vN x * (u x * u x) -/ exact integral_sub (by fun_prop) (by fun_prop)
      rw [form₁_tf wv t t, e, wf_vN t t]
      --> ⊢ mu1 * ∫ (y : Space), u y ^ 2 ≤ tf u u + (wf UU u u - VZ u u) + …
      simp only [H1, ip] at H
      --> H : ∑ a ∈ range 106, ∑ b ∈ range 106, bh a b * ((∫ (x : Space), GO 0 a x * u x) * ∫ (x : Space), GO 0 b x * u x) + ∑ k ∈ ST, wk k * ((∫ (x : Space), Xi k x * u x) * ∫ (x : Space), Xi k x * u x) ≤ tf u u - VZ u u + wf UU u u - mu1 * ∫ (x : Space), u x * u x
      simp only [sum_disjSum, Sum.elim_inl, Sum.elim_inr, zero_mul, sum_const_zero, add_zero, zero_add, ite_mul, sum_ite_eq,
        sum_ite_mem, inter_self, neg_mul, sum_neg_distrib, sq]
      --> ⊢ mu1 * ∫ (y : Space), u y * u y ≤ tf u u + (wf UU u u - VZ u u) + (-∑ x ∈ range 106, ∑ x_1 ∈ range 106, bh x x_1 * ((∫ (y : Space), GO 0 x y * u y) * ∫ (y : Space), GO 0 x_1 y * u y) + -∑ x ∈ ST, wk x * ((∫ (y : Space), Xi x y * u y) * ∫ (y : Space), Xi x y * u y))
      linarith)
  simp only [sum_disjSum, Sum.elim_inl, Sum.elim_inr, zero_mul, sum_const_zero, add_zero, zero_add, ite_mul, sum_ite_eq,
        sum_ite_mem, inter_self, neg_mul, sum_neg_distrib] at H
  --> H : (↑(spinCount 10 6 s) * mu1 * ∫ (x : Config 10), ψ x ^ 2) - (-∑ x ∈ range 106, ∑ x_1 ∈ range 106, bh x x_1 * spinRdm₁ 6 ψ s (GO 0 x) (GO 0 x_1) + -∑ x ∈ ST, wk x * spinRdm₁ 6 ψ s (Xi x) (Xi x)) ≤ ∑ i with spin 6 i = s, ((∫ (x : Config 10), gradSqOf i ψ x) / 2 + ∫ (x : Config 10), (UU (x i) - vN (x i)) * ψ x ^ 2)
  unfold T1 TX
  --> ⊢ … + ∑ a ∈ range 106, ∑ b ∈ range 106, bh a b * spinRdm₁ 6 ψ s (GO 0 a) (GO 0 b) + ∑ k ∈ ST, wk k * spinRdm₁ 6 ψ s (Xi k) (Xi k) ≤ …
  linarith

lemma lift_same (hv : Vee.Facts) (he : Eri.Facts) {w} (hw : Dom w) (hψ : Test ψ) (hP : Pauli 6 ψ) (s t : ℕ) :
    T2 ψ s t vV ≤ TW ψ w s t :=
  lift_pairs (I := range 11236) (M := vV) (f := fun A => GO 0 (A / 106)) (g := fun A => GO 0 (A % 106)) s t hP hψ hw.weight
    (fun _ _ => ⟨(trial_GO _ _).rapid, (trial_GO _ _).rapid⟩) fun u hu _ => by
      --> ⊢ ∑ a ∈ range 11236, ∑ b ∈ range 11236, vV a b * ((∫ (y : Fin 2 → Space), GO 0 (a / 106) (y 0) * GO 0 (a % 106) (y 1) * u y) * ∫ (y : Fin 2 → Space), GO 0 (b / 106) (y 0) * GO 0 (b % 106) (y 1) * u y) ≤ ∫ (y : Config 2), w y * u y ^ 2
      have := plain_scalar hv he hw hu.trial.rapid
      --> this : ∑ A ∈ range 11236, ∑ B ∈ range 11236, vV A B * (LU u (TP A) * LU u (TP B)) ≤ ∫ (y : Config 2), w y * u y ^ 2
      simpa only [LU, TP, tp] using this

lemma destroy_le {f : Fn} (hf : Rapid f) (s : ℕ) (X : Fock) :
    inner ℝ (destroy s f X) (destroy s f X) ≤ ip f f * inner ℝ X X := by
  have H := real_inner_self_nonneg (x := create s f X)
  --> H : 0 ≤ inner ℝ ((create s f) X) ((create s f) X)
  rw [inner_create, destroy_create _ _ _ hf hf, if_pos rfl, inner_sub_right, real_inner_smul_right,
    real_inner_comm (create _ _ _), inner_create] at H
  --> H : 0 ≤ (∫ (y : Space), f y * f y) * inner ℝ X X - inner ℝ ((destroy s f) X) ((destroy s f) X)
  unfold ip; /-> ⊢ inner ℝ ((destroy s f) X) ((destroy s f) X) ≤ (∫ (x : Space), f x * f x) * inner ℝ X X -/ linarith

lemma destroy_lin {ι} (I : Finset ι) (c : ι → ℝ) {F : ι → Fn} (hF : ∀ a, Rapid (F a)) (s : ℕ) (X : Fock) :
    destroy s (∑ a ∈ I, c a • F a) X = ∑ a ∈ I, c a • destroy s (F a) X := by
  rw [← destroy_sum (hF := fun a _ => hF a)]
  --> ⊢ (destroy s (∑ a ∈ I, c a • F a)) X = (destroy s fun y => ∑ a ∈ I, c a * F a y) X
  congr 2; ext y; /-> y : Space  ⊢ (∑ a ∈ I, c a • F a) y = ∑ a ∈ I, c a * F a y -/ simp

lemma destroy_two {f g : Fn} (hf : Rapid f) (hg : Rapid g) (c : ℝ) (s : ℕ) (X : Fock) :
    destroy s (f + c • g) X = destroy s f X + c • destroy s g X := by
  have := destroy_lin univ ![1, c] (F := ![f, g]) (fun a => by fin_cases a <;> assumption) s X
  --> this : (destroy s (∑ a, ![1, c] a • ![f, g] a)) X = ∑ a, ![1, c] a • (destroy s (![f, g] a)) X
  simpa using this

lemma spike_young (h : Baz.Facts) (X Z : Fock) {k} (hk : k ∈ ST) :
    2 * inner ℝ Z (destroy 1 (Pp k) (destroy 0 (Pp k) X)) - Nk k / (2 * wk k) * inner ℝ Z Z -
      (wk k * inner ℝ (destroy 0 (Xi k) X) (destroy 0 (Xi k) X) + wk k * inner ℝ (destroy 1 (Xi k) X) (destroy 1 (Xi k) X))
      ≤ 2 * inner ℝ Z (destroy 1 (Sg k) (destroy 0 (Sg k) X)) := by
  have rx := (trial_Xi k).rapid
  --> rx : Rapid (Xi k)
  have rp := (trial_Pp k).rapid
  --> rp : Rapid (Pp k)
  have re : Rapid (Xi k + (2 : ℝ) • Pp k) := by
    change Rapid fun x => Xi k x + 2 * Pp k x
    fun_prop
  obtain ⟨pw, pn⟩ := wN_pos h hk
  --> pw : 0 < wk k;  pn : 0 < Nk k
  have a := destroy_le re 1 (destroy 0 (Xi k) X)
  --> a : inner ℝ ((destroy 1 (Xi k + 2 • Pp k)) ((destroy 0 (Xi k)) X)) ((destroy 1 (Xi k + 2 • Pp k)) ((destroy 0 (Xi k)) X)) ≤ ip (Xi k + 2 • Pp k) (Xi k + 2 • Pp k) * inner ℝ ((destroy 0 (Xi k)) X) ((destroy 0 (Xi k)) X)
  have b := destroy_le re 0 (destroy 1 (Xi k) X)
  --> b : inner ℝ ((destroy 0 (Xi k + 2 • Pp k)) ((destroy 1 (Xi k)) X)) ((destroy 0 (Xi k + 2 • Pp k)) ((destroy 1 (Xi k)) X)) ≤ ip (Xi k + 2 • Pp k) (Xi k + 2 • Pp k) * inner ℝ ((destroy 1 (Xi k)) X) ((destroy 1 (Xi k)) X)
  rw [Nk_eq h hk] at a b
  --> a : inner ℝ ((destroy 1 (Xi k + 2 • Pp k)) ((destroy 0 (Xi k)) X)) ((destroy 1 (Xi k + 2 • Pp k)) ((destroy 0 (Xi k)) X)) ≤ Nk k * inner ℝ ((destroy 0 (Xi k)) X) ((destroy 0 (Xi k)) X)
  --> b : inner ℝ ((destroy 0 (Xi k + 2 • Pp k)) ((destroy 1 (Xi k)) X)) ((destroy 0 (Xi k + 2 • Pp k)) ((destroy 1 (Xi k)) X)) ≤ Nk k * inner ℝ ((destroy 1 (Xi k)) X) ((destroy 1 (Xi k)) X)
  have a := young Z _ pw pn a
  --> a : 0 ≤ inner ℝ Z … + wk k * … + Nk k / (2 * wk k) * inner ℝ Z Z / 2
  have b := young (-Z) _ pw pn b
  --> b : 0 ≤ inner ℝ (-Z) … + wk k * … + Nk k / (2 * wk k) * inner ℝ (-Z) (-Z) / 2
  rw [destroy_destroy (s := 0) (t := 1), inner_neg_neg, inner_neg_neg] at b
  --> b : 0 ≤ inner ℝ Z ((destroy 1 (Xi k)) ((destroy 0 (Xi k + 2 • Pp k)) X)) + … + Nk k / (2 * wk k) * inner ℝ Z Z / 2
  rw [show Sg k = Xi k + (1 : ℝ) • Pp k by rw [one_smul, Sg_eq h hk]]
  --> ⊢ … ≤ 2 * inner ℝ Z ((destroy 1 (Xi k + 1 • Pp k)) ((destroy 0 (Xi k + 1 • Pp k)) X))
  simp only [destroy_two rx rp, map_add, map_smul, inner_add_right, real_inner_smul_right] at a b ⊢
  --> a : 0 ≤ inner ℝ Z ((destroy 1 (Xi k)) ((destroy 0 (Xi k)) X)) + 2 * inner ℝ Z ((destroy 1 (Pp k)) ((destroy 0 (Xi k)) X)) + … + Nk k / (2 * wk k) * inner ℝ Z Z / 2
  --> b : 0 ≤ inner ℝ Z ((destroy 1 (Xi k)) ((destroy 0 (Xi k)) X)) + 2 * inner ℝ Z ((destroy 1 (Xi k)) ((destroy 0 (Pp k)) X)) + … + Nk k / (2 * wk k) * inner ℝ Z Z / 2
  --> ⊢ … ≤ 2 * (inner ℝ Z ((destroy 1 (Xi k)) ((destroy 0 (Xi k)) X)) + 1 * inner ℝ Z ((destroy 1 (Xi k)) ((destroy 0 (Pp k)) X)) + 1 * (inner ℝ Z ((destroy 1 (Pp k)) ((destroy 0 (Xi k)) X)) + 1 * inner ℝ Z ((destroy 1 (Pp k)) ((destroy 0 (Pp k)) X))))
  linarith

lemma lift_ab (h : Baz.Facts) (hs : Spe.Facts) (hv : Vee.Facts) (he : Eri.Facts) {w} (hw : Dom w) (hψ : Test ψ) (hP : Pauli 6 ψ) :
    T2 ψ 0 1 bWr - TX ψ 0 - TX ψ 1 ≤ TW ψ w 0 1 := by
  have rG (a : ℕ) := (trial_GO 0 a).rapid
  --> rG : ∀ (a : ℕ), Rapid (GO 0 a)
  have rS (k : SK) := (trial_Sg k).rapid
  --> rS : ∀ (k : SK), Rapid (Sg k)
  have rX (k : SK) := (trial_Xi k).rapid
  --> rX : ∀ (k : SK), Rapid (Xi k)
  have r := hψ.trial.rapid
  --> r : Rapid ψ
  have H := lift_pairs (I := (range 11236).disjSum ST) (f := Sum.elim (fun A => GO 0 (A / 106)) Sg) (g := Sum.elim (fun A => GO 0 (A % 106)) Sg)
    (M := Sum.elim (fun A => Sum.elim (fun B => vV A B + ∑ t ∈ range 4, bch t A * bB1 t B) fun k => ∑ t ∈ range 4, bch t A * (2 * sgk t k)) fun _ _ => 0)
    0 1 hP hψ hw.weight (by rintro (a | k) -; exacts [⟨rG _, rG _⟩, ⟨rS _, rS _⟩]) (fun u hu _ => by
      --> u : (Fin 2 → Space) → ℝ;  hu : Test u;  x✝ : 0 = 1 → Pauli 2 u  ⊢ (long)
      refine le_trans (le_of_eq ?_) (baz_scalar h hs hv he hw hu.trial.rapid)
      have i (a b : ℝ) : inner ℝ a b = a * b := by simp [mul_comm]
      have a := lowrank (range 11236) (range 11236) (range 4) bch bB1 (fun A => LU u (TP A)) fun A => LU u (TP A)
      --> a : ∑ A ∈ range 11236, ∑ B ∈ range 11236, (∑ t ∈ range 4, bch t A * bB1 t B) * inner ℝ (LU u (TP A)) (LU u (TP B)) = ∑ t ∈ range 4, inner ℝ (∑ A ∈ range 11236, bch t A • LU u (TP A)) (∑ B ∈ range 11236, bB1 t B • LU u (TP B))
      --> ⊢ (long)
      have b := lowrank (range 11236) ST (range 4) bch (fun t k => 2 * sgk t k) (fun A => LU u (TP A)) fun k => LU u (tp (Sg k) (Sg k))
      --> b : ∑ A ∈ range 11236, ∑ B ∈ ST, (∑ t ∈ range 4, bch t A * (2 * sgk t B)) * inner ℝ (LU u (TP A)) (LU u (tp (Sg B) (Sg B))) = ∑ t ∈ range 4, inner ℝ (∑ A ∈ range 11236, bch t A • LU u (TP A)) (∑ B ∈ ST, (2 * sgk t B) • LU u (tp (Sg B) (Sg B)))
      --> ⊢ (long)
      simp only [i, smul_eq_mul] at a b
      --> a : ∑ x ∈ range 11236, ∑ x_1 ∈ range 11236, (∑ t ∈ range 4, bch t x * bB1 t x_1) * (LU u (TP x) * LU u (TP x_1)) = ∑ x ∈ range 4, (∑ x_1 ∈ range 11236, bch x x_1 * LU u (TP x_1)) * ∑ x_1 ∈ range 11236, bB1 x x_1 * LU u (TP x_1)
      --> b : ∑ x ∈ range 11236, ∑ x_1 ∈ ST, (∑ t ∈ range 4, bch t x * (2 * sgk t x_1)) * (LU u (TP x) * LU u (tp (Sg x_1) (Sg x_1))) = ∑ x ∈ range 4, (∑ x_1 ∈ range 11236, bch x x_1 * LU u (TP x_1)) * ∑ x_1 ∈ ST, 2 * sgk x x_1 * LU u (tp (Sg x_1) (Sg x_1))
      --> ⊢ (long)
      have c (A B : ℕ) : LU u (TP A) * vV A B * LU u (TP B) = vV A B * (LU u (TP A) * LU u (TP B)) := by ring
      rw [← a, ← b]
      simp only [c]
      simp only [sum_disjSum, Sum.elim_inl, Sum.elim_inr, zero_mul, sum_const_zero, add_zero, add_mul, sum_add_distrib, LU, TP, tp])
  simp only [sum_disjSum, Sum.elim_inl, Sum.elim_inr, zero_mul, sum_const_zero, add_zero, add_mul, sum_add_distrib] at H
  have a := lab_alg h fun A => destroy 1 (GO 0 (A % 106)) (destroy 0 (GO 0 (A / 106)) (embed 6 ψ))
  have b := ab_alg (range 11236) (range 4) ST bch bB1 (fun t B => bB2 B t) sgk (fun k A => Pk k (A / 106) * Pk k (A % 106))
    (fun k => Nk k / (2 * wk k)) _ (fun t B => by simp only [bB2, bF, bC, sum_ST, sgk, Pk, Nk, wk])
    (fun A => destroy 1 (GO 0 (A % 106)) (destroy 0 (GO 0 (A / 106)) (embed 6 ψ)))
    (fun k => destroy 1 (Sg k) (destroy 0 (Sg k) (embed 6 ψ))) (fun k => destroy 1 (Pp k) (destroy 0 (Pp k) (embed 6 ψ)))
    (fun k => by
      --> k : SK
      --> ⊢ (destroy 1 (Pp k)) ((destroy 0 (Pp k)) (embed 6 ψ)) = ∑ A ∈ range 11236, (Pk k (A / 106) * Pk k (A % 106)) • (destroy 1 (GO 0 (A % 106))) ((destroy 0 (GO 0 (A / 106))) (embed 6 ψ))
      have := sum_range_div_mod 106 106 fun a b => (Pk k a * Pk k b) • destroy 1 (GO 0 b) (destroy 0 (GO 0 a) (embed 6 ψ))
      --> this : ∑ p ∈ range (106 * 106), (Pk k (p / 106) * Pk k (p % 106)) • (destroy 1 (GO 0 (p % 106))) ((destroy 0 (GO 0 (p / 106))) (embed 6 ψ)) = ∑ i ∈ range 106, ∑ j ∈ range 106, (Pk k i * Pk k j) • (destroy 1 (GO 0 j)) ((destroy 0 (GO 0 i)) (embed 6 ψ))
      rw [show 106 * 106 = 11236 from rfl] at this
      --> this : ∑ p ∈ range 11236, … = …
      rw [this, Pp, destroy_lin _ _ rG 0, map_sum]
      --> ⊢ ∑ x ∈ range 106, (destroy 1 (∑ a ∈ range 106, Pk k a • GO 0 a)) (Pk k x • (destroy 0 (GO 0 x)) (embed 6 ψ)) = ∑ i ∈ range 106, ∑ j ∈ range 106, (Pk k i * Pk k j) • (destroy 1 (GO 0 j)) ((destroy 0 (GO 0 i)) (embed 6 ψ))
      simp only [map_smul]
      --> ⊢ ∑ x ∈ range 106, Pk k x • … ((destroy 0 (GO 0 x)) (embed 6 ψ)) = …
      simp only [destroy_lin _ _ rG, smul_sum, mul_smul])
    fun k hk Z => spike_young h (embed 6 ψ) Z hk
  have i1 (a b c d : ℕ) : @inner ℝ _ InnerProductSpace.toInner (destroy 1 (GO 0 b) (destroy 0 (GO 0 a) (embed 6 ψ))) (destroy 1 (GO 0 d) (destroy 0 (GO 0 c) (embed 6 ψ))) = _ := inner_destroy₂ 0 1 hP r (rG a) (rG b) (rG c) (rG d)
  --> i1 : ∀ (a b c d : ℕ), inner ℝ ((destroy 1 (GO 0 b)) ((destroy 0 (GO 0 a)) (embed 6 ψ))) ((destroy 1 (GO 0 d)) ((destroy 0 (GO 0 c)) (embed 6 ψ))) = spinRdm₂ 6 ψ 0 1 (GO 0 a) (GO 0 b) (GO 0 c) (GO 0 d)
  have i2 (a b : ℕ) (k : SK) : @inner ℝ _ InnerProductSpace.toInner (destroy 1 (GO 0 b) (destroy 0 (GO 0 a) (embed 6 ψ))) (destroy 1 (Sg k) (destroy 0 (Sg k) (embed 6 ψ))) = _ := inner_destroy₂ 0 1 hP r (rG a) (rG b) (rS k) (rS k)
  --> i2 : ∀ (a b : ℕ) (k : SK), inner ℝ ((destroy 1 (GO 0 b)) ((destroy 0 (GO 0 a)) (embed 6 ψ))) ((destroy 1 (Sg k)) ((destroy 0 (Sg k)) (embed 6 ψ))) = spinRdm₂ 6 ψ 0 1 (GO 0 a) (GO 0 b) (Sg k) (Sg k)
  have i3 (s : ℕ) (k : SK) : @inner ℝ _ InnerProductSpace.toInner (destroy s (Xi k) (embed 6 ψ)) (destroy s (Xi k) (embed 6 ψ)) = _ := inner_destroy₁ s hP r (rX k) (rX k)
  --> i3 : ∀ (s : ℕ) (k : SK), inner ℝ ((destroy s (Xi k)) (embed 6 ψ)) ((destroy s (Xi k)) (embed 6 ψ)) = spinRdm₁ 6 ψ s (Xi k) (Xi k)
  simp only [i1] at a
  simp only [i1, i2, i3, sum_add_distrib] at b
  unfold T2 TX TW
  --> ⊢ ∑ A ∈ range 11236, ∑ B ∈ range 11236, bWr A B * spinRdm₂ 6 ψ 0 1 (GO 0 (A / 106)) (GO 0 (A % 106)) (GO 0 (B / 106)) (GO 0 (B % 106)) - ∑ k ∈ ST, wk k * spinRdm₁ 6 ψ 0 (Xi k) (Xi k) - ∑ k ∈ ST, wk k * spinRdm₁ 6 ψ 1 (Xi k) (Xi k) ≤ ∑ i with spin 6 i = 0, ∑ j with spin 6 j = 1 ∧ j ≠ i, ∫ (x : Config 10), w ![x i, x j] * ψ x ^ 2
  linarith

def VLL (x : Space) : ℝ := ∑ l ∈ range 2, lw l * Real.exp (-lg l * ‖x‖ ^ 2)
lemma weight_VLL : Weight VLL := by
  have := fun l => weight_ga (lg_pos l).le
  --> this : ∀ (l : ℕ), Weight fun x => rexp (-lg l * ‖x‖ ^ 2)
  unfold VLL; /-> ⊢ Weight fun x => ∑ l ∈ range 2, lw l * rexp (-lg l * ‖x‖ ^ 2) -/ fun_prop
def wLow (y : Config 2) : ℝ := 1 / ‖y 0 - y 1‖ - VLL (y 0 - y 1) + 0.003
lemma weight_pair {N} {i j : Fin N} (h : i ≠ j) : Weight fun x : Config N => 1 / ‖x i - x j‖ - VLL (x i - x j) + 0.003 := by
  have := weight_VLL
  --> this : Weight VLL
  fun_prop (disch := assumption)
lemma dom_wLow (hp : Pot.Facts) : Dom wLow := ⟨weight_pair (by decide), fun y hy => by
  --> ⊢ 0 < KK 0 (y 0 - y 1) ∧ 1 / KK 0 (y 0 - y 1) ≤ wLow y
  obtain ⟨a, b⟩ := pw_lower hp (norm_pos_iff.2 (sub_ne_zero.2 hy))
  --> a : 0 < pKr 0 ‖y 0 - y 1‖;  b : pVL ‖y 0 - y 1‖ + 1 / pKr 0 ‖y 0 - y 1‖ - 3e-3 ≤ 1 / ‖y 0 - y 1‖
  refine ⟨a, ?_⟩
  --> ⊢ 1 / KK 0 (y 0 - y 1) ≤ wLow y
  change 1 / pKr 0 ‖y 0 - y 1‖ ≤ 1 / ‖y 0 - y 1‖ - pVL ‖y 0 - y 1‖ + 0.003
  linarith⟩

lemma energy_split (hψ : Test ψ) (hn : ∫ x, ψ x ^ 2 = 1) :
    enuc - pons - 0.135 + ∑ i, ((∫ x, gradSqOf i ψ x) / 2 + ∫ x, (UU (x i) - vN (x i)) * ψ x ^ 2) +
      (TW ψ wLow 0 0 + TW ψ wLow 1 1) / 2 + TW ψ wLow 0 1 ≤ (molecule 10 6 nuclei).energy ψ := by
  have t := hψ.trial
  --> t : Trial ψ
  have wu := weight_UU'
  --> wu : Weight UU
  have wm : Weight (molecule 10 6 nuclei).potential := Weight.molecule ..
  have sy (a b : Space) : wLow ![a, b] = wLow ![b, a] := by
    change 1 / ‖a - b‖ - pVL ‖a - b‖ + _ = 1 / ‖b - a‖ - pVL ‖b - a‖ + _
    --> ⊢ 1 / ‖a - b‖ - pVL ‖a - b‖ + 3e-3 = 1 / ‖b - a‖ - pVL ‖b - a‖ + 3e-3
    rw [norm_sub_rev]
  have e1 := sum_pairs_by_spin 6 fun i j => ∫ x, wLow ![x i, x j] * ψ x ^ 2
  --> e1 : ∑ i, ∑ j < i, ((∫ (x : Config 10), wLow ![x i, x j] * ψ x ^ 2) + ∫ (x : Config 10), wLow ![x j, x i] * ψ x ^ 2) = ∑ s ∈ range 2, ∑ t ∈ range 2, ∑ i with spin 6 i = s, ∑ j with spin 6 j = t ∧ j ≠ i, ∫ (x : Config 10), wLow ![x i, x j] * ψ x ^ 2
  have e2 : TW ψ wLow 1 0 = TW ψ wLow 0 1 := by
    unfold TW
    --> ⊢ ∑ i with spin 6 i = 1, ∑ j with spin 6 j = 0 ∧ j ≠ i, ∫ (x : Config 10), wLow ![x i, x j] * ψ x ^ 2 = ∑ i with spin 6 i = 0, ∑ j with spin 6 j = 1 ∧ j ≠ i, ∫ (x : Config 10), wLow ![x i, x j] * ψ x ^ 2
    rw [sum_comm' (t' := univ.filter fun j => spin 6 j = 0) (s' := fun j => univ.filter fun i => spin 6 i = 1 ∧ i ≠ j)
      (by intro i j; simp only [mem_filter, mem_univ, true_and]; /-> i j : Fin 10  ⊢ spin 6 i = 1 ∧ spin 6 j = 0 ∧ j ≠ i ↔ (spin 6 i = 1 ∧ i ≠ j) ∧ spin 6 j = 0 -/ tauto)]
    --> ⊢ ∑ y with spin 6 y = 0, ∑ x with spin 6 x = 1 ∧ x ≠ y, ∫ (x_1 : Config 10), wLow ![x_1 x, x_1 y] * ψ x_1 ^ 2 = …
    exact sum_congr rfl fun i _ => sum_congr rfl fun j _ => by congr 1; ext x; /-> i : Fin 10;  x✝¹ : i ∈ {i | spin 6 i = 0};  j : Fin 10;  x✝ : j ∈ {j | spin 6 j = 1 ∧ j ≠ i};  x : Config 10  ⊢ wLow ![x j, x i] * ψ x ^ 2 = wLow ![x i, x j] * ψ x ^ 2 -/ rw [sy]
  have e3 : ∑ i, ∑ j ∈ Iio i, ((∫ x, wLow ![x i, x j] * ψ x ^ 2) + ∫ x, wLow ![x j, x i] * ψ x ^ 2) =
      2 * ∑ i, ∑ j ∈ Iio i, ∫ x, wLow ![x i, x j] * ψ x ^ 2 := by
    simp only [mul_sum]
    --> ⊢ … = ∑ x, ∑ i < x, 2 * ∫ (x_1 : Config 10), wLow ![x_1 x, x_1 i] * ψ x_1 ^ 2
    refine sum_congr rfl fun i _ => sum_congr rfl fun j _ => ?_
    --> i : Fin 10;  x✝¹ : i ∈ univ;  j : Fin 10;  x✝ : j ∈ Iio i
    --> ⊢ … + … = 2 * ∫ (x : Config 10), wLow ![x i, x j] * ψ x ^ 2
    rw [two_mul]; congr 2; ext x; /-> x : Config 10  ⊢ wLow ![x j, x i] * ψ x ^ 2 = wLow ![x i, x j] * ψ x ^ 2 -/ rw [sy]
  change _ = ∑ s ∈ range 2, ∑ t ∈ range 2, TW ψ wLow s t at e1
  --> e1 : … = ∑ s ∈ range 2, ∑ t ∈ range 2, TW ψ wLow s t
  rw [e3] at e1
  --> e1 : 2 * ∑ i, ∑ j < i, ∫ (x : Config 10), wLow ![x i, x j] * ψ x ^ 2 = ∑ s ∈ range 2, ∑ t ∈ range 2, TW ψ wLow s t
  simp only [sum_range_succ, range_zero, sum_empty, zero_add] at e1
  --> e1 : … = TW ψ wLow 0 0 + TW ψ wLow 0 1 + (TW ψ wLow 1 0 + TW ψ wLow 1 1)
  have i0 : Integrable fun x => (enuc - pons - 0.135) * ψ x ^ 2 := by fun_prop
  have i1 (i : Fin 10) (_ : i ∈ univ) : Integrable fun x => (UU (x i) - vN (x i)) * ψ x ^ 2 := by fun_prop
  have i2 (i j : Fin 10) (h : j ∈ Iio i) : Integrable fun x => wLow ![x i, x j] * ψ x ^ 2 := by
    obtain ⟨W, hW, e⟩ : ∃ W : Config 10 → ℝ, Weight W ∧ ∀ x, wLow ![x i, x j] = W x := ⟨_, weight_pair (mem_Iio.1 h).ne', fun _ => rfl⟩
    simp only [e]; /-> ⊢ Integrable (fun x => W x * ψ x ^ 2) volume -/ fun_prop
  have i3 (i : Fin 10) (_ : i ∈ univ) := integrable_finsetSum _ (i2 i)
  --> i3 : ∀ i ∈ univ, Integrable (fun a => ∑ i_1 < i, wLow ![a i, a i_1] * ψ a ^ 2) volume
  have i4 := integrable_finsetSum _ i1
  --> i4 : Integrable (fun a => ∑ i, (UU (a i) - vN (a i)) * ψ a ^ 2) volume
  have i5 := integrable_finsetSum _ i3
  --> i5 : Integrable (fun a => ∑ i, ∑ i_1 < i, wLow ![a i, a i_1] * ψ a ^ 2) volume
  have H : ∫ x, ((enuc - pons - 0.135) * ψ x ^ 2 + ∑ i, (UU (x i) - vN (x i)) * ψ x ^ 2 + ∑ i, ∑ j ∈ Iio i, wLow ![x i, x j] * ψ x ^ 2) ≤
      ∫ x, (molecule 10 6 nuclei).potential x * ψ x ^ 2 := by
    refine integral_mono ((i0.add i4).add i5) (by fun_prop) fun x => ?_
    --> x : Config 10
    --> ⊢ (enuc - pons - 0.135) * ψ x ^ 2 + ∑ i, (UU (x i) - vN (x i)) * ψ x ^ 2 + ∑ i, ∑ j < i, wLow ![x i, x j] * ψ x ^ 2 ≤ (molecule 10 6 nuclei).potential x * ψ x ^ 2
    simp only [← sum_mul, ← add_mul]
    --> ⊢ (enuc - pons - 0.135 + ∑ i, (UU (x i) - vN (x i)) + ∑ i, ∑ i_1 < i, wLow ![x i, x i_1]) * ψ x ^ 2 ≤ …
    refine mul_le_mul_of_nonneg_right ?_ (sq_nonneg _)
    --> ⊢ … + ∑ i, ∑ i_1 < i, wLow ![x i, x i_1] ≤ (molecule 10 6 nuclei).potential x
    have e (a b : Space) : wLow ![a, b] = 1 / ‖a - b‖ - pVL ‖a - b‖ + 0.003 := rfl
    have c : ∑ i : Fin 10, ∑ j ∈ Iio i, (0.003 : ℝ) = 0.135 := by simp [Fin.sum_univ_succ]; /-> ⊢ 3e-3 + ((1 + 1) * 3e-3 + ((1 + 1 + 1) * 3e-3 + ((1 + 1 + 1 + 1) * 3e-3 + ((1 + 1 + 1 + 1 + 1) * 3e-3 + ((1 + 1 + 1 + 1 + 1 + 1) * 3e-3 + ((1 + 1 + 1 + 1 + 1 + 1 + 1) * 3e-3 + ((1 + 1 + 1 + 1 + 1 + 1 + 1 + 1) * 3e-3 + (1 + 1 + 1 + 1 + 1 + 1 + 1 + 1 + 1) * 3e-3))))))) = 0.135 -/ norm_num
    have := ons x
    --> this : ∑ i, UU (x i) - pons ≤ ∑ i, ∑ j < i, pVL ‖x i - x j‖
    rw [pot_eq]
    --> ⊢ … ≤ enuc - ∑ i, vN (x i) + ∑ i, ∑ j < i, 1 / ‖x i - x j‖
    simp only [e, sum_add_distrib, sum_sub_distrib, c]
    --> ⊢ enuc - pons - 0.135 + (∑ x_1, UU (x x_1) - ∑ x_1, vN (x x_1)) + (∑ x_1, ∑ x_2 < x_1, 1 / ‖x x_1 - x x_2‖ - ∑ x_1, ∑ x_2 < x_1, pVL ‖x x_1 - x x_2‖ + 0.135) ≤ enuc - ∑ x_1, vN (x x_1) + ∑ i, ∑ j < i, 1 / ‖x i - x j‖
    linarith
  rw [integral_add (by exact i0.add i4) i5, integral_add i0 i4, integral_finsetSum _ i1, integral_finsetSum _ i3, integral_const_mul, hn] at H
  --> H : ((enuc - pons - 0.135) * 1 + ∑ i, ∫ (a : Config 10), (UU (a i) - vN (a i)) * ψ a ^ 2) + ∑ i, ∫ (a : Config 10), ∑ i_1 < i, wLow ![a i, a i_1] * ψ a ^ 2 ≤ …
  simp only [fun i => integral_finsetSum _ (i2 i)] at H
  --> H : … + ∑ x, ∑ i < x, ∫ (a : Config 10), wLow ![a x, a i] * ψ a ^ 2 ≤ …
  rw [QM.energy_eq wm t, sum_add_distrib]
  --> ⊢ enuc - pons - 0.135 + (∑ x, (∫ (x_1 : Config 10), gradSqOf x ψ x_1) / 2 + ∑ x, ∫ (x_1 : Config 10), (UU (x_1 x) - vN (x_1 x)) * ψ x_1 ^ 2) + (TW ψ wLow 0 0 + TW ψ wLow 1 1) / 2 + TW ψ wLow 0 1 ≤ ∑ i, (∫ (x : Config 10), gradSqOf i ψ x) / (2 * (molecule 10 6 nuclei).mass i) + ∫ (x : Fin 10 → Space), (molecule 10 6 nuclei).potential x * ψ x ^ 2
  simp only [show ∀ i, (molecule 10 6 nuclei).mass i = 1 from fun _ => rfl, mul_one]
  --> ⊢ … ≤ ∑ x, (∫ (x_1 : Config 10), gradSqOf x ψ x_1) / 2 + …
  linarith

theorem energy_lower (h : Baz.Facts) (hs : Spe.Facts) (hv : Vee.Facts) (he : Eri.Facts) (ho : One.Facts) (hp : Pot.Facts)
    (hψ : Test ψ) (hP : Pauli 6 ψ) (hn : ∫ x, ψ x ^ 2 = 1) :
    enuc - pons - 0.135 + 10 * mu1 + T1 ψ 0 + T1 ψ 1 + (T2 ψ 0 0 vV + T2 ψ 1 1 vV) / 2 + T2 ψ 0 1 bWr ≤
      (molecule 10 6 nuclei).energy ψ := by
  have a := energy_split hψ hn
  --> a : enuc - pons - 0.135 + ∑ i, ((∫ (x : Config 10), gradSqOf i ψ x) / 2 + ∫ (x : Config 10), (UU (x i) - vN (x i)) * ψ x ^ 2) + (TW ψ wLow 0 0 + TW ψ wLow 1 1) / 2 + TW ψ wLow 0 1 ≤ (molecule 10 6 nuclei).energy ψ
  have d := dom_wLow hp
  --> d : Dom wLow
  have b0 := lift_one h ho hψ 0
  --> b0 : (↑(spinCount 10 6 0) * mu1 * ∫ (x : Config 10), ψ x ^ 2) + T1 ψ 0 + TX ψ 0 ≤ ∑ i with spin 6 i = 0, ((∫ (x : Config 10), gradSqOf i ψ x) / 2 + ∫ (x : Config 10), (UU (x i) - vN (x i)) * ψ x ^ 2)
  have b1 := lift_one h ho hψ 1
  --> b1 : (↑(spinCount 10 6 1) * mu1 * ∫ (x : Config 10), ψ x ^ 2) + T1 ψ 1 + TX ψ 1 ≤ ∑ i with spin 6 i = 1, ((∫ (x : Config 10), gradSqOf i ψ x) / 2 + ∫ (x : Config 10), (UU (x i) - vN (x i)) * ψ x ^ 2)
  rw [show spinCount 10 6 0 = 6 from rfl, hn, Nat.cast_ofNat] at b0
  --> b0 : 6 * mu1 * 1 + T1 ψ 0 + TX ψ 0 ≤ …
  rw [show spinCount 10 6 1 = 4 from rfl, hn, Nat.cast_ofNat] at b1
  --> b1 : 4 * mu1 * 1 + T1 ψ 1 + TX ψ 1 ≤ …
  rw [sum_by_spin 6, sum_range_succ, sum_range_one] at a
  --> a : enuc - pons - 0.135 + (∑ i with spin 6 i = 0, … + ∑ i with spin 6 i = 1, ((∫ (x : Config 10), gradSqOf i ψ x) / 2 + ∫ (x : Config 10), (UU (x i) - vN (x i)) * ψ x ^ 2)) + (TW ψ wLow 0 0 + TW ψ wLow 1 1) / 2 + TW ψ wLow 0 1 ≤ (molecule 10 6 nuclei).energy ψ
  linarith [lift_same hv he d hψ hP 0 0, lift_same hv he d hψ hP 1 1, lift_ab h hs hv he d hψ hP]

end BH
end
end

-- Module Main
def Main.Facts : Prop :=
  (Numerics.psd (212 : ℕ) fun «p» «q» : ℕ => ((if («p» = «q») then ((1 : ℝ)) else ((0 : ℝ))) - (if ((«p» % (2 : ℕ)) = («q» % (2 : ℕ))) then (Numerics.«bG» («p» / (2 : ℕ)) («q» / (2 : ℕ))) else ((0 : ℝ))))) ∧
  (((0 : ℝ) ≤ (((Numerics.«mLow»)) + (((4976827800 : ℝ)) / … (the rest restates the numerics in Lean)
theorem Facts.One (h : _root_.Facts) : One.Facts :=
  ⟨h.1, h.2.1, h.2.2.1, trivial⟩
theorem Facts.Eri (h : _root_.Facts) : Eri.Facts := …  -- left out, as it's much like another proof
theorem Facts.Pot (h : _root_.Facts) : Pot.Facts := …  -- left out, as it's much like another proof
theorem Facts.Upper (h : _root_.Facts) : Upper.Facts :=
  ⟨h.2.2.2.2.2.2.2.2.2.2.2.2.2.2.1, h.2.2.2.2.2.2.2.2.2.2.2.2.2.2.2.1, h.2.2.2.2.2.2.2.2.2.2.2.2.2.2.2.2.1, h.2.2.2.2.2.2.2.2.2.2.2.2.2.2.2.2.2.1, h.2.2.2.2.2.2.2.2.2.2.2.2.2.2.2.2.2.2.1, trivial⟩
theorem Facts.Ker (h : _root_.Facts) : Ker.Facts :=
  ⟨h.2.2.2.2.2.2.2.2.2.2.2.2.2.2.2.2.2.2.2.1, h.2.2.2.2.2.2.2.2.2.2.2.2.2.2.2.2.2.2.2.2.1, trivial⟩
theorem Facts.Vee (h : _root_.Facts) : Vee.Facts := …  -- left out, as it's much like another proof
theorem Facts.Spe (h : _root_.Facts) : Spe.Facts :=
  ⟨h.2.2.2.2.2.2.2.2.2.2.2.2.2.2.2.2.2.2.2.2.2.2.2.2.2.2.1, trivial⟩
theorem Facts.Baz (h : _root_.Facts) : Baz.Facts := …  -- left out, as it's much like another proof
theorem Facts.Main (h : _root_.Facts) : Main.Facts := …  -- left out, as it's much like another proof
section
noncomputable section
namespace BH
open Real Finset QM Numerics QM.Fock

lemma sum212 (f : ℕ → ℝ) : ∑ p ∈ range 212, f p = ∑ s ∈ range 2, ∑ a ∈ range 106, f (2 * a + s) := by
  rw [show 212 = 2 * 106 from rfl, sum_two, sum_comm]
  --> ⊢ ∑ i ∈ range 106, (f (2 * i) + f (2 * i + 1)) = ∑ y ∈ range 106, ∑ x ∈ range 2, f (2 * y + x)
  exact sum_congr rfl fun a _ => by simp [sum_range_succ]
lemma sum106 (f : ℕ → ℝ) : ∑ p ∈ range 11236, f p = ∑ a ∈ range 106, ∑ b ∈ range 106, f (106 * a + b) := by
  rw [← sum_range_div_mod 106 106 fun a b => f (106 * a + b)]
  --> ⊢ ∑ p ∈ range 11236, f p = ∑ p ∈ range (106 * 106), f (106 * (p / 106) + p % 106)
  simp only [Nat.div_add_mod]

theorem lower (h : Baz.Facts) (hs : Spe.Facts) (hv : Vee.Facts) (he : Eri.Facts) (ho : One.Facts) (hp : Pot.Facts)
    (hk : Ker.Facts) (hm : Main.Facts) : Claim mLow := by
  refine (regular_molecule 10 6 nuclei).le_groundEnergy_iff_states.2 fun ψ ⟨s1, s2, hP, hn⟩ => ?_
  --> ψ : (Fin 10 → Space) → ℝ;  x✝ : (molecule 10 6 nuclei).IsState ψ;  s1 : ContDiff ℝ (↑⊤) ψ
  --> s2 : HasCompactSupport ψ;  hP : (molecule 10 6 nuclei).Allowed ψ
  --> hn : ∫ (x : Fin 10 → Space), ψ x ^ 2 = 1  ⊢ mLow ≤ (molecule 10 6 nuclei).energy ψ
  have hψ : Test ψ := ⟨s1, s2⟩
  replace hP : Pauli 6 ψ := hP
  refine le_trans ?_ (energy_lower h hs hv he ho hp hψ hP hn)
  --> ⊢ mLow ≤ enuc - pons - 0.135 + 10 * mu1 + T1 ψ 0 + T1 ψ 1 + (T2 ψ 0 0 vV + T2 ψ 1 1 vV) / 2 + T2 ψ 0 1 bWr
  obtain ⟨m, g1, g2⟩ := exists_spinOrbitals (n := 212) (f := fun p => GO 0 (p / 2)) (· % 2) (by norm_num) hP hψ.trial.rapid hn
    (fun p _ => (trial_GO _ _).rapid) (fun x => (hm.1 x).trans_eq (sum_congr rfl fun p _ => sum_congr rfl fun q _ => by
      --> x : ℕ → ℝ;  p : ℕ;  x✝¹ : p ∈ range 212;  q : ℕ;  x✝ : q ∈ range 212
      --> ⊢ x p * (fun p q => (if p = q then 1 else 0) - if p % 2 = q % 2 then bG (p / 2) (q / 2) else 0) p q * x q = x p * (fun p q => SpinOrbitals.δ p q - SpinOrbitals.δ (p % 2) (q % 2) * ∫ (y : Space), GO 0 (p / 2) y * GO 0 (q / 2) y) p q * x q
      simp only [dl_eq, ← bG_eq, ip, ite_mul, one_mul, zero_mul]))
  --> m : SpinOrbitals (fun x => x % 2) (spinCount 10 6)
  --> g1 : ∀ p < 212, ∀ q < 212, p % 2 = q % 2 → m.γ p q = spinRdm₁ 6 ψ (p % 2) (GO 0 (p / 2)) (GO 0 (q / 2))
  --> g2 : ∀ p < 212, ∀ q < 212, ∀ r < 212, ∀ s < 212, p % 2 = r % 2 → q % 2 = s % 2 → m.Γ p q r s = spinRdm₂ 6 ψ (p % 2) (q % 2) (GO 0 (p / 2)) (GO 0 (q / 2)) (GO 0 (r / 2)) (GO 0 (s / 2))
  have H := sdp_bound hk (count := spinCount 10 6) rfl rfl m mk1 mK mRs (fun _ _ _ _ => rfl) hm.2.2.1 hm.2.2.2.1
  --> H : -zd0 ≤ E1 m 212 mk1 + E2 m 212 fun p q r s => if zlab (p / 2) (q / 2) = zlab (r / 2) (s / 2) then mK p q r s else 0
  have md (a : ℕ) {s : ℕ} (h : s ∈ range 2) : (2 * a + s) % 2 = s := by rw [mem_range] at h; /-> h : s < 2 -/ omega
  have dv (a : ℕ) {s : ℕ} (h : s ∈ range 2) : (2 * a + s) / 2 = a := by rw [mem_range] at h; omega
  have lt {a s : ℕ} (ha : a ∈ range 106) (h : s ∈ range 2) : 2 * a + s < 212 := by rw [mem_range] at h ha; /-> ha : a < 106;  h : s < 2 -/ omega
  have md' (a : ℕ) {s : ℕ} (h : s ∈ range 106) : (106 * a + s) % 106 = s := by rw [mem_range] at h; /-> h : s < 106 -/ omega
  have dv' (a : ℕ) {s : ℕ} (h : s ∈ range 106) : (106 * a + s) / 106 = a := by rw [mem_range] at h; omega
  have e1 : E1 m 212 mk1 = ∑ s ∈ range 2, T1 ψ s := by
    simp only [E1, sum212, sum_comm (s := range 106) (t := range 2)]
    --> ⊢ ∑ x ∈ range 2, ∑ y ∈ range 2, ∑ x_1 ∈ range 106, ∑ a ∈ range 106, mk1 (2 * x_1 + x) (2 * a + y) * m.γ (2 * x_1 + x) (2 * a + y) = ∑ s ∈ range 2, T1 ψ s
    refine sum_congr rfl fun s hs => ?_
    --> s : ℕ;  hs : s ∈ range 2
    --> ⊢ ∑ y ∈ range 2, ∑ x ∈ range 106, ∑ a ∈ range 106, mk1 (2 * x + s) (2 * a + y) * m.γ (2 * x + s) (2 * a + y) = T1 ψ s
    rw [sum_eq_single_of_mem s hs fun t ht n => by simp only [mk1, md _ hs, md _ ht, n.symm, if_false, zero_mul, sum_const_zero]]
    --> ⊢ ∑ x ∈ range 106, ∑ a ∈ range 106, mk1 (2 * x + s) (2 * a + s) * m.γ (2 * x + s) (2 * a + s) = T1 ψ s
    refine sum_congr rfl fun a ha => sum_congr rfl fun b hb => ?_
    --> a : ℕ;  ha : a ∈ range 106;  b : ℕ;  hb : b ∈ range 106
    --> ⊢ mk1 (2 * a + s) (2 * b + s) * m.γ (2 * a + s) (2 * b + s) = bh a b * spinRdm₁ 6 ψ s (GO 0 a) (GO 0 b)
    rw [g1 _ (lt ha hs) _ (lt hb hs) (by simp only [md _ hs])]
    --> ⊢ mk1 (2 * a + s) (2 * b + s) * spinRdm₁ 6 ψ ((2 * a + s) % 2) (GO 0 ((2 * a + s) / 2)) (GO 0 ((2 * b + s) / 2)) = …
    simp only [mk1, md _ hs, dv _ hs, if_true]
  have e2 : E2 m 212 (fun p q r s => if zlab (p / 2) (q / 2) = zlab (r / 2) (s / 2) then mK p q r s else 0) =
      ∑ s ∈ range 2, ∑ t ∈ range 2, T2 ψ s t fun A B => if vlab A = vlab B then (if s = t then vV A B / 2 else if s = 0 then bW A B else 0) else 0 := by
    simp only [E2, sum212, sum_comm (s := range 106) (t := range 2)]
    --> ⊢ ∑ x ∈ range 2, ∑ x_1 ∈ range 2, ∑ x_2 ∈ range 2, ∑ y ∈ range 2, ∑ x_3 ∈ range 106, ∑ x_4 ∈ range 106, ∑ x_5 ∈ range 106, ∑ a ∈ range 106, (if zlab ((2 * x_3 + x) / 2) ((2 * x_4 + x_1) / 2) = zlab ((2 * x_5 + x_2) / 2) ((2 * a + y) / 2) then mK (2 * x_3 + x) (2 * x_4 + x_1) (2 * x_5 + x_2) (2 * a + y) else 0) * m.Γ (2 * x_3 + x) (2 * x_4 + x_1) (2 * x_5 + x_2) (2 * a + y) = …
    refine sum_congr rfl fun s hs => sum_congr rfl fun t ht => ?_
    --> s : ℕ;  hs : s ∈ range 2;  t : ℕ;  ht : t ∈ range 2
    --> ⊢ ∑ x ∈ range 2, ∑ y ∈ range 2, ∑ x_1 ∈ range 106, ∑ x_2 ∈ range 106, ∑ x_3 ∈ range 106, ∑ a ∈ range 106, (if zlab ((2 * x_1 + s) / 2) ((2 * x_2 + t) / 2) = zlab ((2 * x_3 + x) / 2) ((2 * a + y) / 2) then mK (2 * x_1 + s) (2 * x_2 + t) (2 * x_3 + x) (2 * a + y) else 0) * m.Γ (2 * x_1 + s) (2 * x_2 + t) (2 * x_3 + x) (2 * a + y) = …
    rw [sum_eq_single_of_mem s hs fun u hu n => by simp only [mK, md _ hs, md _ hu, n.symm, false_and, if_false, ite_self, zero_mul, sum_const_zero],
      sum_eq_single_of_mem t ht fun u hu n => by simp only [mK, md _ ht, md _ hu, n.symm, and_false, if_false, ite_self, zero_mul, sum_const_zero]]
    --> ⊢ ∑ x ∈ range 106, ∑ x_1 ∈ range 106, ∑ x_2 ∈ range 106, ∑ a ∈ range 106, (if zlab ((2 * x + s) / 2) ((2 * x_1 + t) / 2) = zlab ((2 * x_2 + s) / 2) ((2 * a + t) / 2) then mK (2 * x + s) (2 * x_1 + t) (2 * x_2 + s) (2 * a + t) else 0) * m.Γ (2 * x + s) (2 * x_1 + t) (2 * x_2 + s) (2 * a + t) = …
    simp only [T2, sum106]
    --> ⊢ … = ∑ a ∈ range 106, ∑ b ∈ range 106, ∑ a_1 ∈ range 106, ∑ b_1 ∈ range 106, (if vlab (106 * a + b) = vlab (106 * a_1 + b_1) then if s = t then vV (106 * a + b) (106 * a_1 + b_1) / 2 else if s = 0 then bW (106 * a + b) (106 * a_1 + b_1) else 0 else 0) * spinRdm₂ 6 ψ s t (GO 0 ((106 * a + b) / 106)) (GO 0 ((106 * a + b) % 106)) (GO 0 ((106 * a_1 + b_1) / 106)) (GO 0 ((106 * a_1 + b_1) % 106))
    refine sum_congr rfl fun a ha => sum_congr rfl fun b hb => sum_congr rfl fun c hc => sum_congr rfl fun d hd => ?_
    --> a : ℕ;  ha : a ∈ range 106;  b : ℕ;  hb : b ∈ range 106;  c : ℕ;  hc : c ∈ range 106;  d : ℕ
    --> hd : d ∈ range 106  ⊢ (long)
    rw [g2 _ (lt ha hs) _ (lt hb ht) _ (lt hc hs) _ (lt hd ht) (by simp only [md _ hs]) (by simp only [md _ ht])]
    simp only [mK, vlab, md _ hs, dv _ hs, md _ ht, dv _ ht, md' _ hb, dv' _ hb, md' _ hd, dv' _ hd, and_self, if_true]
  have e3 (s : ℕ) : T2 ψ s s (fun A B => if vlab A = vlab B then vV A B / 2 else 0) = T2 ψ s s vV / 2 := by
    simp only [T2, sum_div]
    --> ⊢ ∑ x ∈ range 11236, ∑ x_1 ∈ range 11236, (if vlab x = vlab x_1 then vV x x_1 / 2 else 0) * spinRdm₂ 6 ψ s s (GO 0 (x / 106)) (GO 0 (x % 106)) (GO 0 (x_1 / 106)) (GO 0 (x_1 % 106)) = ∑ x ∈ range 11236, ∑ i ∈ range 11236, vV x i * spinRdm₂ 6 ψ s s (GO 0 (x / 106)) (GO 0 (x % 106)) (GO 0 (i / 106)) (GO 0 (i % 106)) / 2
    refine sum_congr rfl fun A _ => sum_congr rfl fun B _ => ?_
    --> A : ℕ;  x✝¹ : A ∈ range 11236;  B : ℕ;  x✝ : B ∈ range 11236
    --> ⊢ (if vlab A = vlab B then vV A B / 2 else 0) * spinRdm₂ 6 ψ s s (GO 0 (A / 106)) (GO 0 (A % 106)) (GO 0 (B / 106)) (GO 0 (B % 106)) = vV A B * spinRdm₂ 6 ψ s s (GO 0 (A / 106)) (GO 0 (A % 106)) (GO 0 (B / 106)) (GO 0 (B % 106)) / 2
    split_ifs with l
    --> l : vlab A = vlab B  ⊢ vV A B / 2 * … = …
    · ring
    --> l : ¬vlab A = vlab B
    --> ⊢ 0 * spinRdm₂ 6 ψ s s (GO 0 (A / 106)) (GO 0 (A % 106)) (GO 0 (B / 106)) (GO 0 (B % 106)) = vV A B * spinRdm₂ 6 ψ s s (GO 0 (A / 106)) (GO 0 (A % 106)) (GO 0 (B / 106)) (GO 0 (B % 106)) / 2
    · rw [vV_lab l]; /-> ⊢ 0 * spinRdm₂ 6 ψ s s (GO 0 (A / 106)) (GO 0 (A % 106)) (GO 0 (B / 106)) (GO 0 (B % 106)) = 0 * spinRdm₂ 6 ψ s s (GO 0 (A / 106)) (GO 0 (A % 106)) (GO 0 (B / 106)) (GO 0 (B % 106)) / 2 -/ ring
  have e4 : T2 ψ 1 0 (fun _ _ => 0) = 0 := by simp only [T2, zero_mul, sum_const_zero]
  --> e4 : (T2 ψ 1 0 fun x x_1 => 0) = 0
  rw [e1, e2] at H
  --> H : -zd0 ≤ ∑ s ∈ range 2, T1 ψ s + ∑ s ∈ range 2, ∑ t ∈ range 2, T2 ψ s t fun A B => if vlab A = vlab B then if s = t then vV A B / 2 else if s = 0 then bW A B else 0 else 0
  simp only [sum_range_succ, range_zero, sum_empty, zero_add, if_true, zero_ne_one, one_ne_zero, if_false, ite_self, e3, e4] at H
  --> H : -zd0 ≤ T1 ψ 0 + T1 ψ 1 + ((T2 ψ 0 0 vV / 2 + T2 ψ 0 1 fun A B => if vlab A = vlab B then bW A B else 0) + T2 ψ 1 1 vV / 2)
  unfold mLow bWr
  --> ⊢ enuc - pons - 135 / 1000 + 10 * mu1 - zd0 ≤ … + T2 ψ 0 1 fun A B => if vlab A = vlab B then bW A B else 0
  linarith

end BH
end

theorem main : Facts → Claim (-49.76827800) ∧ ¬Claim (-49.62092802) := fun h => by
  --> ⊢ Claim (-49.76827800) ∧ ¬Claim (-49.62092802)
  have a := BH.lower h.Baz h.Spe h.Vee h.Eri h.One h.Pot h.Ker h.Main
  --> a : Claim Numerics.mLow
  have b := BH.upper h.Eri h.Pot h.Upper
  --> b : ¬Claim Numerics.uEn
  have c := h.Main.2.1
  --> c : 0 ≤ Numerics.mLow + 4976827800 / 100000000 ∧ Numerics.uEn + 4962092802 / 100000000 ≤ 0
  unfold Claim at *
  --> a : Numerics.mLow ≤ quantity;  b : ¬Numerics.uEn ≤ quantity
  --> ⊢ -49.76827800 ≤ quantity ∧ ¬-49.62092802 ≤ quantity
  exact ⟨by linarith [c.1], fun e => b (by linarith [c.2])⟩
end
```
